# Energy of KS with its nuclei 5.327 bohr apart: bounds proved in Lean

## Problem

I want rigorous lower and upper bounds on the ground-state energy of KS with its nuclei 5.327 bohr apart, in hartree. It has 35 electrons, whose total spin is free. The Hamiltonian is the nonrelativistic Coulomb one, with fixed point nuclei, and the energy includes their repulsion. The Lean file below gives their positions in bohr.

## Result

The exact value is between -1007.0322 and -996.708. The bounds differ by 1% of the size of the lower one.

## The claim in Lean 4

```lean
import Mathlib

open MeasureTheory

abbrev Space := EuclideanSpace ℝ (Fin 3)

/-- `N` quantum particles: their masses, their potential energy, and a condition on their wave function. -/
structure Particles (N : ℕ) where
  mass : Fin N → ℝ
  potential : (Fin N → Space) → ℝ
  Allowed : ((Fin N → Space) → ℝ) → Prop

def Particles.IsState {N : ℕ} (S : Particles N) (ψ : (Fin N → Space) → ℝ) : Prop :=
  ContDiff ℝ (⊤ : ℕ∞) ψ ∧ HasCompactSupport ψ ∧ S.Allowed ψ ∧ ∫ x, ψ x ^ 2 = 1

noncomputable def kinetic {N : ℕ} (mass : Fin N → ℝ) (ψ : (Fin N → Space) → ℝ)
    (x : Fin N → Space) : ℝ :=
  ∑ i, ∑ k, fderiv ℝ ψ x (Pi.single i (EuclideanSpace.single k 1)) ^ 2 / (2 * mass i)

noncomputable def Particles.energy {N : ℕ} (S : Particles N) (ψ : (Fin N → Space) → ℝ) : ℝ :=
  ∫ x, (kinetic S.mass ψ x + S.potential x * ψ x ^ 2)

noncomputable def Particles.groundEnergy {N : ℕ} (S : Particles N) : ℝ :=
  sInf (S.energy '' {ψ | S.IsState ψ})

/-- The Pauli principle for electrons, of which the first `up` have spin up and the rest spin down. -/
def Pauli {N : ℕ} (up : ℕ) (ψ : (Fin N → Space) → ℝ) : Prop :=
  ∀ i j : Fin N, i ≠ j → (i.val < up ↔ j.val < up) → ∀ x, ψ (x ∘ Equiv.swap i j) = -ψ x

/-- The Coulomb energy of electrons at `x`, among nuclei given as (charge, position). -/
noncomputable def coulomb {N : ℕ} (nuclei : List (ℝ × Space)) (x : Fin N → Space) : ℝ :=
  ∑ i, ((∑ j ∈ Finset.Iio i, 1 / ‖x i - x j‖) - (nuclei.map fun n => n.1 / ‖x i - n.2‖).sum)

/-- The Coulomb repulsion of the nuclei, with each pair counted once. -/
noncomputable def nuclearRepulsion : List (ℝ × Space) → ℝ
  | [] => 0
  | n :: rest => (rest.map fun m => n.1 * m.1 / ‖n.2 - m.2‖).sum + nuclearRepulsion rest

/-- `N` electrons, `up` of them with spin up, among fixed nuclei. -/
noncomputable def molecule (N up : ℕ) (nuclei : List (ℝ × Space)) : Particles N where
  mass _ := 1
  potential x := coulomb nuclei x + nuclearRepulsion nuclei
  Allowed := Pauli up

/-- The same particles, with a further condition on their wave function. -/
def Particles.restrict {N : ℕ} (S : Particles N) (P : ((Fin N → Space) → ℝ) → Prop) : Particles N :=
  { S with Allowed := fun ψ => S.Allowed ψ ∧ P ψ }

/-- The same particles, with `V` added to their potential energy. -/
def Particles.perturb {N : ℕ} (S : Particles N) (V : (Fin N → Space) → ℝ) : Particles N :=
  { S with potential := fun x => S.potential x + V x }

/-- The energy levels, by the min-max principle. They are counted from 0, with multiplicity. -/
noncomputable def Particles.level {N : ℕ} (S : Particles N) (k : ℕ) : ℝ :=
  sInf {E | ∃ ψ : Fin (k + 1) → (Fin N → Space) → ℝ, ∀ c : Fin (k + 1) → ℝ, ∑ a, c a ^ 2 = 1 →
    S.IsState (∑ a, c a • ψ a) ∧ S.energy (∑ a, c a • ψ a) ≤ E}

noncomputable def mean {N : ℕ} (f ψ : (Fin N → Space) → ℝ) : ℝ :=
  ∫ x, f x * ψ x ^ 2

/-- The value of `A` in the ground state, or its least value if there are several: the lower limit of
`A ψ` as the energy of `ψ` tends to the lowest. -/
noncomputable def Particles.groundValue {N : ℕ} (S : Particles N) (A : ((Fin N → Space) → ℝ) → ℝ) : ℝ :=
  sSup {a | ∃ ε > 0, ∀ ψ, S.IsState ψ → S.energy ψ ≤ S.groundEnergy + ε → a ≤ A ψ}

noncomputable def nuclei : List (ℝ × Space) :=
  [(19, !₂[0, 0, 2.435]), (16, !₂[0, 0, -2.892])]

noncomputable def quantity : ℝ :=
  (molecule 35 18 nuclei).groundEnergy

def Claim (bound : ℝ) : Prop :=
  bound ≤ quantity
```

## Numerical facts

These assertions were checked in ball arithmetic. The proof assumes them, as the proposition `Facts` about exact real numbers, with their definitions in the namespace `Numerics`. A body of `...` stands for an array in the certificate.

```python
bits = 128
def nb() -> Nat: ...
def nn() -> Nat: ...
def nc() -> Nat: ...
def nl() -> Nat: ...
def na() -> Nat: ...
def nk() -> Nat: ...
def nt() -> Nat: ...
def nw() -> Nat: ...
def nd() -> Nat: ...
def nu0() -> Nat: ...
def no() -> Nat: ...
def cc(z: Nat, i: Nat) -> Nat: ...
def nf(z: Nat, l: Nat) -> Nat: ...
def pos(z: Nat, j: Nat) -> Nat: ...
def bs(p: Nat) -> Real: ...
def bx(p: Nat) -> Real: ...
def by(p: Nat) -> Real: ...
def bz(p: Nat) -> Real: ...
def bc(k: Nat, p: Nat) -> Real: ...
def s0() -> Real: ...
def wd(j: Nat) -> Real: ...
def qs(z: Nat, j: Nat) -> Real: ...
def om(z: Nat) -> Real: ...
def rr(z: Nat, i: Nat) -> Real: ...
def rc(z: Nat, c: Nat) -> Real: ...
def th(z: Nat, i: Nat) -> Real: ...
def eta(z: Nat, c: Nat) -> Real: ...
def fc(z: Nat, c: Nat) -> Real: ...
def gc(z: Nat, l: Nat, a: Nat, c: Nat) -> Real: ...
def uc(z: Nat, k: Nat, l: Nat, c: Nat) -> Real: ...
def vc(z: Nat, k: Nat, l: Nat, c: Nat) -> Real: ...
def oc(z: Nat, l: Nat, j: Nat, c: Nat) -> Real: ...
def AA(z: Nat, l: Nat, a: Nat, k: Nat) -> Real: ...
def ta(z: Nat, k: Nat) -> Real: ...
def NN(z: Nat, l: Nat, k: Nat, j: Nat) -> Real: ...
def hc(z: Nat, l: Nat, a: Nat, k: Nat, j: Nat) -> Real: ...
def dm(z: Nat) -> Real: ...
def ho(z: Nat, k: Nat) -> Real: ...
def c0(z: Nat, a: Nat) -> Real: ...
def amp(z: Nat, j: Nat) -> Real: ...
def tn(k: Nat) -> Real: ...
def mm() -> Real: ...
B = nb()
n = nn()
NC = nc()
NL = nl()
NA = na()
NK = nk()
NT = nt()
NW = nw()
ND = nd()
NO = no()
NM = 2*(NK+NK+nu0()+ND)
NV = NL+1
cp = 2/sqrt(pi)
def ph(s: Real, u: Real) -> Real:
    return cp*(1/sqrt(s))*boys(0,u*(1/sqrt(s))**2) if u<0.000000000001 else erf(sqrt(u/s))/sqrt(u)
@table(NL,2*NV+2,NV)
def cf(j: Nat, k: Nat, l: Nat) -> Real:
    return 0 if j+l<k else ((1 if k==l else 0) if j==0 else ((2*real(j)-1)*((real(k)+1)/(2*real(k+1)+1)*cf(j-1,k+1,l)+real(k)/(2*real(k-1)+1)*cf(j-1,k-1,l))-(real(j)-1)*cf(j-2,k,l))/real(j))
@table(NL,NV,NV)
def la(j: Nat, k: Nat, l: Nat) -> Real:
    return (2*real(j)+1)*cf(j,k,l)
def ZZ(z: Nat) -> Real:
    return 19 if z==0 else 16
@table(2,n)
def dr(z: Nat, i: Nat) -> Real:
    return rr(z,i+1)-rr(z,i)
@table(2,n)
def wt(z: Nat, i: Nat) -> Real:
    return 0 if i==0 else dr(z,i)
def mx(t: Real, a: Real, b: Real) -> Real:
    return (1-t)*a+t*b
@table(2,NL,NA,n)
def gf(z: Nat, a: Nat, b: Nat, i: Nat) -> Real:
    return mx(th(z,i),gc(z,a,b,cc(z,i)),gc(z,a,b,cc(z,i)+1))
@table(2,NK,2,n)
def uf(z: Nat, a: Nat, b: Nat, i: Nat) -> Real:
    return mx(th(z,i),uc(z,a,b,cc(z,i)),uc(z,a,b,cc(z,i)+1))
@table(2,NK,NV,n)
def vf(z: Nat, a: Nat, b: Nat, i: Nat) -> Real:
    return mx(th(z,i),vc(z,a,b,cc(z,i)),vc(z,a,b,cc(z,i)+1))
@table(2,NV,nu0(),n)
def of(z: Nat, a: Nat, b: Nat, i: Nat) -> Real:
    return mx(th(z,i),oc(z,a,b,cc(z,i)),oc(z,a,b,cc(z,i)+1))
def ff(z: Nat, i: Nat) -> Real:
    return abs(fc(z,cc(z,i)))
assert all(0<n and 2<=NL and 0<NT and 0<NO and 0<s0() for i in range(1))
assert all(0<wd(j) for j in range(NW))
assert all(rr(z,0)==0 and all(rr(z,i)<rr(z,i+1) for i in range(n)) and all(pos(z,j)<n for j in range(ND)) for z in range(2))
assert rr(0,n)+rr(1,n)<5.327
def lt(k: Nat) -> Real:
    return 2*s0()*(1.3**k-1)
@table(12)
def ls(k: Nat) -> Real:
    return s0()+(lt(k)+lt(k+1))/2/2
@table(12)
def lv(k: Nat) -> Real:
    return 4*pi**2*(lt(k+1)-lt(k))/1.01
@table(66,68)
def mo(m: Nat, l: Nat) -> Real:
    return 0 if m<l else (1 if m==0 else ((real(l)+1)*mo(m-1,l+1)+real(l)*mo(m-1,l-1))/(2*real(l)+1))
@table(2,12,54)
def MO(z: Nat, k: Nat, m: Nat) -> Real:
    return rr(z,n)**(2*m+1)*boys(m,rr(z,n)**2/ls(k))
def rhn(s: Real, u: Real) -> Real:
    return exp(-u/s)/sqrt(pi*s)**3
def md(z: Nat, i: Nat) -> Real:
    return (rr(z,i)+rr(z,i+1))/2
@table(2,n,12)
def xr(z: Nat, i: Nat, k: Nat) -> Real:
    return rhn(ls(k),md(z,i)**2)
@table(12,66)
def xf(k: Nat, m: Nat) -> Real:
    return (2/ls(k))**m/factorial(m)
@table(2,n,12,66)
def xp(z: Nat, i: Nat, k: Nat, m: Nat) -> Real:
    return xr(z,i,k)*md(z,i)**m*xf(k,m)
@table(2,NL,5,12,66)
def xc(z: Nat, l: Nat, a: Nat, k: Nat, m: Nat) -> Real:
    return mo(m,l)*sum(hc(z,l,a,k,j)*MO(z,k,(m+l)//2+j+1) for j in range(6))
def gx(z: Nat, l: Nat, a: Nat, i: Nat) -> Real:
    return sum(lv(k)*sum(xp(z,i,k,m)*xc(z,l,a,k,m) for m in range(66)) for k in range(12))
@table(2,NL,NA+5,n)
def gg(z: Nat, l: Nat, a: Nat, i: Nat) -> Real:
    return gf(z,l,a,i) if a<NA else gx(z,l,a-NA,i)
def Gx(z: Nat, l: Nat, a: Nat, b: Nat) -> Real:
    return sum(lv(k)*sum(hc(z,l,a,k,i)*hc(z,l,b,k,j)*(rr(z,n)**(2*(l+i+j+1)+1)/real(2*(l+i+j+1)+1)) for i in range(6) for j in range(6)) for k in range(12))
assert all(all(psd(5,lambda a,b: (1 if a==b else 0)-Gx(z,l,a,b)) for l in range(NL)) and all(dr(z,i)<=2*dm(z) for i in range(n)) and all(2/ls(k)*(rr(z,n)*rr(z,n))/(real(66)+1)<=1/2 for k in range(12)) for z in range(2))
def ER(z: Nat) -> Real:
    return 123725*sum(lv(k)*(1.01*(2*(rhn(ls(k)+ls(k),0)-rhn(ls(k)+ls(k),dm(z)**2))/(4*pi))+101*((1/sqrt(pi*ls(k))**3*((2/ls(k)*(rr(z,n)*rr(z,n)))**66/factorial(66)*2))**2*(rr(z,n)**3/3))) for k in range(12))
def MM(z: Nat, l: Nat, k: Nat, j: Nat) -> Real:
    return sum(AA(z,l,a,k)*AA(z,l,a,j) for a in range(NA+5))
assert all(psd(NK+NK,lambda k,j: ((1 if k==j else 0)-NN(z,l,k,j)-MM(z,l,k,j) if j<NK else MM(z,l,k,j-NK)-(ta(z,k) if k==j-NK else 0)) if k<NK else (MM(z,l,k-NK,j)-(ta(z,j) if k-NK==j else 0) if j<NK else (ta(z,k-NK)**2 if k==j else 0)+NN(z,l,k-NK,j-NK)-MM(z,l,k-NK,j-NK))) for z in range(2) for l in range(NL))
def lw(z: Nat, a: Real, b: Real) -> Real:
    return sum(qs(z,j)*ph(s0()+wd(j),(b if 0<=qs(z,j) else a)**2) for j in range(NW))
def ul(z: Nat, a: Real, b: Real) -> Real:
    return lw(z,a,b)-ZZ(z)/a
@table(2,n)
def ob(z: Nat, i: Nat) -> Real:
    return min(ul(1-z,5.327-rr(z,i+1),5.327-rr(z,i)),ul(1-z,5.327+rr(z,i),5.327+rr(z,i+1)))
@table(2,n)
def ot(z: Nat, i: Nat) -> Real:
    return ob(z,i) if i==0 else min(ot(z,i-1),ob(z,i))
def V0(z: Nat, i: Nat) -> Real:
    return lw(z,rr(z,i),rr(z,i+1))+ot(z,i)-34*ff(z,i)-mm()
def ro(z: Nat, k: Nat) -> Real:
    return rr(z,n)*1.00005**k
assert all(all(om(z)<=ul(z,ro(z,k),ro(z,k+1)) for k in range(NO+1)) and om(z)<=sum(min(qs(z,j),0)*ph(s0()+wd(j),ro(z,NO+1)**2) for j in range(NW))-ZZ(z)/ro(z,NO+1) for z in range(2))
assert mm()<=om(0)+om(1)
@table(2,n)
def VV(z: Nat, i: Nat) -> Real:
    return V0(z,i)+sum(c0(z,a)*gf(z,0,a,i) for a in range(NA))-sum(gf(z,l,a,i)*gf(z,l,a,i)*(2*real(l)+1) for l in range(NL) for a in range(NA))/2
def ce(z: Nat, c: Real, i: Nat) -> Real:
    return c/rr(z,i+1)**3 if 150*dr(z,i)<rr(z,i) else 0
def pp(z: Nat, c: Real, i: Nat) -> Real:
    return VV(z,i)+(-ZZ(z)**2/(4*c) if i==0 else c/rr(z,i+1)**2+ce(z,c,i)*dr(z,i)-ZZ(z)*(1/rr(z,i)+1/rr(z,i+1))/2)
def qq(z: Nat, c: Real, i: Nat) -> Real:
    return 0 if i==0 else ZZ(z)/(rr(z,i)*rr(z,i+1))-2*ce(z,c,i)
def cl(l: Nat) -> Real:
    return real(l)*(real(l)+1)/2+0.000008/8
assert all(0<=0.000008+(2*pp(z,cl(l),i)-abs(qq(z,cl(l),i))*dr(z,i))*dr(z,i)**2 for z in range(2) for l in range(NV) for i in range(n))
assert all(0<=real(NV)*(real(NV)+1)/2-ZZ(z)*rr(z,i+1)+min(VV(z,i),0)*rr(z,i+1)**2 for z in range(2) for i in range(n))
def hh(z: Nat, i: Nat) -> Real:
    return dr(z,i) if i<n else 0
@table(2,n+2)
def kk(z: Nat, i: Nat) -> Real:
    return 2*0.499988/(hh(z,i)+(0 if i==0 else hh(z,i-1))) if i<=n else 0
def DD(z: Nat, l: Nat, i: Nat) -> Real:
    return (pp(z,cl(l),i)-qq(z,cl(l),i)**2*dr(z,i)**4/(2*0.000008))*dr(z,i) if i<n else -(1/2-0.000008/4)/rr(z,n)
@table(2,n+1)
def dl(z: Nat, i: Nat) -> Real:
    return sum(((wt(z,i)*amp(z,j))**2 if i==pos(z,j) else 0) for j in range(ND))
@table(2,NV,n+1)
def PP(z: Nat, l: Nat, i: Nat) -> Real:
    return kk(z,i)+(DD(z,l,i)+dl(z,i))+kk(z,i+1)-(0 if i==0 else kk(z,i)**2/PP(z,l,i-1))
assert all(0<PP(z,l,i) for z in range(2) for l in range(NV) for i in range(n+1))
@table(2,NK)
def t2(z: Nat, k: Nat) -> Real:
    return ho(z,k)*(1+ta(z,k)**2)
@table(2,NL,NK,n)
def WW(z: Nat, l: Nat, k: Nat, i: Nat) -> Real:
    return sum(AA(z,l,a,k)*gg(z,l,a,i) for a in range(NA+5))
@table(2,NK,NK,2)
def ru(z: Nat, k: Nat, j: Nat, l: Nat) -> Real:
    return sum(wt(z,i)*uf(z,k,l,i)*uf(z,j,l,i) for i in range(n))
@table(2,NK,NK,NV)
def Cv(z: Nat, k: Nat, j: Nat, l: Nat) -> Real:
    return sum(la(L,i,l)*NN(z,L,k,j)*ru(z,k,j,i) for L in range(NL) for i in range(2))
def Yv(z: Nat, k: Nat, l: Nat, x: Nat) -> Real:
    return sum(Cv(z,k,j,l)*vf(z,j,l,x) for j in range(NK))-2*sum(la(L,i,l)*(WW(z,L,k,x)*uf(z,k,i,x)) for L in range(NL) for i in range(2))
@table(2,NK,NK,NV)
def rv(z: Nat, k: Nat, j: Nat, l: Nat) -> Real:
    return sum(wt(z,i)*vf(z,k,l,i)*vf(z,j,l,i) for i in range(n))
@table(2,NK,NK,2)
def Cu(z: Nat, k: Nat, j: Nat, l: Nat) -> Real:
    return sum(la(L,i,l)*NN(z,L,k,j)*rv(z,k,j,i) for L in range(NL) for i in range(NV))
def Yu(z: Nat, k: Nat, l: Nat, x: Nat) -> Real:
    return sum(Cu(z,k,j,l)*uf(z,j,l,x) for j in range(NK))-2*sum(la(L,i,l)*(WW(z,L,k,x)*vf(z,k,i,x)) for L in range(NL) for i in range(NV))
@table(2,NK)
def Tuu(z: Nat, k: Nat) -> Real:
    return sum((2*real(l)+1)*sum(wt(z,i)*uf(z,k,l,i)*uf(z,k,l,i) for i in range(n)) for l in range(2))
@table(2,NK)
def Tuv(z: Nat, k: Nat) -> Real:
    return sum((2*real(l)+1)*sum(wt(z,i)*uf(z,k,l,i)*vf(z,k,l,i) for i in range(n)) for l in range(2))
@table(2,NK)
def Tvv(z: Nat, k: Nat) -> Real:
    return sum((2*real(l)+1)*sum(wt(z,i)*vf(z,k,l,i)*vf(z,k,l,i) for i in range(n)) for l in range(NV))
assert all(0<Tuu(z,k) and Tuv(z,k)**2<Tuu(z,k)*Tvv(z,k) and 0<=ho(z,k) and ho(z,k)<=1 for z in range(2) for k in range(NK))
@table(2,NV,NK,n)
def yv(z: Nat, l: Nat, k: Nat, i: Nat) -> Real:
    return 1/2*Yv(z,k,l,i)-(1-t2(z,k))*Tuu(z,k)*vf(z,k,l,i)
@table(2,2,NK,n)
def yu(z: Nat, l: Nat, k: Nat, i: Nat) -> Real:
    return (t2(z,k)-ta(z,k)**2)*Tvv(z,k)*uf(z,k,l,i)-2*(t2(z,k)-ta(z,k))*Tuv(z,k)*vf(z,k,l,i)-1/2*Yu(z,k,l,i)
def nu(l: Nat) -> Nat:
    return NK if l<2 else 0
def mt(z: Nat, l: Nat) -> Nat:
    return NK+(nu(l)+nf(z,l))
def MT(z: Nat, l: Nat) -> Nat:
    return mt(z,l)+ND
def a1(z: Nat, l: Nat, j: Nat, i: Nat) -> Real:
    return vf(z,j,l,i) if j<NK else (uf(z,j-NK,l,i) if j-NK<nu(l) else of(z,l,j-NK-nu(l),i))
def a2(z: Nat, l: Nat, j: Nat, i: Nat) -> Real:
    return a1(z,l,j,i) if j<mt(z,l) else (amp(z,j-mt(z,l)) if i==pos(z,j-mt(z,l)) else 0)
def b1(z: Nat, l: Nat, j: Nat, i: Nat) -> Real:
    return yv(z,l,j,i) if j<NK else (yu(z,l,j-NK,i) if j-NK<nu(l) else of(z,l,j-NK-nu(l),i))
def b2(z: Nat, l: Nat, j: Nat, i: Nat) -> Real:
    return b1(z,l,j,i) if j<mt(z,l) else (-amp(z,j-mt(z,l)) if i==pos(z,j-mt(z,l)) else 0)
def ab(z: Nat, l: Nat, s: Nat, i: Nat) -> Real:
    return wt(z,i)*(a2(z,l,s//2,i) if s%2==0 else b2(z,l,s//2,i)) if i<n and s//2<MT(z,l) else 0
@table(2,NV,NM,n+1)
def bb(z: Nat, l: Nat, s: Nat, i: Nat) -> Real:
    return ab(z,l,s,i)+(0 if i==0 else kk(z,i-1+1)/PP(z,l,i-1)*bb(z,l,s,i-1))
@table(2,NV,n+1)
def iP(z: Nat, l: Nat, i: Nat) -> Real:
    return 1/PP(z,l,i)
def G1(z: Nat, l: Nat, s: Nat, t: Nat) -> Real:
    return sum(bb(z,l,s,i)*bb(z,l,t,i)*iP(z,l,i) for i in range(n+1))
@table(2,NV,NM,NM)
def G2(z: Nat, l: Nat, s: Nat, t: Nat) -> Real:
    return G1(z,l,s,t) if t<=s and s<2*MT(z,l) else 0
def GM(z: Nat, l: Nat, s: Nat, t: Nat) -> Real:
    return (G2(z,l,s,t) if t<=s and s<2*MT(z,l) else (G2(z,l,t,s) if s<=t and t<2*MT(z,l) else G1(z,l,s,t)))+(0.000000000000001 if s==t else 0)
assert all(psd(2*MT(z,l),lambda s,t: GM(z,l,s,t)+sum(GM(z,l,2*j,s)*GM(z,l,2*j+1,t) for j in range(MT(z,l)))) for z in range(2) for l in range(NV))
def CC(z: Nat) -> Real:
    return sum(c0(z,a)**2 for a in range(NA))/2+2*sum(t2(z,k)*(Tuu(z,k)*Tvv(z,k)-Tuv(z,k)**2) for k in range(NK))+2*sum((2*real(l)+1)*sum(wt(z,i)*of(z,l,j,i)*of(z,l,j,i) for i in range(n)) for l in range(NV) for j in range(nf(z,l)))
def de(y: Nat, z: Nat, u: Real) -> Real:
    return sum(qs(y,i)*qs(z,j)*ph(wd(i)+wd(j),u) for i in range(NW) for j in range(NW))
assert -1007.0322<=show(35*mm()+304/5.327-((de(0,0,0)+de(1,1,0)+de(0,1,5.327**2)+de(1,0,5.327**2))/2+35/2*ph(s0()+s0(),0))-CC(0)-CC(1)-(ER(0)+ER(1))/2)
@table(NT)
def tm(k: Nat) -> Real:
    return (tn(k)+tn(k+1))/2
@table(NT)
def tw(k: Nat) -> Real:
    return (tn(k+1)-tn(k))/2
@table(NT,NL,NL+2)
def tc(k: Nat, l: Nat, j: Nat) -> Real:
    return (1 if j==0 else 0) if l==0 else ((2*real(l)-1)*(tm(k)*tc(k,l-1,j)+(0 if j==0 else tc(k,l-1,j-1)))-(real(l)-1)*tc(k,l-2,j))/real(l)
@table(NT,NL)
def te(k: Nat, l: Nat) -> Real:
    return sum(abs(tc(k,l,j+2))*tw(k)**(j+2) for j in range(NL))
@table(2,NC+1,NC+1,NL)
def KL(z: Nat, c: Nat, d: Nat, l: Nat) -> Real:
    return (2*real(l)+1)*sum(gc(z,l,a,c)*gc(z,l,a,d) for a in range(NA))
@table(2,NC+1,NC+1,NL)
def KA(z: Nat, c: Nat, d: Nat, l: Nat) -> Real:
    return abs(KL(z,c,d,l))
def K0(z: Nat, c: Nat, d: Nat, k: Nat) -> Real:
    return sum(KL(z,c,d,l)*tc(k,l,0)+KA(z,c,d,l)*te(k,l) for l in range(NL))
def K1(z: Nat, c: Nat, d: Nat, k: Nat) -> Real:
    return sum(KL(z,c,d,l)*tc(k,l,1) for l in range(NL))
def ds(a: Real, b: Real, t: Real) -> Real:
    return a*a+b*b-2*(a*b)*t
def cn(R: Real, S: Real, t: Real, h: Real, a: Real, b: Real, w: Real, p: Real, q: Real) -> Real:
    return p+abs(q-2*(R*S)*w)*h+w*(ds(R,S,t)+(2*(a*(abs(R-S*t)+abs(S)*h)+b*(abs(S-R*t)+abs(R)*h))+(a+b)**2))
def u0(z: Nat, c: Nat, d: Nat, k: Nat) -> Real:
    return abs(ds((rc(z,c)+rc(z,c+1))/2,(rc(z,d)+rc(z,d+1))/2,tm(k)))+(rc(z,c+1)-rc(z,c))**2+0.00000001
ss = s0()+s0()
mu = 1/sqrt(ss)
def row(z: Nat, c: Nat, k: Nat) -> Real:
    @table(2,c+2)
    def T0(e: Nat, d: Nat) -> Real:
        return K0(z,c+e,d,k)
    @table(2,c+2)
    def T1(e: Nat, d: Nat) -> Real:
        return K1(z,c+e,d,k)
    def gap(d: Nat) -> Real:
        u = u0(z,c,d,k)
        w = 1/sqrt(u)-ph(ss,u)
        b = (w+cp*mu*exp(-u*mu**2))/(2*u)
        return max(max(cn(rc(z,c),rc(z,d),tm(k),tw(k),eta(z,c),eta(z,d),b,T0(0,d),T1(0,d)),cn(rc(z,c+1),rc(z,d),tm(k),tw(k),eta(z,c),eta(z,d),b,T0(1,d),T1(1,d))),max(cn(rc(z,c),rc(z,d+1),tm(k),tw(k),eta(z,c),eta(z,d),b,T0(0,d+1),T1(0,d+1)),cn(rc(z,c+1),rc(z,d+1),tm(k),tw(k),eta(z,c),eta(z,d),b,T0(1,d+1),T1(1,d+1))))-(w+b*u)
    return sum(max(gap(d)-(abs(fc(z,c))+abs(fc(z,d))),0) for d in range(c+1))
assert tn(0)<=-1 and 1<=tn(NT)
def rh(z: Nat, i: Nat) -> Real:
    return mx(th(z,i),rc(z,cc(z,i)),rc(z,cc(z,i)+1))
assert all(cc(z,i)<NC and 0<=th(z,i) and th(z,i)<=1 and rh(z,i)-eta(z,cc(z,i))<=rr(z,i) and rr(z,i+1)<=rh(z,i)+eta(z,cc(z,i)) for z in range(2) for i in range(n))
assert all(row(z,c,k)<=0 for z in range(2) for c in range(NC) for k in range(NT))
@table(B)
def sw(p: Nat) -> Real:
    return exp(bs(p))
def n3(x: Real, y: Real, z: Real) -> Real:
    return x*x+y*y+z*z
def d3(p: Nat, q: Nat) -> Real:
    return n3(bx(p)-bx(q),by(p)-by(q),bz(p)-bz(q))
@table(B,B)
def SS(p: Nat, q: Nat) -> Real:
    return exp(-d3(p,q)/(sw(p)+sw(q)))/sqrt(pi*(sw(p)+sw(q)))**3
@table(B,B)
def pw(p: Nat, q: Nat) -> Real:
    return sw(p)*sw(q)/(sw(p)+sw(q))
@table(B,B)
def Px(p: Nat, q: Nat) -> Real:
    return sw(q)/(sw(p)+sw(q))*bx(p)+sw(p)/(sw(p)+sw(q))*bx(q)
@table(B,B)
def Py(p: Nat, q: Nat) -> Real:
    return sw(q)/(sw(p)+sw(q))*by(p)+sw(p)/(sw(p)+sw(q))*by(q)
@table(B,B)
def Pz(p: Nat, q: Nat) -> Real:
    return sw(q)/(sw(p)+sw(q))*bz(p)+sw(p)/(sw(p)+sw(q))*bz(q)
@table(18,B)
def Sc(k: Nat, q: Nat) -> Real:
    return sum(bc(k,p)*SS(p,q) for p in range(B))
def Nc(k: Nat) -> Real:
    return sum(Sc(k,q)*bc(k,q) for q in range(B))
@table(18,B)
def QQ(k: Nat, p: Nat) -> Real:
    return (bc(k,p)-sum(sum(Sc(k,q)*QQ(j,q) for q in range(B))*QQ(j,p) for j in range(k)))/sqrt(Nc(k)-sum(sum(Sc(k,q)*QQ(j,q) for q in range(B))**2 for j in range(k)))
assert all(0<Nc(k)-sum(sum(Sc(k,q)*QQ(j,q) for q in range(B))**2 for j in range(k)) for k in range(18))
@table(B,B)
def Da(p: Nat, q: Nat) -> Real:
    return sum(QQ(k,p)*QQ(k,q) for k in range(18))
@table(B,B)
def Db(p: Nat, q: Nat) -> Real:
    return sum(QQ(k,p)*QQ(k,q) for k in range(17))
@table(B,B)
def Dt(p: Nat, q: Nat) -> Real:
    return Da(p,q)+Db(p,q)
def XX(p: Nat, q: Nat, r: Nat, s: Nat) -> Real:
    return ph(pw(p,q)+pw(r,s),n3(Px(p,q)-Px(r,s),Py(p,q)-Py(r,s),Pz(p,q)-Pz(r,s)))
def Gd(p: Nat, q: Nat, r: Nat, s: Nat) -> Real:
    return Dt(p,q)*Dt(r,s)-Da(p,s)*Da(q,r)-Db(p,s)*Db(q,r)
def E2(p: Nat, q: Nat) -> Real:
    return sum((1 if s==r else 2)*(SS(r,s)*XX(p,q,r,s)*(Gd(p,q,r,s)+Gd(p,q,s,r))/2) for r in range(B) for s in range(r+1))
@table(B,B)
def Ea(p: Nat, q: Nat) -> Real:
    return E2(p,q) if q<=p else 0
def Eb(p: Nat, q: Nat) -> Real:
    return Ea(p,q) if q<=p else Ea(q,p)
assert show(sum(Dt(p,q)*(SS(p,q)*(6/(sw(p)+sw(q))-4*d3(p,q)/(sw(p)+sw(q))**2)/2-SS(p,q)*(19*ph(pw(p,q),n3(Px(p,q)-0,Py(p,q)-0,Pz(p,q)-2.435))+16*ph(pw(p,q),n3(Px(p,q)-0,Py(p,q)-0,Pz(p,q)-(-2.892)))))+SS(p,q)/2*Eb(p,q) for p in range(B) for q in range(B))+304/5.327)<-996.708
```

The certificate's arrays, by value or by size: cc: 2 × 12000; pos = [[2444, 3955, 5409, 6719, 8056, 9367, 10426, 11185, 11776], [2462, 3988, 5457, 6780, 8131, 9454, 10524, 11291, 11888]]; amp: 2 × 9; om = [-0.025968742419532648, -0.08199944622991753]; rr: 2 × 12001; rc: 2 × 401; th: 2 × 12000; eta: 2 × 400; fc: 2 × 400; gc: 2 × 18 × 24 × 401; uc: 2 × 64 × 2 × 401; vc: 2 × 64 × 19 × 401; AA: 2 × 18 × 29 × 64; ta: 2 × 64; NN: 2 × 18 × 64 × 64; hc: 2 × 18 × 5 × 12 × 6; dm = [0.0005134866839339391, 0.00048767775562121854]; ho: 2 × 64; c0: 2 × 24; nb = 153; bs: 153; bx: 153; by: 153; bz: 153; bc: 18 × 153; oc: 2 × 19 × 3 × 401; nf = [[3, 2, 0, 0, 0, 0, 0, 0, 0, 0, 0, 0, 0, 0, 0, 0, 0, 0, 0], [3, 1, 0, 0, 0, 0, 0, 0, 0, 0, 0, 0, 0, 0, 0, 0, 0, 0, 0]]; mm = -0.11009801263921015; nn = 12000; nc = 400; nl = 18; na = 24; nk = 64; nt = 440; nw = 7; nd = 9; nu0 = 3; no = 150000; s0 = 0.6920415224913495; wd = [0.546875, 0.859375, 1.328125, 2.03125, 3.125, 5.0, 9.375]; qs: 2 × 7; tn: 441.

The calls to `show` printed:

```text
[-1007.032167608831327364505 +/- 8.73e-23]
[-996.7083376819456561998212 +/- 2.60e-23]
```

## Proof

Comments that start with `-->` or `/->` are Lean's own output: what is new in the first goal and its hypotheses before the next tactic, apart from very long entries. In them, … is a subterm that hasn't changed since that goal or hypothesis was last shown.

```lean
section
open MeasureTheory Finset
noncomputable section
abbrev Sp := Metric.sphere (0:Space) 1
def area : ℝ := (volume : Measure Space).toSphere.real Set.univ
def σ : Measure Sp := ((volume : Measure Space).toSphere Set.univ)⁻¹ • (volume : Measure Space).toSphere
instance : NeZero (volume : Measure Space).toSphere := ⟨Measure.toSphere_ne_zero _⟩
instance : IsProbabilityMeasure σ := by unfold σ; infer_instance
instance : σ.IsOpenPosMeasure := Measure.isOpenPosMeasure_smul _ (by simp only [ne_eq, ENNReal.inv_eq_zero]; exact measure_ne_top _ _)
lemma area_pos : 0<area := measureReal_univ_pos
lemma ci {f : Sp → ℝ} (h : Continuous f) : Integrable f σ := h.integrable_of_hasCompactSupport (.of_compactSpace _)
lemma sadd {f g : Sp → ℝ} (h : Continuous f) (k : Continuous g) : ∫ z, f z+g z ∂σ = ∫ z,f z ∂σ + ∫ z,g z ∂σ := integral_add (ci h) (ci k)
lemma ssub {f g : Sp → ℝ} (h : Continuous f) (k : Continuous g) : ∫ z, f z-g z ∂σ = ∫ z,f z ∂σ - ∫ z,g z ∂σ := integral_sub (ci h) (ci k)
lemma ssum {ι} {s : Finset ι} {f : ι → Sp → ℝ} (h : ∀ i, Continuous (f i)) : ∫ z, ∑ i∈s, f i z ∂σ = ∑ i∈s, ∫ z,f i z ∂σ := integral_finset_sum _ fun i _ => ci (h i)
lemma ic {X} [MeasurableSpace X] {μ : Measure X} {f g : X → ℝ} (h : ∀ x, f x=g x) : ∫ x,f x ∂μ=∫ x,g x ∂μ := by simp only [h]
lemma sc {ι} {s : Finset ι} {f g : ι → ℝ} (h : ∀ x∈s, f x=g x) : ∑ x∈s,f x=∑ x∈s,g x := sum_congr rfl h
macro "slin" l:(Lean.Parser.Tactic.location)? : tactic => `(tactic| simp (disch := (intros; fun_prop)) only [sadd,ssub,ssum,integral_const_mul,integral_mul_const,integral_div] $(l)?)
macro "srng" : tactic => `(tactic| ((repeat' (refine Finset.sum_congr rfl fun _ _ => ?_)); ring))
lemma sswap {f : Sp → Sp → ℝ} (h : Continuous fun p : Sp×Sp => f p.1 p.2) : ∫ x,∫ y,f x y ∂σ ∂σ = ∫ y,∫ x,f x y ∂σ ∂σ :=
  integral_integral_swap (h.integrable_of_hasCompactSupport (.of_compactSpace _))
@[fun_prop] lemma scont {f : ℝ → Sp → ℝ} (h : Continuous fun p : ℝ×Sp => f p.1 p.2) : Continuous fun r => ∫ z,f r z ∂σ := by
  simpa using continuous_parametric_integral_of_continuous (μ:=σ) (f:=f) h isCompact_univ
lemma sder {f g : ℝ → Sp → ℝ} (hf : ∀ r,Continuous (f r)) (hg : Continuous fun p : ℝ×Sp => g p.1 p.2)
    (h : ∀ r z, HasDerivAt (f · z) (g r z) r) (r) : HasDerivAt (fun r => ∫ z,f r z ∂σ) (∫ z,g r z ∂σ) r := …  -- left out, as it's proved elsewhere
lemma polar {f : Space → ℝ} (h : Integrable f) : IntegrableOn (fun r:ℝ => r^2*∫ z:Sp,f (r•z.1) ∂σ) (Set.Ioi 0) ∧ ∫ x,f x = area*∫ r in Set.Ioi (0:ℝ), r^2*∫ z:Sp,f (r•z.1) ∂σ := …  -- left out, as it's proved elsewhere
lemma nsp (z:Sp) : ‖z.1‖=1 := by simp
lemma nsm (z:Sp) {r:ℝ} (h:0≤r) : ‖r•z.1‖=r := by simp [norm_smul,h]
lemma sinv (U : Space ≃ₗᵢ[ℝ] Space) (f : Space → ℝ) (hf : Continuous f) : ∫ z:Sp,f (U z) ∂σ=∫ z:Sp,f z ∂σ := …  -- left out, as it's proved elsewhere
def dot (x y : Space) : ℝ := x 0*y 0+x 1*y 1+x 2*y 2
lemma dot_comm (x y) : dot x y=dot y x := by unfold dot; ring
lemma nsq (x:Space) : ‖x‖^2=dot x x := by rw [EuclideanSpace.norm_sq_eq]; /-> ⊢ ∑ i, ‖x.ofLp i‖ ^ 2 = dot x x -/ simp [dot,Fin.sum_univ_three,sq]
@[simp] lemma dsp (z:Sp) : dot z z=1 := by simp [← nsq]
@[fun_prop] lemma dotc {X} [TopologicalSpace X] {f g : X → Space} (h : Continuous f) (k : Continuous g) : Continuous fun x => dot (f x) (g x) := by unfold dot; fun_prop
def ee (k : Fin 3) : Space := EuclideanSpace.single k 1
def J (k : Fin 3) (z : Space) : Space := z k•ee (k+1)-z (k+1)•ee k
@[fun_prop] lemma Jc (k) : Continuous (J k) := by unfold J; fun_prop
def Om (k : Fin 3) (f : Space → ℝ) (z : Space) := fderiv ℝ f z (J k z)
abbrev C1 (f : Space → ℝ) := ContDiff ℝ 1 f
@[fun_prop] lemma Omc (k) {f} (h : ContDiff ℝ 1 f) : Continuous (Om k f) := (h.continuous_fderiv (by simp)).clm_apply (Jc k)
lemma C1.d {f} (h : C1 f) (x) : DifferentiableAt ℝ f x := h.differentiable (by simp) x
lemma Om0 (k) {f} (h : C1 f) : ∫ z:Sp,Om k f z ∂σ=0 := by
  let R (t:ℝ) (z:Space) := z+(Real.cos t-1)•(z k•ee k+z (k+1)•ee (k+1))+Real.sin t•J k z
  have a (t) : ∫ z:Sp,f (R t z) ∂σ=∫ z:Sp,f z ∂σ := by
    refine sinv (LinearIsometry.toLinearIsometryEquiv ⟨⟨⟨R t,fun x y => ?_⟩,fun c x => ?_⟩,fun z => ?_⟩ rfl) f h.continuous
    --> x y : Space  ⊢ R t (x + y) = R t x + R t y
    · simp only [R,J,PiLp.add_apply]; module
    --> c : ℝ;  x : Space
    --> ⊢ { toFun := R t, map_add' := ⋯ }.toFun (c • x) = (RingHom.id ℝ) c • { toFun := R t, map_add' := ⋯ }.toFun x
    · simp only [R,J,PiLp.smul_apply,smul_eq_mul,RingHom.id_apply]; /-> ⊢ c • x + (Real.cos t - 1) • ((c * x.ofLp k) • ee k + (c * x.ofLp (k + 1)) • ee (k + 1)) + Real.sin t • ((c * x.ofLp k) • ee (k + 1) - (c * x.ofLp (k + 1)) • ee k) = c • (x + (Real.cos t - 1) • (x.ofLp k • ee k + x.ofLp (k + 1) • ee (k + 1)) + Real.sin t • (x.ofLp k • ee (k + 1) - x.ofLp (k + 1) • ee k)) -/ module
    --> z : Space  ⊢ ‖{ toFun := R t, map_add' := ⋯, map_smul' := ⋯ } z‖ = ‖z‖
    · change ‖R t z‖=‖z‖
      rw [← sq_eq_sq₀ (norm_nonneg _) (norm_nonneg _),nsq,nsq]
      --> ⊢ dot (R t z) (R t z) = dot z z
      have := Real.sin_sq_add_cos_sq t
      --> this : Real.sin t ^ 2 + Real.cos t ^ 2 = 1
      fin_cases k <;> simp [R,J,ee,dot] <;> grind
  have c := h.continuous_fderiv (by simp)
  --> c : Continuous (fderiv ℝ f)
  have c0 := h.continuous
  --> c0 : Continuous f
  have := sder (f:=fun t z => f (R t z)) (g:=fun t z => fderiv ℝ f (R t z) ((-Real.sin t)•(z.1 k•ee k+z.1 (k+1)•ee (k+1))+Real.cos t•J k z)) (by intro r; fun_prop) (by fun_prop)
    (fun t z => (h.d _).hasFDerivAt.comp_hasDerivAt t (((((Real.hasDerivAt_cos t).sub_const 1).smul_const _).const_add _).add ((Real.hasDerivAt_sin t).smul_const _))) 0
  --> this : HasDerivAt (fun r => ∫ (z : ↑Sp), f (R r ↑z) ∂σ) (∫ (z : ↑Sp), (fderiv ℝ f (R 0 ↑z)) (-Real.sin 0 • ((↑z).ofLp k • ee k + (↑z).ofLp (k + 1) • ee (k + 1)) + Real.cos 0 • J k ↑z) ∂σ) 0
  simp only [a] at this
  --> this : HasDerivAt (fun r => ∫ (z : ↑Sp), f ↑z ∂σ) … 0
  simpa [R,Om] using this.unique (hasDerivAt_const _ _)
lemma Omm (k) {f g} (h : C1 f) (h2 : C1 g) (z) : Om k (fun x => f x*g x) z=Om k f z*g z+f z*Om k g z := by
  simp [Om,fderiv_fun_mul (h.d z) (h2.d z)]; /-> ⊢ f z * (fderiv ℝ g z) (J k z) + g z * (fderiv ℝ f z) (J k z) = (fderiv ℝ f z) (J k z) * g z + f z * (fderiv ℝ g z) (J k z) -/ ring
def En (f g : Space → ℝ) := ∫ z:Sp,∑ k,Om k f z*Om k g z ∂σ
lemma En_comm (f g) : En f g=En g f := by simp only [En,mul_comm]
@[fun_prop] lemma dot1 (y) : ContDiff ℝ 1 (dot y) := by unfold dot; /-> ⊢ ContDiff ℝ 1 fun y_1 => y.ofLp 0 * y_1.ofLp 0 + y.ofLp 1 * y_1.ofLp 1 + y.ofLp 2 * y_1.ofLp 2 -/ fun_prop
lemma dotd (y z) : HasFDerivAt (dot y) (innerSL ℝ y) z := by
  have : dot y=innerSL ℝ y := by ext x; /-> x : Space  ⊢ dot y x = ((innerSL ℝ) y) x -/ simp [dot,PiLp.inner_apply,Fin.sum_univ_three,mul_comm]
  rw [this]; /-> ⊢ HasFDerivAt (⇑((innerSL ℝ) y)) ((innerSL ℝ) y) z -/ exact (innerSL ℝ y).hasFDerivAt
lemma Omd (k y z) : Om k (dot y) z=dot y (J k z) := by
  rw [Om,(dotd y z).fderiv]; /-> ⊢ ((innerSL ℝ) y) (J k z) = dot y (J k z) -/ simp [dot,PiLp.inner_apply,Fin.sum_univ_three,mul_comm]
section
open Polynomial
def zo (p : ℝ[X]) (y z : Space) := p.eval (dot y z)
lemma zo_comm (p x y) : zo p x y=zo p y x := by rw [zo,dot_comm,zo]
@[fun_prop] lemma zoc {X} [TopologicalSpace X] (p) {f g : X → Space} (h : Continuous f) (k : Continuous g) : Continuous fun x => zo p (f x) (g x) := by unfold zo; /-> ⊢ Continuous fun x => eval (dot (f x) (g x)) p -/ fun_prop
@[fun_prop] lemma zo1 (p y) : ContDiff ℝ 1 (zo p y) := by unfold zo; simp only [eval_eq_sum_range]; /-> ⊢ ContDiff ℝ 1 fun z => ∑ i ∈ range (p.natDegree + 1), p.coeff i * dot y z ^ i -/ fun_prop
lemma Omz (k p y z) : Om k (zo p y) z=zo (derivative p) y z*dot y (J k z) := by
  rw [← Omd,Om,Om,(dotd y z).fderiv]
  --> ⊢ (fderiv ℝ (zo p y) z) (J k z) = zo (derivative p) y z * ((innerSL ℝ) y) (J k z)
  exact congrArg (· (J k z)) ((p.hasDerivAt _).comp_hasFDerivAt z (dotd y z)).fderiv
lemma JJ (x y z) : ∑ k,dot x (J k z)*dot y (J k z)=dot x y*dot z z-dot x z*dot y z := by simp [Fin.sum_univ_three,dot,J,ee]; ring
lemma weak (p) (y:Sp) {f} (h : ContDiff ℝ 1 f) : En f (zo p y)=∫ z:Sp,f z*zo (2*X*derivative p-(1-X^2)*derivative (derivative p)) y z ∂σ := by
  have c := h.continuous
  --> c : Continuous f
  have : ∫ z:Sp,∑ k,Om k (fun x => f x*(zo (derivative p) y x*dot (J k y) x)) z ∂σ=0 := by
    slin
    --> ⊢ ∑ i, ∫ (z : ↑Sp), Om i (fun x => f x * (zo (derivative p) (↑y) x * dot (J i ↑y) x)) ↑z ∂σ = 0
    exact sum_eq_zero fun k _ => Om0 k (by unfold C1; /-> k : Fin 3;  x✝ : k ∈ univ  ⊢ ContDiff ℝ 1 fun x => f x * (zo (derivative p) (↑y) x * dot (J k ↑y) x) -/ fun_prop)
  symm; rw [← sub_eq_zero,En,← ssub (by fun_prop) (by fun_prop),← this]
  --> ⊢ ∫ (z : ↑Sp), … - ∑ k, Om k f ↑z * Om k (zo p ↑y) ↑z ∂σ = ∫ (z : ↑Sp), ∑ k, Om k (fun x => f x * (zo (derivative p) (↑y) x * dot (J k ↑y) x)) ↑z ∂σ
  refine ic fun z => ?_
  --> z : ↑Sp
  --> ⊢ f ↑z * zo (2 * X * derivative p - (1 - X ^ 2) * derivative (derivative p)) ↑y ↑z - ∑ k, Om k f ↑z * Om k (zo p ↑y) ↑z = ∑ k, Om k (fun x => f x * (zo (derivative p) (↑y) x * dot (J k ↑y) x)) ↑z
  have a (k) := Omm k h ((zo1 (derivative p) y).mul (dot1 (J k y)))
  --> a : ∀ (k : Fin 3) (z : Space), Om k (fun x => f x * (zo (derivative p) (↑y) x * dot (J k ↑y) x)) z = Om k f z * (zo (derivative p) (↑y) z * dot (J k ↑y) z) + f z * Om k (fun x => zo (derivative p) (↑y) x * dot (J k ↑y) x) z
  simp only [a,Omm _ (zo1 _ _) (dot1 _),Omz,Omd]
  --> ⊢ … - ∑ x, Om x f ↑z * (zo (derivative p) ↑y ↑z * dot (↑y) (J x ↑z)) = ∑ x, (Om x f ↑z * (zo (derivative p) ↑y ↑z * dot (J x ↑y) ↑z) + f ↑z * (zo (derivative (derivative p)) ↑y ↑z * dot (↑y) (J x ↑z) * dot (J x ↑y) ↑z + zo (derivative p) ↑y ↑z * dot (J x ↑y) (J x ↑z)))
  have e : dot y y*dot z z=1 := by simp
  simp only [zo,eval_sub,eval_mul,eval_X,eval_pow,eval_one,eval_ofNat]
  generalize eval (dot y z) (derivative p)=A
  --> A : ℝ
  --> ⊢ f ↑z * (2 * dot ↑y ↑z * A - (1 - dot ↑y ↑z ^ 2) * eval (dot ↑y ↑z) (derivative (derivative p))) - ∑ x, Om x f ↑z * (A * dot (↑y) (J x ↑z)) = ∑ x, (Om x f ↑z * (A * dot (J x ↑y) ↑z) + f ↑z * (eval (dot ↑y ↑z) (derivative (derivative p)) * dot (↑y) (J x ↑z) * dot (J x ↑y) ↑z + A * dot (J x ↑y) (J x ↑z)))
  generalize eval (dot y z) (derivative (derivative p))=B
  --> B : ℝ
  --> ⊢ f ↑z * (2 * dot ↑y ↑z * A - (1 - dot ↑y ↑z ^ 2) * B) - … = ∑ x, (Om x f ↑z * (A * dot (J x ↑y) ↑z) + f ↑z * (B * dot (↑y) (J x ↑z) * dot (J x ↑y) ↑z + A * dot (J x ↑y) (J x ↑z)))
  rw [← e]
  --> ⊢ f ↑z * (2 * dot ↑y ↑z * A - (dot ↑y ↑y * dot ↑z ↑z - dot ↑y ↑z ^ 2) * B) - … = …
  simp [Fin.sum_univ_three,dot,J,ee]; ring
def Lg : ℕ → ℝ[X]
 | 0 => 1
 | 1 => X
 | n+2 => C (1/(n+2:ℝ))*((2*n+3:ℝ[X])*X*Lg (n+1)-(n+1:ℝ[X])*Lg n)
lemma Lr (n:ℕ) : (n+2:ℝ[X])*Lg (n+2)=(2*n+3:ℝ[X])*X*Lg (n+1)-(n+1:ℝ[X])*Lg n := by
  refine Polynomial.funext fun t => ?_; simp [Lg]; /-> t : ℝ  ⊢ (↑n + 2) * ((↑n + 2)⁻¹ * ((2 * ↑n + 3) * t * eval t (Lg (n + 1)) - (↑n + 1) * eval t (Lg n))) = (2 * ↑n + 3) * t * eval t (Lg (n + 1)) - (↑n + 1) * eval t (Lg n) -/ field_simp
lemma L1 (n) : (Lg n).eval 1=1 := by
  induction n using Nat.twoStepInduction <;> simp [Lg, *]; field_simp; /-> a✝¹ : eval 1 (Lg n✝) = 1;  a✝ : eval 1 (Lg (n✝ + 1)) = 1  ⊢ ↑n✝ * 2 + 3 - (↑n✝ + 1) = ↑n✝ + 2 -/ ring
lemma Ld (n:ℕ) : derivative (Lg (n+1))=X*derivative (Lg n)+(n+1:ℝ[X])*Lg n ∧ (1-X^2)*derivative (Lg n)=(n+1:ℝ[X])*(X*Lg n-Lg (n+1)) := by
  induction n with
  --> ⊢ derivative (Lg (0 + 1)) = X * derivative (Lg 0) + (↑0 + 1) * Lg 0 ∧ (1 - X ^ 2) * derivative (Lg 0) = (↑0 + 1) * (X * Lg 0 - Lg (0 + 1))
  | zero => simp [Lg]
  | succ n ih =>
    --> ih : derivative (Lg (n + 1)) = X * derivative (Lg n) + (↑n + 1) * Lg n ∧ (1 - X ^ 2) * derivative (Lg n) = (↑n + 1) * (X * Lg n - Lg (n + 1))
    --> ⊢ derivative (Lg (n + 1 + 1)) = X * derivative (Lg (n + 1)) + (↑(n + 1) + 1) * Lg (n + 1) ∧ (1 - X ^ 2) * derivative (Lg (n + 1)) = (↑(n + 1) + 1) * (X * Lg (n + 1) - Lg (n + 1 + 1))
    have r := Lr n
    --> r : (↑n + 2) * Lg (n + 2) = (2 * ↑n + 3) * X * Lg (n + 1) - (↑n + 1) * Lg n
    have d := congrArg derivative r
    --> d : derivative ((↑n + 2) * Lg (n + 2)) = derivative ((2 * ↑n + 3) * X * Lg (n + 1) - (↑n + 1) * Lg n)
    simp at d
    --> d : (↑n + 2) * derivative (Lg (n + 2)) = (2 * ↑n + 3) * Lg (n + 1) + (2 * ↑n + 3) * X * derivative (Lg (n + 1)) - (↑n + 1) * derivative (Lg n)
    push_cast
    --> ⊢ derivative (Lg (n + 1 + 1)) = X * derivative (Lg (n + 1)) + (↑n + 1 + 1) * Lg (n + 1) ∧ … = (↑n + 1 + 1) * (X * Lg (n + 1) - Lg (n + 1 + 1))
    constructor
    --> ⊢ derivative (Lg (n + 1 + 1)) = X * derivative (Lg (n + 1)) + (↑n + 1 + 1) * Lg (n + 1)
    · apply mul_left_cancel₀ (a:=(n+2:ℝ[X])) (by exact_mod_cast (by omega : n+2≠0))
      --> ⊢ (↑n + 2) * derivative (Lg (n + 1 + 1)) = (↑n + 2) * (X * derivative (Lg (n + 1)) + (↑n + 1 + 1) * Lg (n + 1))
      linear_combination d+(n+1)*X*ih.1-(n+1)*ih.2
    --> ⊢ (1 - X ^ 2) * derivative (Lg (n + 1)) = (↑n + 1 + 1) * (X * Lg (n + 1) - Lg (n + 1 + 1))
    · linear_combination (1-X^2)*ih.1+X*ih.2+r
def Zk (l:ℕ) (x y:Space) := (2*l+1)*zo (Lg l) x y
lemma weakL (l:ℕ) (y:Sp) {f} (h : C1 f) : En f (zo (Lg l) y)=l*(l+1)*∫ z:Sp,f z*zo (Lg l) y z ∂σ := by
  have d := congrArg derivative (Ld l).2
  --> d : derivative ((1 - X ^ 2) * derivative (Lg l)) = derivative ((↑l + 1) * (X * Lg l - Lg (l + 1)))
  simp [sq] at d
  --> d : (-X + -X) * derivative (Lg l) + (1 - X * X) * derivative (derivative (Lg l)) = (↑l + 1) * (Lg l + X * derivative (Lg l) - derivative (Lg (l + 1)))
  rw [weak _ _ h,show 2*X*derivative (Lg l)-(1-X^2)*derivative (derivative (Lg l))=(l*(l+1):ℝ[X])*Lg l by linear_combination -d+(l+1)*(Ld l).1,← integral_const_mul]
  --> ⊢ ∫ (z : ↑Sp), f ↑z * zo (↑l * (↑l + 1) * Lg l) ↑y ↑z ∂σ = ∫ (a : ↑Sp), ↑l * (↑l + 1) * (f ↑a * zo (Lg l) ↑y ↑a) ∂σ
  refine ic fun z => ?_; simp [zo]; /-> z : ↑Sp  ⊢ f ↑z * (↑l * (↑l + 1) * eval (dot ↑y ↑z) (Lg l)) = ↑l * (↑l + 1) * (f ↑z * eval (dot ↑y ↑z) (Lg l)) -/ ring
lemma Lo {l m} (h:l≠m) (x y:Sp) : ∫ z:Sp,zo (Lg l) x z*zo (Lg m) y z ∂σ=0 := by
  have a := weakL m y (zo1 (Lg l) x)
  --> a : En (zo (Lg l) ↑x) (zo (Lg m) ↑y) = ↑m * (↑m + 1) * ∫ (z : ↑Sp), zo (Lg l) ↑x ↑z * zo (Lg m) ↑y ↑z ∂σ
  rw [En_comm,weakL l x (zo1 _ _),ic fun z:Sp => mul_comm (zo (Lg m) y z) _] at a
  --> a : ↑l * (↑l + 1) * ∫ (x_1 : ↑Sp), zo (Lg l) ↑x ↑x_1 * zo (Lg m) ↑y ↑x_1 ∂σ = …
  refine (mul_eq_mul_right_iff.1 a).resolve_left fun e => h ?_
  --> e : ↑l * (↑l + 1) = ↑m * (↑m + 1)  ⊢ l = m
  norm_cast at e; /-> e : l * (l + 1) = m * (m + 1) -/ nlinarith
lemma Lt (l:ℕ) (t:ℝ) : (2*l+1)*(t*(Lg l).eval t)=(l+1)*(Lg (l+1)).eval t+l*(Lg (l-1)).eval t := by
  cases l <;> simp [Lg]; field_simp; /-> ⊢ (2 * (↑n✝ + 1) + 1) * t * eval t (Lg (n✝ + 1)) * (↑n✝ + 2) = (↑n✝ + 1 + 1) * (t * eval t (Lg (n✝ + 1)) * (2 * ↑n✝ + 3) - (↑n✝ + 1) * eval t (Lg n✝)) + (↑n✝ + 1) * (↑n✝ + 2) * eval t (Lg n✝) -/ ring
lemma Lz (l:ℕ) (x y) : (2*l+1)*(dot x y*zo (Lg l) x y)=(l+1)*zo (Lg (l+1)) x y+l*zo (Lg (l-1)) x y := Lt l _
lemma Ln (l:ℕ) (x:Sp) : (2*l+1)*∫ z:Sp,zo (Lg l) x z*zo (Lg l) x z ∂σ=1 := by
  induction l with
  --> ⊢ (2 * ↑0 + 1) * ∫ (z : ↑Sp), zo (Lg 0) ↑x ↑z * zo (Lg 0) ↑x ↑z ∂σ = 1
  | zero => simp [zo,Lg]
  | succ l ih =>
    --> ih : (2 * ↑l + 1) * ∫ (z : ↑Sp), zo (Lg l) ↑x ↑z * zo (Lg l) ↑x ↑z ∂σ = 1
    --> ⊢ (2 * ↑(l + 1) + 1) * ∫ (z : ↑Sp), zo (Lg (l + 1)) ↑x ↑z * zo (Lg (l + 1)) ↑x ↑z ∂σ = 1
    let P l (z:Sp) := zo (Lg l) x z
    have := ic (μ:=σ) fun z => show (2*l+3)*((l+1)*(P (l+1) z*P (l+1) z)+l*(P (l-1) z*P (l+1) z))=(2*l+1)*((l+2)*(P (l+2) z*P l z)+(l+1)*(P l z*P l z)) by
      have b := Lz (l+1) x z; push_cast at b
      --> b : (2 * (↑l + 1) + 1) * (dot ↑x ↑z * zo (Lg (l + 1)) ↑x ↑z) = (↑l + 1 + 1) * zo (Lg (l + 1 + 1)) ↑x ↑z + (↑l + 1) * zo (Lg l) ↑x ↑z
      linear_combination (2*l+1)*P l z*b-(2*l+3)*P (l+1) z*Lz l x z
    --> this : ∫ (x : ↑Sp), (2 * ↑l + 3) * ((↑l + 1) * (P (l + 1) x * P (l + 1) x) + ↑l * (P (l - 1) x * P (l + 1) x)) ∂σ = ∫ (x : ↑Sp), (2 * ↑l + 1) * ((↑l + 2) * (P (l + 2) x * P l x) + (↑l + 1) * (P l x * P l x)) ∂σ
    simp only [P] at this; slin at this
    --> this : (2 * ↑l + 3) * ((↑l + 1) * ∫ (a : ↑Sp), zo (Lg (l + 1)) ↑x ↑a * zo (Lg (l + 1)) ↑x ↑a ∂σ + ↑l * ∫ (a : ↑Sp), zo (Lg (l - 1)) ↑x ↑a * zo (Lg (l + 1)) ↑x ↑a ∂σ) = (2 * ↑l + 1) * ((↑l + 2) * ∫ (a : ↑Sp), zo (Lg (l + 2)) ↑x ↑a * zo (Lg l) ↑x ↑a ∂σ + (↑l + 1) * ∫ (a : ↑Sp), zo (Lg l) ↑x ↑a * zo (Lg l) ↑x ↑a ∂σ)
    rw [Lo (l:=l-1) (by omega),Lo (l:=l+2) (by omega)] at this
    --> this : (2 * ↑l + 3) * (… + ↑l * 0) = (2 * ↑l + 1) * ((↑l + 2) * 0 + …)
    apply mul_left_cancel₀ (a:=(l+1:ℝ)) (by positivity)
    --> ⊢ (↑l + 1) * ((2 * ↑(l + 1) + 1) * ∫ (z : ↑Sp), zo (Lg (l + 1)) ↑x ↑z * zo (Lg (l + 1)) ↑x ↑z ∂σ) = (↑l + 1) * 1
    push_cast; /-> ⊢ (↑l + 1) * ((2 * (↑l + 1) + 1) * ∫ (z : ↑Sp), zo (Lg (l + 1)) ↑x ↑z * zo (Lg (l + 1)) ↑x ↑z ∂σ) = (↑l + 1) * 1 -/ linear_combination this+(l+1)*ih
lemma Lsp (p:ℝ[X]) : p∈Submodule.span ℝ (Set.range Lg) := by
  have m (l) : Lg l∈Submodule.span ℝ (Set.range Lg) := Submodule.subset_span ⟨l,rfl⟩
  induction p using Polynomial.induction_on with
  --> a : ℝ  ⊢ C a ∈ Submodule.span ℝ (Set.range Lg)
  | C a => simpa [Lg,smul_eq_C_mul] using Submodule.smul_mem _ a (m 0)
  --> q : ℝ[X];  a : p ∈ Submodule.span ℝ (Set.range Lg);  b : q ∈ Submodule.span ℝ (Set.range Lg)
  --> ⊢ p + q ∈ Submodule.span ℝ (Set.range Lg)
  | add p q a b => exact add_mem a b
  | monomial n a h =>
    --> n : ℕ;  a : ℝ;  h : C a * X ^ n ∈ Submodule.span ℝ (Set.range Lg)
    --> ⊢ C a * X ^ (n + 1) ∈ Submodule.span ℝ (Set.range Lg)
    rw [pow_succ,← mul_assoc]
    --> ⊢ C a * X ^ n * X ∈ Submodule.span ℝ (Set.range Lg)
    generalize C a*X^n=q at h
    --> q : ℝ[X];  h : q ∈ Submodule.span ℝ (Set.range Lg)  ⊢ q * X ∈ Submodule.span ℝ (Set.range Lg)
    induction h using Submodule.span_induction with
    | mem x h =>
      --> x : ℝ[X];  h : x ∈ Set.range Lg  ⊢ x * X ∈ Submodule.span ℝ (Set.range Lg)
      obtain ⟨l,rfl⟩ := h
      --> l : ℕ  ⊢ Lg l * X ∈ Submodule.span ℝ (Set.range Lg)
      rw [show Lg l*X=((l+1)/(2*l+1):ℝ)•Lg (l+1)+(l/(2*l+1):ℝ)•Lg (l-1) from Polynomial.funext fun t => by simp; field_simp; /-> t : ℝ  ⊢ eval t (Lg l) * t * (↑l * 2 + 1) = (↑l + 1) * eval t (Lg (l + 1)) + ↑l * eval t (Lg (l - 1)) -/ linarith [Lt l t]]
      --> ⊢ ((↑l + 1) / (2 * ↑l + 1)) • Lg (l + 1) + (↑l / (2 * ↑l + 1)) • Lg (l - 1) ∈ Submodule.span ℝ (Set.range Lg)
      exact add_mem (Submodule.smul_mem _ _ (m _)) (Submodule.smul_mem _ _ (m _))
    --> ⊢ 0 * X ∈ Submodule.span ℝ (Set.range Lg)
    | zero => simp
    --> x y : ℝ[X];  hx✝ : x ∈ Submodule.span ℝ (Set.range Lg);  hy✝ : y ∈ Submodule.span ℝ (Set.range Lg)
    --> a : x * X ∈ Submodule.span ℝ (Set.range Lg);  b : y * X ∈ Submodule.span ℝ (Set.range Lg)
    --> ⊢ (x + y) * X ∈ Submodule.span ℝ (Set.range Lg)
    | add x y _ _ a b => rw [add_mul]; /-> ⊢ x * X + y * X ∈ Submodule.span ℝ (Set.range Lg) -/ exact add_mem a b
    --> c : ℝ;  x : ℝ[X];  hx✝ : x ∈ Submodule.span ℝ (Set.range Lg)
    --> a : x * X ∈ Submodule.span ℝ (Set.range Lg)  ⊢ c • x * X ∈ Submodule.span ℝ (Set.range Lg)
    | smul c x _ a => rw [smul_mul_assoc]; /-> ⊢ c • (x * X) ∈ Submodule.span ℝ (Set.range Lg) -/ exact Submodule.smul_mem _ _ a
def II (j k:ℕ) (x y:Sp) := ∫ z:Sp,dot x z^j*dot y z^k ∂σ
lemma IIr (j k:ℕ) (x y) : II (j+1) k x y=(j*II (j-1) k x y+k*dot x y*II j (k-1) x y)/(j+k+2) := by
  have := weak (X^(j+1)) x (zo1 (X^k) y)
  --> this : En (zo (X ^ k) ↑y) (zo (X ^ (j + 1)) ↑x) = ∫ (z : ↑Sp), zo (X ^ k) ↑y ↑z * zo (2 * X * derivative (X ^ (j + 1)) - (1 - X ^ 2) * derivative (derivative (X ^ (j + 1)))) ↑x ↑z ∂σ
  rw [← sub_eq_zero,En,← ssub (by fun_prop) (by fun_prop),ic (g:=fun z:Sp => (j+1)*(j*(dot x z^(j-1)*dot y z^k)+k*dot x y*(dot x z^j*dot y z^(k-1))-(j+k+2)*(dot x z^(j+1)*dot y z^k)))] at this
  --> this : ∫ (x_1 : ↑Sp), (↑j + 1) * (↑j * (dot ↑x ↑x_1 ^ (j - 1) * dot ↑y ↑x_1 ^ k) + ↑k * dot ↑x ↑y * (dot ↑x ↑x_1 ^ j * dot ↑y ↑x_1 ^ (k - 1)) - (↑j + ↑k + 2) * (dot ↑x ↑x_1 ^ (j + 1) * dot ↑y ↑x_1 ^ k)) ∂σ = 0
  · slin at this
    --> this : (↑j + 1) * (↑j * ∫ (a : ↑Sp), dot ↑x ↑a ^ (j - 1) * dot ↑y ↑a ^ k ∂σ + ↑k * dot ↑x ↑y * ∫ (a : ↑Sp), dot ↑x ↑a ^ j * dot ↑y ↑a ^ (k - 1) ∂σ - (↑j + ↑k + 2) * ∫ (a : ↑Sp), dot ↑x ↑a ^ (j + 1) * dot ↑y ↑a ^ k ∂σ) = 0
    have := (mul_eq_zero.1 this).resolve_left (by positivity)
    --> this : ↑j * ∫ (a : ↑Sp), dot ↑x ↑a ^ (j - 1) * dot ↑y ↑a ^ k ∂σ + ↑k * dot ↑x ↑y * ∫ (a : ↑Sp), dot ↑x ↑a ^ j * dot ↑y ↑a ^ (k - 1) ∂σ - (↑j + ↑k + 2) * ∫ (a : ↑Sp), dot ↑x ↑a ^ (j + 1) * dot ↑y ↑a ^ k ∂σ = 0
    rw [eq_div_iff (by positivity)]; unfold II; /-> ⊢ (∫ (z : ↑Sp), dot ↑x ↑z ^ (j + 1) * dot ↑y ↑z ^ k ∂σ) * (↑j + ↑k + 2) = ↑j * ∫ (z : ↑Sp), dot ↑x ↑z ^ (j - 1) * dot ↑y ↑z ^ k ∂σ + ↑k * dot ↑x ↑y * ∫ (z : ↑Sp), dot ↑x ↑z ^ j * dot ↑y ↑z ^ (k - 1) ∂σ -/ linarith
  --> this : ∫ (z : ↑Sp), ∑ k_1, Om k_1 (zo (X ^ k) ↑y) ↑z * Om k_1 (zo (X ^ (j + 1)) ↑x) ↑z - … ∂σ = 0
  --> ⊢ ∀ (x_1 : ↑Sp), ∑ k_1, Om k_1 (zo (X ^ k) ↑y) ↑x_1 * Om k_1 (zo (X ^ (j + 1)) ↑x) ↑x_1 - zo (X ^ k) ↑y ↑x_1 * zo (2 * X * derivative (X ^ (j + 1)) - (1 - X ^ 2) * derivative (derivative (X ^ (j + 1)))) ↑x ↑x_1 = (↑j + 1) * (↑j * (dot ↑x ↑x_1 ^ (j - 1) * dot ↑y ↑x_1 ^ k) + ↑k * dot ↑x ↑y * (dot ↑x ↑x_1 ^ j * dot ↑y ↑x_1 ^ (k - 1)) - (↑j + ↑k + 2) * (dot ↑x ↑x_1 ^ (j + 1) * dot ↑y ↑x_1 ^ k))
  intro z
  --> z : ↑Sp
  --> ⊢ ∑ k_1, Om k_1 (zo (X ^ k) ↑y) ↑z * Om k_1 (zo (X ^ (j + 1)) ↑x) ↑z - zo (X ^ k) ↑y ↑z * zo … ↑x ↑z = (↑j + 1) * (↑j * (dot ↑x ↑z ^ (j - 1) * dot ↑y ↑z ^ k) + ↑k * dot ↑x ↑y * (dot ↑x ↑z ^ j * dot ↑y ↑z ^ (k - 1)) - (↑j + ↑k + 2) * (dot ↑x ↑z ^ (j + 1) * dot ↑y ↑z ^ k))
  simp only [Omz,mul_mul_mul_comm _ (dot y (J _ z)),← mul_sum,JJ,dsp,dot_comm y x]
  --> ⊢ zo (derivative (X ^ k)) ↑y ↑z * zo (derivative (X ^ (j + 1))) ↑x ↑z * (dot ↑x ↑y * 1 - dot ↑y ↑z * dot ↑x ↑z) - … = …
  simp only [derivative_X_pow,derivative_C_mul]
  --> ⊢ zo (C ↑k * X ^ (k - 1)) ↑y ↑z * zo (C ↑(j + 1) * X ^ (j + 1 - 1)) ↑x ↑z * … - zo (X ^ k) ↑y ↑z * zo (2 * X * (C ↑(j + 1) * X ^ (j + 1 - 1)) - (1 - X ^ 2) * (C ↑(j + 1) * (C ↑(j + 1 - 1) * X ^ (j + 1 - 1 - 1)))) ↑x ↑z = …
  cases j <;> cases k <;> simp [zo] <;> ring
lemma IIp (j k) : ∃ p,∀ x y,II j k x y=zo p x y := by
  induction' h:j+k using Nat.strong_induction_on with n ih generalizing j k
  --> n : ℕ;  ih : ∀ m < n, ∀ (j k : ℕ), j + k = m → ∃ p, ∀ (x y : ↑Sp), II j k x y = zo p ↑x ↑y
  --> h : j + k = n
  have a (j k) (h:j+1+k=n) : ∃ p,∀ x y,II (j+1) k x y=zo p x y := by
    obtain ⟨p,hp⟩ := ih _ (by omega) (j-1) k rfl
    --> p : ℝ[X];  hp : ∀ (x y : ↑Sp), II (j - 1) k x y = zo p ↑x ↑y
    obtain ⟨q,hq⟩ := ih _ (by omega) j (k-1) rfl
    --> q : ℝ[X];  hq : ∀ (x y : ↑Sp), II j (k - 1) x y = zo q ↑x ↑y
    exact ⟨((j:ℝ[X])*p+(k:ℝ[X])*X*q)*C (j+k+2:ℝ)⁻¹,fun x y => by simp [IIr,hp,hq,zo,div_eq_mul_inv]⟩
  rcases j with _|j
  --> h : 0 + k = n  ⊢ ∃ p, ∀ (x y : ↑Sp), II 0 k x y = zo p ↑x ↑y
  · rcases k with _|k
    --> h : 0 + 0 = n  ⊢ ∃ p, ∀ (x y : ↑Sp), II 0 0 x y = zo p ↑x ↑y
    · exact ⟨1,by simp [II,zo]⟩
    --> h : 0 + (k + 1) = n  ⊢ ∃ p, ∀ (x y : ↑Sp), II 0 (k + 1) x y = zo p ↑x ↑y
    obtain ⟨p,hp⟩ := a k 0 (by omega)
    --> p : ℝ[X];  hp : ∀ (x y : ↑Sp), II (k + 1) 0 x y = zo p ↑x ↑y
    exact ⟨p,fun x y => by rw [zo_comm,← hp]; /-> x y : ↑Sp  ⊢ II 0 (k + 1) x y = II (k + 1) 0 y x -/ simp [II]⟩
  --> h : j + 1 + k = n  ⊢ ∃ p, ∀ (x y : ↑Sp), II (j + 1) k x y = zo p ↑x ↑y
  exact a j k h
lemma convp (p q) : ∃ r,∀ x y:Sp,∫ z:Sp,zo p x z*zo q y z ∂σ=zo r x y := by
  choose r h using IIp
  --> r : ℕ → ℕ → ℝ[X];  h : ∀ (j k : ℕ) (x y : ↑Sp), II j k x y = zo (r j k) ↑x ↑y
  refine ⟨∑ j∈range (p.natDegree+1),∑ k∈range (q.natDegree+1),C (p.coeff j*q.coeff k)*r j k,fun x y => ?_⟩
  --> x y : ↑Sp
  --> ⊢ … = zo (∑ j ∈ range (p.natDegree + 1), ∑ k ∈ range (q.natDegree + 1), C (p.coeff j * q.coeff k) * r j k) ↑x ↑y
  simp only [zo] at *
  --> h : ∀ (j k : ℕ) (x y : ↑Sp), II j k x y = eval (dot ↑x ↑y) (r j k)
  --> ⊢ ∫ (z : ↑Sp), eval (dot ↑x ↑z) p * eval (dot ↑y ↑z) q ∂σ = eval (dot ↑x ↑y) …
  simp only [eval_finset_sum,eval_mul,eval_C,← h,II,p.eval_eq_sum_range,q.eval_eq_sum_range,sum_mul_sum]
  --> ⊢ ∫ (z : ↑Sp), ∑ i ∈ range (p.natDegree + 1), ∑ j ∈ range (q.natDegree + 1), p.coeff i * dot ↑x ↑z ^ i * (q.coeff j * dot ↑y ↑z ^ j) ∂σ = ∑ x_1 ∈ range (p.natDegree + 1), ∑ x_2 ∈ range (q.natDegree + 1), p.coeff x_1 * q.coeff x_2 * ∫ (z : ↑Sp), dot ↑x ↑z ^ x_1 * dot ↑y ↑z ^ x_2 ∂σ
  slin
  --> ⊢ ∑ x_1 ∈ range (p.natDegree + 1), ∑ i ∈ range (q.natDegree + 1), ∫ (z : ↑Sp), p.coeff x_1 * dot ↑x ↑z ^ x_1 * (q.coeff i * dot ↑y ↑z ^ i) ∂σ = …
  refine sc fun _ _ => sc fun _ _ => ?_
  --> x✝³ : ℕ;  x✝² : x✝³ ∈ range (p.natDegree + 1);  x✝¹ : ℕ;  x✝ : x✝¹ ∈ range (q.natDegree + 1)
  --> ⊢ ∫ (z : ↑Sp), p.coeff x✝³ * dot ↑x ↑z ^ x✝³ * (q.coeff x✝¹ * dot ↑y ↑z ^ x✝¹) ∂σ = p.coeff x✝³ * q.coeff x✝¹ * ∫ (z : ↑Sp), dot ↑x ↑z ^ x✝³ * dot ↑y ↑z ^ x✝¹ ∂σ
  rw [← integral_const_mul]; /-> ⊢ … = ∫ (a : ↑Sp), p.coeff x✝³ * q.coeff x✝¹ * (dot ↑x ↑a ^ x✝³ * dot ↑y ↑a ^ x✝¹) ∂σ -/ exact ic fun _ => by ring
def pole : Sp := ⟨ee 0,by simp [ee]⟩
lemma Lrep (l:ℕ) (x y:Sp) : (2*l+1)*∫ z:Sp,zo (Lg l) x z*zo (Lg l) y z ∂σ=zo (Lg l) x y := by
  obtain ⟨r,h⟩ := convp (Lg l) (Lg l)
  --> r : ℝ[X];  h : ∀ (x y : ↑Sp), ∫ (z : ↑Sp), zo (Lg l) ↑x ↑z * zo (Lg l) ↑y ↑z ∂σ = zo r ↑x ↑y
  obtain ⟨c,hc⟩ := Finsupp.mem_span_range_iff_exists_finsupp.1 (Lsp r)
  --> c : ℕ →₀ ℝ;  hc : (c.sum fun i a => a • Lg i) = r
  have e (x y) : zo r x y=∑ m∈c.support,c m*zo (Lg m) x y := by simp [← hc,zo,Finsupp.sum,eval_finset_sum]
  have z (m) (hm:m≠l) : c m=0 := by
    have : ∫ y:Sp,zo r x y*zo (Lg m) x y ∂σ=0 := by
      simp only [← h,← integral_mul_const]
      --> ⊢ ∫ (y : ↑Sp), ∫ (a : ↑Sp), zo (Lg l) ↑x ↑a * zo (Lg l) ↑y ↑a * zo (Lg m) ↑x ↑y ∂σ ∂σ = 0
      rw [sswap (by fun_prop)]
      --> ⊢ ∫ (y : ↑Sp), ∫ (x_1 : ↑Sp), zo (Lg l) ↑x ↑y * zo (Lg l) ↑x_1 ↑y * zo (Lg m) ↑x ↑x_1 ∂σ ∂σ = 0
      refine (ic fun z => ?_).trans (integral_zero _ _)
      --> z : ↑Sp  ⊢ ∫ (x_1 : ↑Sp), zo (Lg l) ↑x ↑z * zo (Lg l) ↑x_1 ↑z * zo (Lg m) ↑x ↑x_1 ∂σ = 0
      simp only [mul_assoc,zo_comm (Lg l) _ z,integral_const_mul,Lo hm.symm,mul_zero]
    simp only [e,sum_mul,mul_assoc] at this; slin at this
    --> this : ∑ x_1 ∈ c.support, c x_1 * ∫ (a : ↑Sp), zo (Lg x_1) ↑x ↑a * zo (Lg m) ↑x ↑a ∂σ = 0
    rw [sum_eq_single m (fun b _ h => by simp [Lo h]) (by simp +contextual)] at this
    --> this : c m * ∫ (a : ↑Sp), zo (Lg m) ↑x ↑a * zo (Lg m) ↑x ↑a ∂σ = 0
    linear_combination (2*m+1)*this-c m*Ln m x
  have e' (x y) : zo r x y=c l*zo (Lg l) x y := by rw [e,sum_eq_single l (fun b _ h => by simp [z b h]) (by simp +contextual)]
  have := Ln l x
  --> this : (2 * ↑l + 1) * ∫ (z : ↑Sp), zo (Lg l) ↑x ↑z * zo (Lg l) ↑x ↑z ∂σ = 1
  rw [h,e',zo,dsp,L1] at this
  --> this : (2 * ↑l + 1) * (c l * 1) = 1
  rw [h,e']; /-> ⊢ (2 * ↑l + 1) * (c l * zo (Lg l) ↑x ↑y) = zo (Lg l) ↑x ↑y -/ linear_combination zo (Lg l) x y*this
end
lemma szero {f : Sp → ℝ} (h : Continuous f) (e : ∫ z,f z*f z ∂σ=0) (z) : f z=0 :=
  mul_self_eq_zero.1 (congrFun (((h.mul h).ae_eq_iff_eq σ continuous_zero).1 ((integral_eq_zero_iff_of_nonneg (fun z => mul_self_nonneg _) (ci (h.mul h))).1 e)) z)
def Eig (l:ℕ) (g : Space → ℝ) := ContDiff ℝ 1 g ∧ ∀ f,ContDiff ℝ 1 f → En f g=l*(l+1)*∫ z:Sp,f z*g z ∂σ
lemma Eig.mul {l g} (h : Eig l g) (c:ℝ) : Eig l fun x => c*g x := by
  refine ⟨contDiff_const.mul h.1,fun f hf => ?_⟩
  --> f : Space → ℝ;  hf : ContDiff ℝ 1 f
  --> ⊢ (En f fun x => c * g x) = ↑l * (↑l + 1) * ∫ (z : ↑Sp), f ↑z * (fun x => c * g x) ↑z ∂σ
  have this (k z) : Om k (fun x => c*g x) z=c*Om k g z := by simp [Om,fderiv_const_mul (C1.d h.1 z)]
  simp only [En,this,mul_left_comm _ c,← mul_sum,integral_const_mul,← h.2 f hf]
lemma En_sub {f g u} (a : ContDiff ℝ 1 f) (b : ContDiff ℝ 1 g) (c : ContDiff ℝ 1 u) : En f (fun x => g x-u x)=En f g-En f u := by
  have this (k z) : Om k (fun x => g x-u x) z=Om k g z-Om k u z := by simp [Om,fderiv_fun_sub (C1.d b z) (C1.d c z)]
  simp only [En,this,mul_sub,sum_sub_distrib]; /-> ⊢ ∫ (z : ↑Sp), ∑ x, Om x f ↑z * Om x g ↑z - ∑ x, Om x f ↑z * Om x u ↑z ∂σ = ∫ (z : ↑Sp), ∑ k, Om k f ↑z * Om k g ↑z ∂σ - ∫ (z : ↑Sp), ∑ k, Om k f ↑z * Om k u ↑z ∂σ -/ slin
lemma Eig.sub {l g u} (h : Eig l g) (k : Eig l u) : Eig l fun x => g x-u x := by
  refine ⟨h.1.sub k.1,fun f hf => ?_⟩
  --> f : Space → ℝ;  hf : ContDiff ℝ 1 f
  --> ⊢ (En f fun x => g x - u x) = ↑l * (↑l + 1) * ∫ (z : ↑Sp), f ↑z * (fun x => g x - u x) ↑z ∂σ
  have := h.1.continuous; have := k.1.continuous; have := hf.continuous
  --> this✝¹ : Continuous g;  this✝ : Continuous u;  this : Continuous f
  simp only [En_sub hf h.1 k.1,h.2 f hf,k.2 f hf,mul_sub]; slin; /-> ⊢ ↑l * (↑l + 1) * ∫ (z : ↑Sp), f ↑z * g ↑z ∂σ - ↑l * (↑l + 1) * ∫ (z : ↑Sp), f ↑z * u ↑z ∂σ = ↑l * (↑l + 1) * (∫ (z : ↑Sp), f ↑z * g ↑z ∂σ - ∫ (z : ↑Sp), f ↑z * u ↑z ∂σ) -/ ring
lemma peel (l n:ℕ) (K : Sp → Space → ℝ) (he : ∀ x,Eig l (K x)) (hc : Continuous fun x => K x x)
    (hr : ∀ x y,∫ z:Sp,K x z*K y z ∂σ=K x y) (ht : ∫ z,K z z ∂σ=n) :
    ∃ Y : ℕ → Space → ℝ,(∀ m,Eig l (Y m)) ∧ (∀ x y:Sp,K x y=∑ m∈range n,Y m x*Y m y) ∧ ∀ m<n,∫ z:Sp,Y m z*Y m z ∂σ=1 := by
  induction n generalizing K with
  | zero =>
    --> ht : ∫ (z : ↑Sp), K z ↑z ∂σ = ↑0
    --> ⊢ ∃ Y, (∀ (m : ℕ), Eig l (Y m)) ∧ (∀ (x y : ↑Sp), K x ↑y = ∑ m ∈ range 0, Y m ↑x * Y m ↑y) ∧ ∀ m < 0, ∫ (z : ↑Sp), Y m ↑z * Y m ↑z ∂σ = 1
    refine ⟨fun _ => K pole,fun _ => he _,fun x y => ?_,by simp⟩
    --> x y : ↑Sp  ⊢ K x ↑y = ∑ m ∈ range 0, (fun x => K pole) m ↑x * (fun x => K pole) m ↑y
    have := (hc.ae_eq_iff_eq σ continuous_zero).1 ((integral_eq_zero_iff_of_nonneg (fun x => by simp only [Pi.zero_apply]; rw [← hr]; exact integral_nonneg fun z => mul_self_nonneg _) (ci hc)).1 (by simpa using ht))
    --> this : (fun x => K x ↑x) = 0
    exact szero ((he x).1.continuous.comp continuous_subtype_val) ((hr x x).trans (congrFun this x)) y
  | succ n ih =>
    --> ih : ∀ (K : ↑Sp → Space → ℝ), (∀ (x : ↑Sp), Eig l (K x)) → (Continuous fun x => K x ↑x) → (∀ (x y : ↑Sp), ∫ (z : ↑Sp), K x ↑z * K y ↑z ∂σ = K x ↑y) → ∫ (z : ↑Sp), K z ↑z ∂σ = ↑n → ∃ Y, (∀ (m : ℕ), Eig l (Y m)) ∧ (∀ (x y : ↑Sp), K x ↑y = ∑ m ∈ range n, Y m ↑x * Y m ↑y) ∧ ∀ m < n, ∫ (z : ↑Sp), Y m ↑z * Y m ↑z ∂σ = 1
    --> ht : ∫ (z : ↑Sp), K z ↑z ∂σ = ↑(n + 1)
    --> ⊢ ∃ Y, (∀ (m : ℕ), Eig l (Y m)) ∧ (∀ (x y : ↑Sp), K x ↑y = ∑ m ∈ range (n + 1), Y m ↑x * Y m ↑y) ∧ ∀ m < n + 1, ∫ (z : ↑Sp), Y m ↑z * Y m ↑z ∂σ = 1
    obtain ⟨p,hp⟩ : ∃ p,0<K p p := by
      by_contra! h
      --> h : ∀ (p : ↑Sp), K p ↑p ≤ 0  ⊢ False
      have := integral_nonpos (μ:=σ) h
      --> this : ∫ (x : ↑Sp), K x ↑x ∂σ ≤ 0
      rw [ht] at this; /-> this : ↑(n + 1) ≤ 0 -/ norm_cast at this
    have hK (x) := (he x).1.continuous
    --> hK : ∀ (x : ↑Sp), Continuous (K x)
    obtain ⟨u,hu,h1,h2⟩ : ∃ u,Eig l u ∧ ∫ z:Sp,u z*u z ∂σ=1 ∧ ∀ x,∫ z:Sp,u z*K x z ∂σ=u x := by
      refine ⟨_,(he p).mul (√(K p p))⁻¹,?_,fun x => by simp only [mul_assoc,integral_const_mul,hr]⟩
      --> ⊢ ∫ (z : ↑Sp), (√(K p ↑p))⁻¹ * K p ↑z * ((√(K p ↑p))⁻¹ * K p ↑z) ∂σ = 1
      simp only [mul_mul_mul_comm _ (K p _),integral_const_mul,hr,← mul_inv,Real.mul_self_sqrt hp.le]; /-> ⊢ (K p ↑p)⁻¹ * K p ↑p = 1 -/ field_simp
    have := hu.1.continuous
    --> this : Continuous u
    obtain ⟨Y,a,b,c⟩ := ih (fun x z => K x z-u x*u z) (fun x => (he x).sub (hu.mul _)) (hc.sub (by fun_prop)) (fun x y => by
      --> x y : ↑Sp  ⊢ ∫ (z : ↑Sp), (K x ↑z - u ↑x * u ↑z) * (K y ↑z - u ↑y * u ↑z) ∂σ = K x ↑y - u ↑x * u ↑y
      rw [ic (g:=fun z:Sp => K x z*K y z-u x*(u z*K y z)-u y*(u z*K x z)+u x*u y*(u z*u z)) fun z => by ring]
      --> ⊢ ∫ (x_1 : ↑Sp), K x ↑x_1 * K y ↑x_1 - u ↑x * (u ↑x_1 * K y ↑x_1) - u ↑y * (u ↑x_1 * K x ↑x_1) + u ↑x * u ↑y * (u ↑x_1 * u ↑x_1) ∂σ = K x ↑y - u ↑x * u ↑y
      slin; rw [hr,h1,h2,h2]; ring) (by rw [ssub hc (by fun_prop),ht,h1]; /-> ⊢ ↑(n + 1) - 1 = ↑n -/ simp)
    --> Y : ℕ → Space → ℝ;  a : ∀ (m : ℕ), Eig l (Y m)
    --> b : ∀ (x y : ↑Sp), K x ↑y - u ↑x * u ↑y = ∑ m ∈ range n, Y m ↑x * Y m ↑y
    --> c : ∀ m < n, ∫ (z : ↑Sp), Y m ↑z * Y m ↑z ∂σ = 1
    refine ⟨fun m => m.casesOn u Y,fun m => m.casesOn hu a,fun x y => by simp [sum_range_succ',← b],?_⟩
    --> ⊢ ∀ m < n + 1, ∫ (z : ↑Sp), (fun m => Nat.casesOn (motive := fun x => Space → ℝ) m u Y) m ↑z * (fun m => Nat.casesOn (motive := fun x => Space → ℝ) m u Y) m ↑z ∂σ = 1
    rintro (_|m) h
    --> h : 0 < n + 1  ⊢ ∫ (z : ↑Sp), … 0 ↑z * … 0 ↑z ∂σ = 1
    exacts [h1,c m (by omega)]
lemma Zk_def (l x y) : Zk l x y=(2*l+1)*zo (Lg l) x y := rfl
lemma Zrep (l) (x y:Sp) : ∫ z:Sp,Zk l x z*Zk l y z ∂σ=Zk l x y := by
  unfold Zk; rw [← Lrep l x y,← mul_assoc,← integral_const_mul]; /-> ⊢ ∫ (z : ↑Sp), (2 * ↑l + 1) * zo (Lg l) ↑x ↑z * ((2 * ↑l + 1) * zo (Lg l) ↑y ↑z) ∂σ = ∫ (a : ↑Sp), (2 * ↑l + 1) * (2 * ↑l + 1) * (zo (Lg l) ↑x ↑a * zo (Lg l) ↑y ↑a) ∂σ -/ exact ic fun z => by ring
lemma Zd (l) (x:Sp) : Zk l x x=2*l+1 := by simp [Zk,zo,L1]
def exY (l) := peel l (2*l+1) (fun x => Zk l x) (fun x => Eig.mul ⟨zo1 _ _,fun f h => weakL l x h⟩ _) (by simp only [Zd]; fun_prop) (Zrep l) (by simp [Zd])
def Y (l m:ℕ) : Space → ℝ := (exY l).choose m
lemma Ye (l m) : Eig l (Y l m) := (exY l).choose_spec.1 m
@[fun_prop] lemma Y1 (l m) : ContDiff ℝ 1 (Y l m) := (Ye l m).1
@[fun_prop] lemma Yc (l m) : Continuous (Y l m) := (Y1 l m).continuous
abbrev ms (l:ℕ) := range (2*l+1)
lemma Yadd (l) (x y:Sp) : ∑ m∈ms l,Y l m x*Y l m y=Zk l x y := ((exY l).choose_spec.2.1 x y).symm
lemma Yo {l m k n} (hm : m∈ms l) (hn : n∈ms k) : ∫ z:Sp,Y l m z*Y k n z ∂σ=if l=k ∧ m=n then 1 else 0 := by
  by_cases h:l=k
  swap
  --> h : ¬l = k
  · have a := (Ye k n).2 _ (Y1 l m)
    --> a : En (Y l m) (Y k n) = ↑k * (↑k + 1) * ∫ (z : ↑Sp), Y l m ↑z * Y k n ↑z ∂σ
    rw [En_comm,(Ye l m).2 _ (Y1 _ _),ic fun z:Sp => mul_comm (Y k n z) _] at a
    --> a : ↑l * (↑l + 1) * ∫ (x : ↑Sp), Y l m ↑x * Y k n ↑x ∂σ = ↑k * (↑k + 1) * ∫ (z : ↑Sp), Y l m ↑z * Y k n ↑z ∂σ
    rw [if_neg (by tauto)]
    --> ⊢ ∫ (z : ↑Sp), Y l m ↑z * Y k n ↑z ∂σ = 0
    refine (mul_eq_mul_right_iff.1 a).resolve_left fun e => h ?_
    --> e : ↑l * (↑l + 1) = ↑k * (↑k + 1)  ⊢ l = k
    norm_cast at e; /-> e : l * (l + 1) = k * (k + 1) -/ nlinarith
  --> h : l = k
  subst h
  --> hn : n ∈ ms l  ⊢ ∫ (z : ↑Sp), Y l m ↑z * Y l n ↑z ∂σ = if l = l ∧ m = n then 1 else 0
  let G m n := ∫ z:Sp,Y l m z*Y l n z ∂σ
  have d (m) (h:m∈ms l) : G m m=1 := (exY l).choose_spec.2.2 m (mem_range.1 h)
  by_cases h:m=n
  --> h : m = n
  · subst h; /-> hn : m ∈ ms l  ⊢ ∫ (z : ↑Sp), Y l m ↑z * Y l m ↑z ∂σ = if l = l ∧ m = m then 1 else 0 -/ simpa using d m hm
  --> h : ¬m = n
  have : ∑ m∈ms l,∑ n∈ms l,G m n*G m n=∫ x:Sp,∫ z:Sp,Zk l x z*Zk l x z ∂σ ∂σ := by
    simp only [← Yadd,sum_mul_sum]
    --> ⊢ … = ∫ (x : ↑Sp), ∫ (z : ↑Sp), ∑ i ∈ ms l, ∑ j ∈ ms l, Y l i ↑x * Y l i ↑z * (Y l j ↑x * Y l j ↑z) ∂σ ∂σ
    rw [ic (μ:=σ) fun x => ic (μ:=σ) fun z => sc fun m _ => sc fun n _ => mul_mul_mul_comm (Y l m x) (Y l m z) (Y l n x) (Y l n z)]
    --> ⊢ … = ∫ (x : ↑Sp), ∫ (x_1 : ↑Sp), ∑ x_2 ∈ ms l, ∑ x_3 ∈ ms l, Y l x_2 ↑x * Y l x_3 ↑x * (Y l x_2 ↑x_1 * Y l x_3 ↑x_1) ∂σ ∂σ
    slin; /-> ⊢ … = ∑ x ∈ ms l, ∑ x_1 ∈ ms l, (∫ (a : ↑Sp), Y l x ↑a * Y l x_1 ↑a ∂σ) * ∫ (a : ↑Sp), Y l x ↑a * Y l x_1 ↑a ∂σ -/ rfl
  simp only [Zrep,Zd] at this
  --> this : ∑ m ∈ ms l, ∑ n ∈ ms l, G m n * G m n = ∫ (x : ↑Sp), 2 * ↑l + 1 ∂σ
  rw [sc fun m hm => by rw [← add_sum_erase _ _ hm,d m hm],sum_add_distrib] at this
  --> this : ∑ x ∈ ms l, 1 * 1 + ∑ x ∈ ms l, ∑ x_1 ∈ (ms l).erase x, G x x_1 * G x x_1 = ∫ (x : ↑Sp), 2 * ↑l + 1 ∂σ
  have e : ∑ m∈ms l,∑ n∈(ms l).erase m,G m n*G m n=0 := by simpa using this
  rw [if_neg (by tauto)]
  --> ⊢ ∫ (z : ↑Sp), Y l m ↑z * Y l n ↑z ∂σ = 0
  exact (sum_mul_self_eq_zero_iff _ _).1 ((sum_eq_zero_iff_of_nonneg fun _ _ => sum_nonneg fun _ _ => mul_self_nonneg _).1 e m hm) n (mem_erase.2 ⟨Ne.symm h,hn⟩)
attribute [irreducible] Y
end
end
section
open MeasureTheory Finset
noncomputable section
abbrev Ix := (_:ℕ)×ℕ
def ix (n:ℕ) : Finset Ix := (range n).sigma ms
lemma mix {a:Ix} {n} : a∈ix n ↔ a.1<n ∧ a.2∈ms a.1 := by simp [ix]
lemma ixs {n k} (h:n≤k) : ix n⊆ix k := fun a => by simp only [mix]; /-> ⊢ a.fst < n ∧ a.snd ∈ ms a.fst → a.fst < k ∧ a.snd ∈ ms a.fst -/ exact fun t => ⟨by omega,t.2⟩
lemma six {n} (f : Ix → ℝ) : ∑ a∈ix n,f a=∑ l∈range n,∑ m∈ms l,f ⟨l,m⟩ := sum_sigma _ _ _
lemma Yo' {a b n k} (h:a∈ix n) (g:b∈ix k) : ∫ z:Sp,Y a.1 a.2 z*Y b.1 b.2 z ∂σ=if a=b then 1 else 0 := by
  rw [Yo (mix.1 h).2 (mix.1 g).2]; /-> ⊢ (if a.fst = b.fst ∧ a.snd = b.snd then 1 else 0) = if a = b then 1 else 0 -/ simp [Sigma.ext_iff]
lemma Ysum {n b} (h:b∈ix n) (c : Ix → ℝ) : ∑ a∈ix n,c a*∫ z:Sp,Y a.1 a.2 z*Y b.1 b.2 z ∂σ=c b := by
  rw [sc fun a ha => by rw [Yo' ha h]]; /-> ⊢ (∑ x ∈ ix n, c x * if x = b then 1 else 0) = c b -/ simp [h]
lemma resid {H} [NormedAddCommGroup H] [InnerProductSpace ℝ H] [CompleteSpace H] {f : Sp → H} (h : Continuous f) (n) (c : Ix → H) :
   ∫ z,‖f z-∑ a∈ix n,Y a.1 a.2 z•c a‖^2 ∂σ=∫ z,‖f z‖^2 ∂σ+∑ a∈ix n,(‖c a-∫ z:Sp,Y a.1 a.2 z•f z ∂σ‖^2-‖∫ z:Sp,Y a.1 a.2 z•f z ∂σ‖^2) := by
  have a (a:Ix) : ∫ z:Sp,inner ℝ (f z) (Y a.1 a.2 z•c a) ∂σ=inner ℝ (c a) (∫ z:Sp,Y a.1 a.2 z•f z ∂σ) := by
    rw [← integral_inner (Continuous.integrable_of_hasCompactSupport (by fun_prop) (.of_compactSpace _))]
    --> ⊢ … = ∫ (x : ↑Sp), inner ℝ (c a) (Y a.fst a.snd ↑x • f x) ∂σ
    simp only [inner_smul_right,real_inner_comm]
  have b : ∫ z:Sp,‖∑ a∈ix n,Y a.1 a.2 z•c a‖^2 ∂σ=∑ a∈ix n,‖c a‖^2 := by
    simp only [← real_inner_self_eq_norm_sq,sum_inner,inner_sum]; simp only [inner_smul_right,real_inner_smul_left]
    --> ⊢ ∫ (z : ↑Sp), ∑ x ∈ ix n, ∑ x_1 ∈ ix n, Y x.fst x.snd ↑z * (Y x_1.fst x_1.snd ↑z * inner ℝ (c x_1) (c x)) ∂σ = ∑ x ∈ ix n, inner ℝ (c x) (c x)
    slin; refine sc fun b hb => ?_
    --> b : Ix;  hb : b ∈ ix n
    --> ⊢ ∑ i ∈ ix n, ∫ (z : ↑Sp), Y b.fst b.snd ↑z * (Y i.fst i.snd ↑z * inner ℝ (c i) (c b)) ∂σ = inner ℝ (c b) (c b)
    rw [← Ysum hb fun a => inner ℝ (c a) (c b)]
    --> ⊢ … = ∑ a ∈ ix n, inner ℝ (c a) (c b) * ∫ (z : ↑Sp), Y a.fst a.snd ↑z * Y b.fst b.snd ↑z ∂σ
    refine sc fun _ _ => ?_; rw [← integral_const_mul]; /-> x✝ : x✝¹ ∈ ix n  ⊢ ∫ (z : ↑Sp), Y b.fst b.snd ↑z * (Y x✝¹.fst x✝¹.snd ↑z * inner ℝ (c x✝¹) (c b)) ∂σ = ∫ (a : ↑Sp), inner ℝ (c x✝¹) (c b) * (Y x✝¹.fst x✝¹.snd ↑a * Y b.fst b.snd ↑a) ∂σ -/ exact ic fun _ => by ring
  simp only [norm_sub_sq_real,inner_sum]; slin
  --> ⊢ ∫ (z : ↑Sp), ‖f z‖ ^ 2 ∂σ - 2 * ∑ i ∈ ix n, ∫ (z : ↑Sp), inner ℝ (f z) (Y i.fst i.snd ↑z • c i) ∂σ + ∫ (z : ↑Sp), ‖∑ a ∈ ix n, Y a.fst a.snd ↑z • c a‖ ^ 2 ∂σ = ∫ (z : ↑Sp), ‖f z‖ ^ 2 ∂σ + ∑ x ∈ ix n, (‖c x‖ ^ 2 - 2 * inner ℝ (c x) (∫ (z : ↑Sp), Y x.fst x.snd ↑z • f z ∂σ) + ‖∫ (z : ↑Sp), Y x.fst x.snd ↑z • f z ∂σ‖ ^ 2 - ‖∫ (z : ↑Sp), Y x.fst x.snd ↑z • f z ∂σ‖ ^ 2)
  simp only [a,b,add_sub_cancel_right,sum_sub_distrib,← mul_sum]; /-> ⊢ ∫ (z : ↑Sp), ‖f z‖ ^ 2 ∂σ - 2 * ∑ x ∈ ix n, … + ∑ a ∈ ix n, ‖c a‖ ^ 2 = ∫ (z : ↑Sp), ‖f z‖ ^ 2 ∂σ + (∑ x ∈ ix n, ‖c x‖ ^ 2 - 2 * ∑ x ∈ ix n, inner ℝ (c x) (∫ (z : ↑Sp), Y x.fst x.snd ↑z • f z ∂σ)) -/ ring
lemma besselH {H} [NormedAddCommGroup H] [InnerProductSpace ℝ H] [CompleteSpace H] {f : Sp → H} (h : Continuous f) (n) :
    ∑ a∈ix n,‖∫ z:Sp,Y a.1 a.2 z•f z ∂σ‖^2≤∫ z,‖f z‖^2 ∂σ := by
  simpa using (integral_nonneg fun z => sq_nonneg _).trans_eq (resid h n fun a => ∫ z:Sp,Y a.1 a.2 z•f z ∂σ)
def co (a:Ix) (f : Sp → ℝ) := ∫ z:Sp,Y a.1 a.2 z*f z ∂σ
lemma bessel {f} (h : Continuous f) (n) : ∑ a∈ix n,co a f^2≤∫ z,f z^2 ∂σ := by simpa [co] using besselH h n
lemma residR {f} (h : Continuous f) (n) (c : Ix → ℝ) : ∫ z,(f z-∑ a∈ix n,Y a.1 a.2 z*c a)^2 ∂σ=∫ z,f z^2 ∂σ+∑ a∈ix n,((c a-co a f)^2-co a f^2) := by simpa [co] using resid h n c
lemma Zq {f : Sp → ℝ} (h : Continuous f) (l) : ∫ x,∫ y,f x*f y*Zk l x y ∂σ ∂σ=∑ m∈ms l,co ⟨l,m⟩ f^2 := by
  have e (x y:Sp) : f x*f y*Zk l x y=∑ m∈ms l,(Y l m x*f x)*(Y l m y*f y) := by rw [← Yadd,mul_sum]; /-> ⊢ ∑ i ∈ ms l, f x * f y * (Y l i ↑x * Y l i ↑y) = ∑ m ∈ ms l, Y l m ↑x * f x * (Y l m ↑y * f y) -/ srng
  simp only [e]; slin; /-> ⊢ ∑ x ∈ ms l, (∫ (a : ↑Sp), Y l x ↑a * f a ∂σ) * ∫ (a : ↑Sp), Y l x ↑a * f a ∂σ = ∑ m ∈ ms l, co ⟨l, m⟩ f ^ 2 -/ simp only [co,sq]
lemma Zt (l:ℕ) (x y) : dot x y*Zk l x y=(l+1)/(2*(l+1:ℕ)+1)*Zk (l+1) x y+l/(2*(l-1:ℕ)+1)*Zk (l-1) x y := by
  unfold Zk; field_simp; /-> ⊢ dot x y * (2 * ↑l + 1) * zo (Lg l) x y = (↑l + 1) * zo (Lg (l + 1)) x y + ↑l * zo (Lg (l - 1)) x y -/ linarith [Lz l x y]
def YC (a:Ix) : C(Sp,ℝ) := ⟨fun z => Y a.1 a.2 z,by fun_prop⟩
def XC (k:Fin 3) : C(Sp,ℝ) := ⟨fun z => z.1 k,by fun_prop⟩
def YS := Submodule.span ℝ (YC '' {a | a.2∈ms a.1})
lemma YSm {a n} (h:a∈ix n) : YC a∈YS := Submodule.subset_span ⟨a,(mix.1 h).2,rfl⟩
@[fun_prop] lemma Zc (l) {X} [TopologicalSpace X] {f g : X → Space} (h : Continuous f) (k : Continuous g) : Continuous fun x => Zk l (f x) (g x) := by unfold Zk; /-> ⊢ Continuous fun x => (2 * ↑l + 1) * zo (Lg l) (f x) (g x) -/ fun_prop
lemma XY (k l m) (h:m∈ms l) : XC k*YC ⟨l,m⟩∈YS := by
  set f := XC k*YC ⟨l,m⟩ with hf
  --> ⊢ f ∈ YS
  obtain ⟨g,hg⟩ : ∃ g,g=f-∑ a∈ix (l+2),co a f•YC a := ⟨_,rfl⟩
  have e (z) : g z=f z-∑ a∈ix (l+2),co a f*Y a.1 a.2 z := by simp [hg,YC]
  have o (b) (h:b∈ix (l+2)) : co b g=0 := by
    rw [co,ic fun z:Sp => mul_comm _ (g z)]; simp only [e,sub_mul,sum_mul,mul_assoc]; slin
    --> ⊢ ∫ (z : ↑Sp), f z * Y b.fst b.snd ↑z ∂σ - ∑ x ∈ ix (l + 2), co x ⇑f * ∫ (a : ↑Sp), Y x.fst x.snd ↑a * Y b.fst b.snd ↑a ∂σ = 0
    rw [Ysum h]; /-> ⊢ ∫ (z : ↑Sp), f z * Y b.fst b.snd ↑z ∂σ - co b ⇑f = 0 -/ simp [co,mul_comm]
  have z (j) (h:j<l+2) (x:Sp) : ∫ y,g y*Zk j x y ∂σ=0 := by
    simp only [mul_comm (g _) (Zk _ _ _)]
    --> ⊢ ∫ (y : ↑Sp), Zk j ↑x ↑y * g y ∂σ = 0
    simp only [← Yadd,sum_mul,mul_assoc]; slin
    --> ⊢ ∑ x_1 ∈ ms j, Y j x_1 ↑x * ∫ (a : ↑Sp), Y j x_1 ↑a * g a ∂σ = 0
    exact sum_eq_zero fun m hm => mul_eq_zero_of_right _ (o ⟨j,m⟩ (mix.2 ⟨h,hm⟩))
  let q k m (x:Sp) := x.1 k*Y l m x*g x
  have s (x:Sp) : ∫ y,∑ k,∑ m∈ms l,q k m x*q k m y ∂σ=0 := by
    rw [ic (g:=fun y:Sp => g x*(g y*(dot x y*Zk l x y))) fun y => by simp only [← Yadd,Fin.sum_univ_three,dot,q,mul_sum,← sum_add_distrib]; srng,integral_const_mul]
    --> ⊢ g x * ∫ (a : ↑Sp), g a * (dot ↑x ↑a * Zk l ↑x ↑a) ∂σ = 0
    simp only [Zt,mul_add (g _),mul_left_comm (g _) (_/_)]; slin
    --> ⊢ g x * ((↑l + 1) / (2 * ↑(l + 1) + 1) * ∫ (a : ↑Sp), g a * Zk (l + 1) ↑x ↑a ∂σ + ↑l / (2 * ↑(l - 1) + 1) * ∫ (a : ↑Sp), g a * Zk (l - 1) ↑x ↑a ∂σ) = 0
    simp [z (l+1) (by omega),z (l-1) (by omega)]
  have qc (k m) : Continuous (q k m) := by fun_prop
  have := ic (μ:=σ) s; slin at this
  --> this : ∑ x, ∑ x_1 ∈ ms l, (∫ (a : ↑Sp), q x x_1 a ∂σ) * ∫ (a : ↑Sp), q x x_1 a ∂σ = ∫ (x : ↑Sp), 0 ∂σ
  rw [integral_zero] at this
  --> this : ∑ x, ∑ x_1 ∈ ms l, (∫ (a : ↑Sp), q x x_1 a ∂σ) * ∫ (a : ↑Sp), q x x_1 a ∂σ = 0
  have := (sum_mul_self_eq_zero_iff _ _).1 ((sum_eq_zero_iff_of_nonneg fun _ _ => sum_nonneg fun _ _ => mul_self_nonneg _).1 this k (mem_univ _)) m h
  --> this : ∫ (a : ↑Sp), q k m a ∂σ = 0
  have : g=0 := by
    ext z; apply szero g.continuous
    --> z : ↑Sp  ⊢ ∫ (z : ↑Sp), g z * g z ∂σ = 0
    rw [ic fun z => congrArg (·*g z) (e z)]
    --> ⊢ ∫ (x : ↑Sp), (f x - ∑ a ∈ ix (l + 2), co a ⇑f * Y a.fst a.snd ↑x) * g x ∂σ = 0
    simp only [sub_mul,sum_mul,mul_assoc]; slin
    --> ⊢ ∫ (z : ↑Sp), f z * g z ∂σ - ∑ x ∈ ix (l + 2), co x ⇑f * ∫ (a : ↑Sp), Y x.fst x.snd ↑a * g a ∂σ = 0
    change _-∑ a∈ix (l+2),co a f*co a g=0
    --> ⊢ ∫ (z : ↑Sp), f z * g z ∂σ - ∑ a ∈ ix (l + 2), co a ⇑f * co a ⇑g = 0
    rw [sum_eq_zero fun a ha => mul_eq_zero_of_right _ (o a ha),sub_zero]; /-> ⊢ ∫ (z : ↑Sp), f z * g z ∂σ = 0 -/ exact this
  rw [hg,sub_eq_zero] at this
  --> this : f = ∑ a ∈ ix (l + 2), co a ⇑f • YC a
  rw [this]; /-> ⊢ ∑ a ∈ ix (l + 2), co a ⇑f • YC a ∈ YS -/ exact sum_mem fun a ha => Submodule.smul_mem _ _ (YSm ha)
lemma Y0 (x y:Sp) : Y 0 0 x*Y 0 0 y=1 := by simpa [Zk,zo,Lg,ms] using Yadd 0 x y
lemma parseval {f : Sp → ℝ} (h : Continuous f) {e:ℝ} (he:0<e) (k) : ∃ n≥k,∫ z,f z^2 ∂σ≤∑ a∈ix n,co a f^2+e := by
  obtain ⟨⟨g,hg⟩,hh⟩ := ContinuousMap.exists_mem_subalgebra_near_continuous_of_separatesPoints (Algebra.adjoin ℝ (Set.range XC)) (fun x y h => by
    --> x y : ↑Sp;  h : x ≠ y  ⊢ ∃ f ∈ (fun f => ⇑f) '' ↑(Algebra.adjoin ℝ (Set.range XC)), f x ≠ f y
    obtain ⟨k,hk⟩ : ∃ k,x.1 k≠y.1 k := by contrapose! h; ext k; /-> h : ∀ (k : Fin 3), (↑x).ofLp k = (↑y).ofLp k;  k : Fin 3  ⊢ (↑x).ofLp k = (↑y).ofLp k -/ exact h k
    exact ⟨_,⟨XC k,Algebra.subset_adjoin ⟨k,rfl⟩,rfl⟩,hk⟩) f h √e (by positivity)
  --> g : C(↑Sp, ℝ);  hg : g ∈ Algebra.adjoin ℝ (Set.range XC);  hh : ∀ (x : ↑Sp), ‖↑⟨g, hg⟩ x - f x‖ < √e
  have a : ∀ u∈YS,g*u∈YS := by
    clear hh
    induction hg using Algebra.adjoin_induction with
    | mem x hx =>
      --> x : C(↑Sp, ℝ);  hx : x ∈ Set.range XC  ⊢ ∀ u ∈ YS, x * u ∈ YS
      obtain ⟨k,rfl⟩ := hx
      --> k : Fin 3  ⊢ ∀ u ∈ YS, XC k * u ∈ YS
      exact (Submodule.span_le (p:=YS.comap (LinearMap.mulLeft ℝ (XC k)))).2 (by rintro _ ⟨a,h,rfl⟩; /-> a : Ix;  h : a ∈ {a | a.snd ∈ ms a.fst}  ⊢ YC a ∈ ↑(Submodule.comap (LinearMap.mulLeft ℝ (XC k)) YS) -/ exact XY k _ _ h)
    --> r : ℝ  ⊢ ∀ u ∈ YS, (algebraMap ℝ C(↑Sp, ℝ)) r * u ∈ YS
    | algebraMap r => intro u hu; rw [← Algebra.smul_def]; /-> u : C(↑Sp, ℝ);  hu : u ∈ YS  ⊢ r • u ∈ YS -/ exact YS.smul_mem _ hu
    --> x y : C(↑Sp, ℝ);  hx✝ : x ∈ Algebra.adjoin ℝ (Set.range XC)
    --> hy✝ : y ∈ Algebra.adjoin ℝ (Set.range XC);  a : ∀ u ∈ YS, x * u ∈ YS;  b : ∀ u ∈ YS, y * u ∈ YS
    --> ⊢ ∀ u ∈ YS, (x + y) * u ∈ YS
    | add x y _ _ a b => intro u hu; rw [add_mul]; /-> u : C(↑Sp, ℝ);  hu : u ∈ YS  ⊢ x * u + y * u ∈ YS -/ exact add_mem (a u hu) (b u hu)
    --> x y : C(↑Sp, ℝ);  hx✝ : x ∈ Algebra.adjoin ℝ (Set.range XC)
    --> hy✝ : y ∈ Algebra.adjoin ℝ (Set.range XC);  a : ∀ u ∈ YS, x * u ∈ YS;  b : ∀ u ∈ YS, y * u ∈ YS
    --> ⊢ ∀ u ∈ YS, x * y * u ∈ YS
    | mul x y _ _ a b => intro u hu; rw [mul_assoc]; /-> u : C(↑Sp, ℝ);  hu : u ∈ YS  ⊢ x * (y * u) ∈ YS -/ exact a _ (b u hu)
  have b := a 1 (by rw [show 1=Y 0 0 pole•YC ⟨0,0⟩ by ext; simp [YC,Y0]]; /-> ⊢ Y 0 0 ↑pole • YC ⟨0, 0⟩ ∈ YS -/ exact YS.smul_mem _ (YSm (n:=1) (by simp [mix])))
  --> b : g * 1 ∈ YS
  obtain ⟨c,hc,d⟩ := (Finsupp.mem_span_image_iff_linearCombination ℝ).1 b
  --> c : Ix →₀ ℝ;  hc : c ∈ Finsupp.supported ℝ ℝ {a | a.snd ∈ ms a.fst}
  --> d : (Finsupp.linearCombination ℝ YC) c = g * 1
  let n := c.support.sup (·.1)+1+k
  rw [Finsupp.linearCombination_apply,Finsupp.sum_of_support_subset c (s:=ix n) (fun a ha => mix.2 ⟨by have := le_sup (f:=fun a:Ix => a.1) ha; omega,hc ha⟩) _ (by simp),mul_one] at d
  --> d : ∑ x ∈ ix n, c x • YC x = g
  refine ⟨n,by omega,?_⟩
  --> ⊢ ∫ (z : ↑Sp), f z ^ 2 ∂σ ≤ ∑ a ∈ ix n, co a f ^ 2 + e
  have : ∫ z,(f z-∑ a∈ix n,Y a.1 a.2 z*c a)^2 ∂σ≤∫ _,e ∂σ := integral_mono (ci (by fun_prop)) (integrable_const _) fun z => by
    --> z : ↑Sp  ⊢ (f z - ∑ a ∈ ix n, Y a.fst a.snd ↑z * c a) ^ 2 ≤ e
    have := (Real.lt_sqrt (norm_nonneg _)).1 (hh z)
    --> this : ‖↑⟨g, hg⟩ z - f z‖ ^ 2 < e
    simp [← d,YC,mul_comm (c _)] at this
    --> this : (∑ x ∈ ix n, Y x.fst x.snd ↑z * c x - f z) ^ 2 < e
    dsimp only; linarith
  --> this : ∫ (z : ↑Sp), (f z - ∑ a ∈ ix n, Y a.fst a.snd ↑z * c a) ^ 2 ∂σ ≤ ∫ (x : ↑Sp), e ∂σ
  rw [residR h] at this; simp at this
  --> this : ∫ (z : ↑Sp), f z ^ 2 ∂σ + (∑ x ∈ ix n, (c x - co x f) ^ 2 - ∑ x ∈ ix n, co x f ^ 2) ≤ e
  linarith [show 0≤∑ a∈ix n,(c a-co a f)^2 by positivity]
lemma En_bessel {f : Space → ℝ} (h : ContDiff ℝ 1 f) (n) : ∑ a∈ix n,(a.1*(a.1+1))*co a (f ·)^2≤En f f := by
  let c a := co a (f ·)
  let g x := ∑ a∈ix n,c a*Y a.1 a.2 x
  have hg : ContDiff ℝ 1 g := by fun_prop
  have e (u) (hu : ContDiff ℝ 1 u) : En u g=∑ a∈ix n,c a*((a.1*(a.1+1))*∫ z:Sp,u z*Y a.1 a.2 z ∂σ) := by
    have this (k z) : Om k g z=∑ a∈ix n,c a*Om k (Y a.1 a.2) z := by
      rw [Om,(HasFDerivAt.fun_sum fun (a:Ix) _ => (C1.d (Y1 a.1 a.2) z).hasFDerivAt.const_mul (c a)).fderiv]; /-> ⊢ (∑ i ∈ ix n, c i • fderiv ℝ (Y i.fst i.snd) z) (J k z) = ∑ a ∈ ix n, c a * Om k (Y a.fst a.snd) z -/ simp [Om]
    simp only [← (Ye _ _).2 u hu,En,this,mul_sum,mul_left_comm (Om _ _ _)]; slin
    --> ⊢ ∑ x, ∑ x_1 ∈ ix n, c x_1 * ∫ (a : ↑Sp), Om x u ↑a * Om x (Y x_1.fst x_1.snd) ↑a ∂σ = ∑ x ∈ ix n, c x * ∑ i, ∫ (z : ↑Sp), Om i u ↑z * Om i (Y x.fst x.snd) ↑z ∂σ
    rw [sum_comm]; /-> ⊢ ∑ y ∈ ix n, ∑ x, c y * ∫ (a : ↑Sp), Om x u ↑a * Om x (Y y.fst y.snd) ↑a ∂σ = … -/ simp only [mul_sum]
  have p : 0≤En (fun x => f x-g x) (fun x => f x-g x) := integral_nonneg fun _ => sum_nonneg fun _ _ => mul_self_nonneg _
  rw [En_sub (h.sub hg) h hg,En_comm _ f,En_comm _ g,En_sub h h hg,En_sub hg h hg,En_comm g f] at p
  --> p : 0 ≤ En f f - En f g - (En f g - En g g)
  have a : En f g=∑ a∈ix n,(a.1*(a.1+1))*c a^2 := by rw [e f h]; simp only [c,co,mul_comm (f _)]; /-> ⊢ ∑ a ∈ ix n, (∫ (z : ↑Sp), Y a.fst a.snd ↑z * f ↑z ∂σ) * (↑a.fst * (↑a.fst + 1) * ∫ (z : ↑Sp), Y a.fst a.snd ↑z * f ↑z ∂σ) = ∑ a ∈ ix n, ↑a.fst * (↑a.fst + 1) * (∫ (z : ↑Sp), Y a.fst a.snd ↑z * f ↑z ∂σ) ^ 2 -/ srng
  have b : En g g=∑ a∈ix n,(a.1*(a.1+1))*c a^2 := by
    rw [e g hg]; refine sc fun a ha => ?_
    --> a : Ix;  ha : a ∈ ix n
    --> ⊢ c a * (↑a.fst * (↑a.fst + 1) * ∫ (z : ↑Sp), g ↑z * Y a.fst a.snd ↑z ∂σ) = ↑a.fst * (↑a.fst + 1) * c a ^ 2
    simp only [g,sum_mul,mul_assoc]; slin; rw [Ysum ha]; /-> ⊢ c a * (↑a.fst * ((↑a.fst + 1) * c a)) = ↑a.fst * ((↑a.fst + 1) * c a ^ 2) -/ ring
  linarith
lemma poinc {f : Space → ℝ} (h : ContDiff ℝ 1 f) (k:ℕ) : ∑ a∈ix k,(a.1*(a.1+1))*co a (f ·)^2+k*(k+1)*(∫ z:Sp,f z^2 ∂σ-∑ a∈ix k,co a (f ·)^2)≤En f f := by
  refine le_of_forall_pos_le_add fun e he => ?_
  --> e : ℝ;  he : 0 < e  ⊢ … ≤ En f f + e
  have := h.continuous
  --> this : Continuous f
  obtain ⟨n,hn,p⟩ := parseval (f:=(f ·)) (by fun_prop) (e:=e/(k*(k+1)+1)) (by positivity) k
  --> n : ℕ;  hn : n ≥ k
  --> p : ∫ (z : ↑Sp), f ↑z ^ 2 ∂σ ≤ ∑ a ∈ ix n, (co a fun x => f ↑x) ^ 2 + e / (↑k * (↑k + 1) + 1)
  have b := En_bessel h n
  --> b : ∑ a ∈ ix n, ↑a.fst * (↑a.fst + 1) * (co a fun x => f ↑x) ^ 2 ≤ En f f
  rw [← sum_sdiff (ixs hn)] at b p
  --> p : ∫ (z : ↑Sp), f ↑z ^ 2 ∂σ ≤ ∑ x ∈ ix n \ ix k, (co x fun x => f ↑x) ^ 2 + ∑ x ∈ ix k, (co x fun x => f ↑x) ^ 2 + e / (↑k * (↑k + 1) + 1)
  --> b : ∑ x ∈ ix n \ ix k, ↑x.fst * (↑x.fst + 1) * (co x fun x => f ↑x) ^ 2 + ∑ x ∈ ix k, ↑x.fst * (↑x.fst + 1) * (co x fun x => f ↑x) ^ 2 ≤ En f f
  have c : k*(k+1)*∑ a∈ix n\ix k,co a (f ·)^2≤∑ a∈ix n\ix k,(a.1*(a.1+1))*co a (f ·)^2 := by
    rw [mul_sum]; refine sum_le_sum fun a ha => ?_
    --> a : Ix;  ha : a ∈ ix n \ ix k
    --> ⊢ ↑k * (↑k + 1) * (co a fun x => f ↑x) ^ 2 ≤ ↑a.fst * (↑a.fst + 1) * (co a fun x => f ↑x) ^ 2
    have : k≤a.1 := by simp only [mem_sdiff,mix] at ha; /-> ha : (a.fst < n ∧ a.snd ∈ ms a.fst) ∧ ¬(a.fst < k ∧ a.snd ∈ ms a.fst) -/ grind
    gcongr
  have d : k*(k+1)*(e/(k*(k+1)+1))≤e := by field_simp; /-> ⊢ ↑k * (↑k + 1) ≤ ↑k * (↑k + 1) + 1 -/ linarith
  linear_combination b+c+d+(k*(k+1):ℝ)*p
def FH (K : Space → Space → ℝ) (c : ℕ → ℝ) := ∀ l,∀ m∈ms l,∀ x:Sp,∫ z:Sp,K x z*Y l m z ∂σ=c l*Y l m x
lemma FZ (k) : FH (Zk k) fun l => if k=l then 1 else 0 := fun l m h x => by
  --> ⊢ ∫ (z : ↑Sp), Zk k ↑x ↑z * Y l m ↑z ∂σ = (fun l => if k = l then 1 else 0) l * Y l m ↑x
  simp only [← Yadd,sum_mul,mul_assoc]; slin
  --> ⊢ ∑ x_1 ∈ ms k, Y k x_1 ↑x * ∫ (a : ↑Sp), Y k x_1 ↑a * Y l m ↑a ∂σ = (if k = l then 1 else 0) * Y l m ↑x
  rw [sc fun a ha => by rw [Yo ha h]]
  --> ⊢ (∑ x_1 ∈ ms k, Y k x_1 ↑x * if k = l ∧ x_1 = m then 1 else 0) = (if k = l then 1 else 0) * Y l m ↑x
  by_cases e:k=l <;> simp [e,h,-mem_range]
/-- linearisation recurrence -/
lemma FP (c : ℕ → ℕ → ℕ → ℝ) (hc : ∀ j k l:ℕ,c j k l=if j=0 then (if k=l then 1 else 0) else
   ((2*j-1)*((k+1)/(2*(k+1:ℕ)+1)*c (j-1) (k+1) l+k/(2*(k-1:ℕ)+1)*c (j-1) (k-1) l)-(j-1)*c (j-2) k l)/j) (j k) :
    FH (fun x z => Zk j x z*Zk k x z) (fun l => (2*j+1)*c j k l) := by
  intro l m h x
  --> l m : ℕ;  h : m ∈ ms l;  x : ↑Sp
  --> ⊢ ∫ (z : ↑Sp), (fun x z => Zk j x z * Zk k x z) ↑x ↑z * Y l m ↑z ∂σ = (fun l => (2 * ↑j + 1) * c j k l) l * Y l m ↑x
  suffices ∫ z:Sp,zo (Lg j) x z*Zk k x z*Y l m z ∂σ=c j k l*Y l m x by
    --> this : ∫ (z : ↑Sp), zo (Lg j) ↑x ↑z * Zk k ↑x ↑z * Y l m ↑z ∂σ = c j k l * Y l m ↑x
    simp only [Zk_def j,mul_assoc,integral_const_mul] at *; /-> this : ∫ (z : ↑Sp), zo (Lg j) ↑x ↑z * (Zk k ↑x ↑z * Y l m ↑z) ∂σ = c j k l * Y l m ↑x  ⊢ (2 * ↑j + 1) * ∫ (a : ↑Sp), zo (Lg j) ↑x ↑a * (Zk k ↑x ↑a * Y l m ↑a) ∂σ = (2 * ↑j + 1) * (c j k l * Y l m ↑x) -/ rw [this]
  induction' j using Nat.strong_induction_on with j ih generalizing k
  --> ih : ∀ m_1 < j, ∀ (k : ℕ), ∫ (z : ↑Sp), zo (Lg m_1) ↑x ↑z * Zk k ↑x ↑z * Y l m ↑z ∂σ = c m_1 k l * Y l m ↑x
  rw [hc]
  --> ⊢ … = (if j = 0 then if k = l then 1 else 0 else ((2 * ↑j - 1) * ((↑k + 1) / (2 * ↑(k + 1) + 1) * c (j - 1) (k + 1) l + ↑k / (2 * ↑(k - 1) + 1) * c (j - 1) (k - 1) l) - (↑j - 1) * c (j - 2) k l) / ↑j) * Y l m ↑x
  rcases j with _|j
  --> ih : ∀ m_1 < 0, ∀ (k : ℕ), ∫ (z : ↑Sp), zo (Lg m_1) ↑x ↑z * Zk k ↑x ↑z * Y l m ↑z ∂σ = c m_1 k l * Y l m ↑x
  --> ⊢ ∫ (z : ↑Sp), zo (Lg 0) ↑x ↑z * Zk k ↑x ↑z * Y l m ↑z ∂σ = (if 0 = 0 then if k = l then 1 else 0 else ((2 * ↑0 - 1) * ((↑k + 1) / (2 * ↑(k + 1) + 1) * c (0 - 1) (k + 1) l + ↑k / (2 * ↑(k - 1) + 1) * c (0 - 1) (k - 1) l) - (↑0 - 1) * c (0 - 2) k l) / ↑0) * Y l m ↑x
  · simpa [zo,Lg] using FZ k l m h x
  --> ih : ∀ m_1 < j + 1, ∀ (k : ℕ), ∫ (z : ↑Sp), zo (Lg m_1) ↑x ↑z * Zk k ↑x ↑z * Y l m ↑z ∂σ = c m_1 k l * Y l m ↑x
  --> ⊢ ∫ (z : ↑Sp), zo (Lg (j + 1)) ↑x ↑z * Zk k ↑x ↑z * Y l m ↑z ∂σ = (if j + 1 = 0 then if k = l then 1 else 0 else ((2 * ↑(j + 1) - 1) * ((↑k + 1) / (2 * ↑(k + 1) + 1) * c (j + 1 - 1) (k + 1) l + ↑k / (2 * ↑(k - 1) + 1) * c (j + 1 - 1) (k - 1) l) - (↑(j + 1) - 1) * c (j + 1 - 2) k l) / ↑(j + 1)) * Y l m ↑x
  rw [ic (g:=fun z:Sp => ((2*j+1)*((k+1)/(2*(k+1:ℕ)+1)*(zo (Lg j) x z*Zk (k+1) x z*Y l m z)+k/(2*(k-1:ℕ)+1)*(zo (Lg j) x z*Zk (k-1) x z*Y l m z))-j*(zo (Lg (j-1)) x z*Zk k x z*Y l m z))/(j+1))]
  --> ⊢ ∫ (x_1 : ↑Sp), ((2 * ↑j + 1) * ((↑k + 1) / (2 * ↑(k + 1) + 1) * (zo (Lg j) ↑x ↑x_1 * Zk (k + 1) ↑x ↑x_1 * Y l m ↑x_1) + ↑k / (2 * ↑(k - 1) + 1) * (zo (Lg j) ↑x ↑x_1 * Zk (k - 1) ↑x ↑x_1 * Y l m ↑x_1)) - ↑j * (zo (Lg (j - 1)) ↑x ↑x_1 * Zk k ↑x ↑x_1 * Y l m ↑x_1)) / (↑j + 1) ∂σ = …
  · slin; simp [ih j (by omega),ih (j-1) (by omega)]; /-> ⊢ ((2 * ↑j + 1) * ((↑k + 1) / (2 * (↑k + 1) + 1) * (c j (k + 1) l * Y l m ↑x) + ↑k / (2 * ↑(k - 1) + 1) * (c j (k - 1) l * Y l m ↑x)) - ↑j * (c (j - 1) k l * Y l m ↑x)) / (↑j + 1) = ((2 * (↑j + 1) - 1) * ((↑k + 1) / (2 * (↑k + 1) + 1) * c j (k + 1) l + ↑k / (2 * ↑(k - 1) + 1) * c j (k - 1) l) - ↑j * c (j - 1) k l) / (↑j + 1) * Y l m ↑x -/ ring
  --> ⊢ ∀ (x_1 : ↑Sp), zo (Lg (j + 1)) ↑x ↑x_1 * Zk k ↑x ↑x_1 * Y l m ↑x_1 = ((2 * ↑j + 1) * ((↑k + 1) / (2 * ↑(k + 1) + 1) * (zo (Lg j) ↑x ↑x_1 * Zk (k + 1) ↑x ↑x_1 * Y l m ↑x_1) + ↑k / (2 * ↑(k - 1) + 1) * (zo (Lg j) ↑x ↑x_1 * Zk (k - 1) ↑x ↑x_1 * Y l m ↑x_1)) - ↑j * (zo (Lg (j - 1)) ↑x ↑x_1 * Zk k ↑x ↑x_1 * Y l m ↑x_1)) / (↑j + 1)
  intro z; rw [eq_div_iff (by positivity)]
  --> z : ↑Sp
  --> ⊢ zo (Lg (j + 1)) ↑x ↑z * Zk k ↑x ↑z * Y l m ↑z * (↑j + 1) = (2 * ↑j + 1) * ((↑k + 1) / (2 * ↑(k + 1) + 1) * (zo (Lg j) ↑x ↑z * Zk (k + 1) ↑x ↑z * Y l m ↑z) + ↑k / (2 * ↑(k - 1) + 1) * (zo (Lg j) ↑x ↑z * Zk (k - 1) ↑x ↑z * Y l m ↑z)) - ↑j * (zo (Lg (j - 1)) ↑x ↑z * Zk k ↑x ↑z * Y l m ↑z)
  linear_combination (2*j+1)*zo (Lg j) x z*Y l m z*Zt k x z-Zk k x z*Y l m z*Lz j x z
def Tg (a b c:Ix) := ∫ z:Sp,Y a.1 a.2 z*(Y b.1 b.2 z*Y c.1 c.2 z) ∂σ
lemma Tg_comm (a b c) : Tg a b c=Tg a c b := ic fun _ => by ring
def Lam (la : ℕ → ℕ → ℕ → ℝ) := ∀ j k,FH (fun x z => Zk j x z*Zk k x z) (la j k)
lemma Lam.a {la} (h : Lam la) (j k) {c n} (hc:c∈ix n) (x:Sp) : ∑ M∈ms j,∑ m∈ms k,Tg ⟨j,M⟩ ⟨k,m⟩ c*(Y j M x*Y k m x)=la j k c.1*Y c.1 c.2 x := by
  rw [← h j k _ _ (mix.1 hc).2]; simp only [← Yadd,sum_mul_sum]; simp only [sum_mul,Tg]; slin
  --> ⊢ ∑ M ∈ ms j, ∑ m ∈ ms k, (∫ (z : ↑Sp), Y j M ↑z * (Y k m ↑z * Y c.fst c.snd ↑z) ∂σ) * (Y j M ↑x * Y k m ↑x) = ∑ x_1 ∈ ms j, ∑ i ∈ ms k, ∫ (z : ↑Sp), Y j x_1 ↑x * Y j x_1 ↑z * (Y k i ↑x * Y k i ↑z) * Y c.fst c.snd ↑z ∂σ
  refine sc fun _ _ => sc fun _ _ => ?_
  --> x✝² : x✝³ ∈ ms j;  x✝ : x✝¹ ∈ ms k
  --> ⊢ (∫ (z : ↑Sp), Y j x✝³ ↑z * (Y k x✝¹ ↑z * Y c.fst c.snd ↑z) ∂σ) * (Y j x✝³ ↑x * Y k x✝¹ ↑x) = ∫ (z : ↑Sp), Y j x✝³ ↑x * Y j x✝³ ↑z * (Y k x✝¹ ↑x * Y k x✝¹ ↑z) * Y c.fst c.snd ↑z ∂σ
  rw [← integral_mul_const]; /-> ⊢ ∫ (a : ↑Sp), Y j x✝³ ↑a * (Y k x✝¹ ↑a * Y c.fst c.snd ↑a) * (Y j x✝³ ↑x * Y k x✝¹ ↑x) ∂σ = … -/ exact ic fun _ => by ring
lemma Lam.b {la} (h : Lam la) (j k) {c d n} (hc:c∈ix n) (hd:d∈ix n) : ∑ M∈ms j,∑ m∈ms k,Tg ⟨j,M⟩ ⟨k,m⟩ c*Tg ⟨j,M⟩ ⟨k,m⟩ d=if c=d then la j k c.1 else 0 := by
  have := ic (μ:=σ) fun x => congrArg (·*Y d.1 d.2 x) (h.a j k hc x)
  --> this : ∫ (x : ↑Sp), (∑ M ∈ ms j, ∑ m ∈ ms k, Tg ⟨j, M⟩ ⟨k, m⟩ c * (Y j M ↑x * Y k m ↑x)) * Y d.fst d.snd ↑x ∂σ = ∫ (x : ↑Sp), la j k c.fst * Y c.fst c.snd ↑x * Y d.fst d.snd ↑x ∂σ
  simp only [sum_mul,mul_assoc] at this; slin at this
  --> this : ∑ x ∈ ms j, ∑ x_1 ∈ ms k, Tg ⟨j, x⟩ ⟨k, x_1⟩ c * ∫ (a : ↑Sp), Y j x ↑a * (Y k x_1 ↑a * Y d.fst d.snd ↑a) ∂σ = la j k c.fst * ∫ (a : ↑Sp), Y c.fst c.snd ↑a * Y d.fst d.snd ↑a ∂σ
  rw [Yo' hc hd] at this; /-> this : … = la j k c.fst * if c = d then 1 else 0 -/ simpa [Tg] using this
end
end
section
open MeasureTheory Finset Function
noncomputable section
section
variable {X : Type} [NormedAddCommGroup X] [MeasureSpace X] [BorelSpace X] [ProperSpace X] [IsFiniteMeasureOnCompacts (volume : Measure X)]
@[fun_prop] def Bd (f : X → ℝ) : Prop := Measurable f ∧ ∃ C,∀ x,|f x|≤C
lemma Bd.const (c:ℝ) : Bd fun _:X => c := ⟨by fun_prop,_,fun _ => le_rfl⟩
lemma Bd.add {f g : X → ℝ} : Bd f → Bd g → Bd fun x => f x+g x := fun ⟨a,C,c⟩ ⟨b,D,d⟩ => ⟨a.add b,C+D,fun x => (abs_add_le _ _).trans (add_le_add (c x) (d x))⟩
lemma Bd.mul {f g : X → ℝ} : Bd f → Bd g → Bd fun x => f x*g x := …  -- left out, as it's much like another proof
lemma Bd.sum {ι} (s : Finset ι) {f : ι → X → ℝ} (h : ∀ i∈s,Bd (f i)) : Bd fun x => ∑ i∈s,f i x := by
  rw [← sum_fn]; /-> ⊢ Bd (∑ c ∈ s, f c) -/ exact sum_induction _ Bd (fun _ _ => Bd.add) (Bd.const 0) h
lemma Bd.comp {Z} [MeasureSpace Z] {f : X → ℝ} (h : Bd f) {g : Z → X} (k : Measurable g) : Bd fun x => f (g x) := ⟨h.1.comp k,h.2.imp fun _ h _ => h _⟩
lemma Bd.int {f g : X → ℝ} (h : Bd f) (k : Integrable g) : Integrable fun x => f x*g x := k.bdd_mul h.1.aestronglyMeasurable (.of_forall h.2.choose_spec)
def Nice (f : X → ℝ) := Bd f ∧ ∃ R,∀ x,f x≠0 → ‖x‖≤R
lemma Nice.lp {f : X → ℝ} (h : Nice f) (p) : MemLp f p := by
  obtain ⟨⟨a,C,c⟩,R,r⟩ := h
  --> a : Measurable f;  C : ℝ;  c : ∀ (x : X), |f x| ≤ C;  R : ℝ;  r : ∀ (x : X), f x ≠ 0 → ‖x‖ ≤ R
  exact (memLp_top_of_bound a.aestronglyMeasurable C (.of_forall c)).mono_exponent_of_measure_support_ne_top (s:=Metric.closedBall 0 R) (fun x h => by contrapose! h; simpa using r x h) measure_closedBall_lt_top.ne le_top
lemma Nice.int {f : X → ℝ} (h : Nice f) : Integrable f := memLp_one_iff_integrable.1 (h.lp 1)
lemma Nice.mul {f g : X → ℝ} (h : Nice f) (k : Bd g) : Nice fun x => g x*f x := ⟨k.mul h.1,h.2.imp fun _ h x t => h x (right_ne_zero_of_mul t)⟩
lemma nice_of {f : X → ℝ} (h : Continuous f) (k : HasCompactSupport f) : Nice f := ⟨⟨h.measurable,k.exists_bound_of_continuous h⟩,k.isBounded.exists_norm_le.imp fun _ h x t => h x (subset_tsupport _ t)⟩
def NS (X : Type) [NormedAddCommGroup X] [MeasureSpace X] [BorelSpace X] [ProperSpace X] [IsFiniteMeasureOnCompacts (volume : Measure X)] : Submodule ℝ (X → ℝ) where
  carrier := {f | Nice f}
  zero_mem' := ⟨Bd.const 0,0,by simp⟩
  add_mem' := fun ⟨a,C,c⟩ ⟨b,D,d⟩ => ⟨a.add b,max C D,fun x h => by simp only [Pi.add_apply] at h; /-> h : a✝ x + b✝ x ≠ 0  ⊢ ‖x‖ ≤ max C D -/ grind⟩
  smul_mem' := fun c _ h => Nice.mul h (Bd.const c)
lemma nn (f : NS X) : Nice f.1 := f.2
lemma ni (f g : NS X) : Integrable fun x => f.1 x*g.1 x := (nn f).1.int (nn g).int
def ip : NS X →ₗ[ℝ] NS X →ₗ[ℝ] ℝ := LinearMap.mk₂ ℝ (fun f g => ∫ x,f.1 x*g.1 x)
  (fun a b c => by simp [add_mul,integral_add (ni a c) (ni b c)]) (by simp [mul_assoc,integral_const_mul])
  (fun a b c => by simp [mul_add,integral_add (ni a b) (ni a c)]) (fun c a b => by simp [mul_left_comm _ c,integral_const_mul])
lemma ipd (f g : NS X) : ip f g=∫ x,f.1 x*g.1 x := rfl
lemma ipc (f g : NS X) : ip f g=ip g f := ic fun _ => mul_comm _ _
lemma ipp (f : NS X) : 0 ≤ ip f f := integral_nonneg fun _ => mul_self_nonneg _
def tl : NS X →ₗ[ℝ] Lp ℝ 2 (volume : Measure X) := ⟨⟨fun f => ((nn f).lp 2).toLp,fun _ _ => rfl⟩,fun _ _ => rfl⟩
lemma tli (f : NS X) : ‖tl f‖^2=ip f f := by
  rw [← real_inner_self_eq_norm_sq,L2.inner_def]
  --> ⊢ ∫ (a : X), inner ℝ (↑↑(tl f) a) (↑↑(tl f) a) = (ip f) f
  refine integral_congr_ae (((nn f).lp 2).coeFn_toLp.mono fun x h => ?_)
  --> x : X;  h : ↑↑(MemLp.toLp ↑f ⋯) x = ↑f x
  --> ⊢ (fun a => inner ℝ (↑↑(tl f) a) (↑↑(tl f) a)) x = (fun x => ↑f x * ↑f x) x
  have h : tl f x=f.1 x := h
  simp [h,sq]
def mu (g : X → ℝ) (h : Bd g) (f : NS X) : NS X := ⟨_,(nn f).mul h⟩
end
abbrev Cf := Fin 35 → Space
abbrev Cr := Fin 34 → Space
abbrev N1 := NS Space
abbrev NN := NS Cf
def ins {n} (i:Fin (n+1)) (x:Fin n → Space) (y:Space) : Fin (n+1) → Space := i.insertNth y x
@[simp] lemma ins_i {n} (i:Fin (n+1)) (x y) : ins i x y i=y := by simp [ins]
@[simp] lemma ins_s {n} (i:Fin (n+1)) (x y j) : ins i x y (i.succAbove j)=x j := by simp [ins]
@[simp] lemma ins_u {n} (i:Fin (n+1)) (x y z) : update (ins i x y) i z=ins i x z := by simp [ins]
lemma insP {n} (i:Fin (n+1)) (F : (Fin (n+1) → Space) → ℝ) : (Integrable (fun p : Space×_ => F (ins i p.2 p.1)) (volume.prod volume) ↔ Integrable F) ∧ ∫ p : Space×_,F (ins i p.2 p.1) ∂(volume.prod volume)=∫ x,F x :=
  have m := (volume_preserving_piFinSuccAbove (fun _ => Space) i).symm
  ⟨m.integrable_comp_emb (MeasurableEquiv.measurableEmbedding _),m.integral_comp' F⟩
lemma slice {n} (i:Fin (n+1)) {F : (Fin (n+1) → Space) → ℝ} (h : Integrable F) : Integrable (fun x => ∫ y,F (ins i x y)) ∧ ∫ x,F x=∫ x,∫ y,F (ins i x y) :=
  have k := (insP i F).1.2 h
  ⟨k.integral_prod_right,(insP i F).2.symm.trans (integral_prod_symm _ k)⟩
lemma upi (v:N1) (p:NN) (x i) : Integrable fun y => v.1 y*p.1 (update x i y) := by
  simpa only [mul_comm] using ((nn p).1.comp (measurable_update x (a:=i))).int (nn v).int
def R0 (i:Fin 35) (u v:N1) (p:NN) : NN := ⟨fun x => u.1 (x i)*∫ y,v.1 y*p.1 (update x i y),by
  --> ⊢ (fun x => ↑u (x i) * ∫ (y : Space), ↑v y * ↑p (update x i y)) ∈ NN
  obtain ⟨⟨m,C,c⟩,R,r⟩ := nn p
  --> m : Measurable ↑p;  C : ℝ;  c : ∀ (x : Cf), |↑p x| ≤ C;  R : ℝ;  r : ∀ (x : Cf), ↑p x ≠ 0 → ‖x‖ ≤ R
  obtain ⟨S,s⟩ := (nn u).2
  --> S : ℝ;  s : ∀ (x : Space), ↑u x ≠ 0 → ‖x‖ ≤ S
  have := (nn v).1.1
  --> this : Measurable ↑v
  refine ⟨((nn u).1.comp (measurable_pi_apply i)).mul ⟨?_,∫ y,|v.1 y| *C,fun x => ?_⟩,max R S,fun x h => ?_⟩
  --> ⊢ Measurable fun x => ∫ (y : Space), ↑v y * ↑p (update x i y)
  · exact (StronglyMeasurable.integral_prod_right' (f:=fun z:Cf×Space => v.1 z.2*p.1 (update z.1 i z.2)) (Measurable.stronglyMeasurable (by fun_prop))).measurable
  --> x : Cf  ⊢ |(fun x => ∫ (y : Space), ↑v y * ↑p (update x i y)) x| ≤ ∫ (y : Space), |↑v y| * C
  · rw [← Real.norm_eq_abs]; /-> ⊢ ‖(fun x => ∫ (y : Space), ↑v y * ↑p (update x i y)) x‖ ≤ ∫ (y : Space), |↑v y| * C -/ exact norm_integral_le_of_norm_le ((nn v).int.abs.mul_const C) (.of_forall fun y => by simp only [norm_mul,Real.norm_eq_abs]; gcongr; /-> y : Space  ⊢ |↑p (update x i y)| ≤ C -/ apply c)
  --> x : Cf;  h : (fun x => ↑u (x i) * ∫ (y : Space), ↑v y * ↑p (update x i y)) x ≠ 0  ⊢ ‖x‖ ≤ max R S
  obtain ⟨y,hy⟩ : ∃ y,p.1 (update x i y)≠0 := by contrapose! h; /-> h : ∀ (y : Space), ↑p (update x i y) = 0  ⊢ ↑u (x i) * ∫ (y : Space), ↑v y * ↑p (update x i y) = 0 -/ simp [h]
  refine (pi_norm_le_iff_of_nonempty _).2 fun j => ?_
  --> j : Fin 35  ⊢ ‖x j‖ ≤ max R S
  by_cases e:j=i
  --> e : j = i
  · exact le_max_of_le_right (e ▸ s _ (left_ne_zero_of_mul h))
  --> e : ¬j = i
  · exact le_max_of_le_left (by simpa [e] using (norm_le_pi_norm _ j).trans (r _ hy))⟩
lemma R0d (i u v p x) : (R0 i u v p).1 x=u.1 (x i)*∫ y,v.1 y*p.1 (update x i y) := rfl
lemma next {a b:NN} (h : ∀ x,a.1 x=b.1 x) : a=b := Subtype.ext (funext h)
def RR (i:Fin 35) : N1 →ₗ[ℝ] N1 →ₗ[ℝ] NN →ₗ[ℝ] NN := LinearMap.mk₂ ℝ (fun u v => ⟨⟨R0 i u v,fun p q => next fun x => by simp [R0d,mul_add,integral_add (upi v p x i) (upi v q x i)]⟩,fun c p => next fun x => by simp [R0d,mul_left_comm _ c,integral_const_mul]⟩)
  (fun a b c => by ext p x; simp [R0d,add_mul]) (fun a b c => by ext p x; /-> p : ↥NN;  x : Cf  ⊢ ↑({ toFun := R0 i (a • b) c, map_add' := ⋯, map_smul' := ⋯ } p) x = ↑((a • { toFun := R0 i b c, map_add' := ⋯, map_smul' := ⋯ }) p) x -/ simp [R0d,mul_assoc])
  (fun a b c => by ext p x; simp [R0d,mul_add,add_mul,integral_add (upi b p x i) (upi c p x i)]) (fun c a b => by ext p x; /-> p : ↥NN;  x : Cf  ⊢ ↑({ toFun := R0 i a (c • b), map_add' := ⋯, map_smul' := ⋯ } p) x = ↑((c • { toFun := R0 i a b, map_add' := ⋯, map_smul' := ⋯ }) p) x -/ simp [R0d,mul_assoc,mul_left_comm _ c,integral_const_mul])
lemma Rd (i u v p x) : (RR i u v p).1 x=u.1 (x i)*∫ y,v.1 y*p.1 (update x i y) := rfl
lemma Rs (i u v) (p q:NN) : Integrable (fun x:Cr => (∫ y,u.1 y*p.1 (ins i x y))*∫ y,v.1 y*q.1 (ins i x y)) ∧ ip p (RR i u v q)=∫ x:Cr,(∫ y,u.1 y*p.1 (ins i x y))*∫ y,v.1 y*q.1 (ins i x y) := by
  have := slice i (ni p (RR i u v q))
  --> this : Integrable (fun x => ∫ (y : Space), ↑p (ins i x y) * ↑((((RR i) u) v) q) (ins i x y)) volume ∧ ∫ (x : Fin (34 + 1) → Space), ↑p x * ↑((((RR i) u) v) q) x = ∫ (x : Fin 34 → Space) (y : Space), ↑p (ins i x y) * ↑((((RR i) u) v) q) (ins i x y)
  rw [← ipd] at this
  --> this : … ∧ (ip p) ((((RR i) u) v) q) = …
  simpa only [Rd,ins_i,ins_u,← mul_assoc,integral_mul_const,mul_comm (p.1 _) (u.1 _)] using this
lemma Ra (i u v p q) : ip (RR i u v p) q=ip p (RR i v u q) := by rw [ipc,(Rs ..).2,(Rs ..).2]; /-> ⊢ ∫ (x : Cr), (∫ (y : Space), ↑u y * ↑q (ins i x y)) * ∫ (y : Space), ↑v y * ↑p (ins i x y) = ∫ (x : Cr), (∫ (y : Space), ↑v y * ↑p (ins i x y)) * ∫ (y : Space), ↑u y * ↑q (ins i x y) -/ exact ic fun _ => mul_comm _ _
lemma Rii (i a b c d p) : RR i a b (RR i c d p)=ip b c•RR i a d p := by
  ext x; /-> x : Cf  ⊢ ↑((((RR i) a) b) ((((RR i) c) d) p)) x = ↑((ip b) c • (((RR i) a) d) p) x -/ simp [Rd,ipd,← mul_assoc,integral_mul_const,mul_comm (a.1 _)]
lemma Rij {i j} (h:i≠j) (a b c d p x) : (RR i a b (RR j c d p)).1 x=a.1 (x i)*c.1 (x j)*∫ z:Space×Space,p.1 (update (update x i z.1) j z.2)*(b.1 z.1*d.1 z.2) ∂(volume.prod volume) := by
  have k : Integrable _ (volume.prod volume) := ((nn p).1.comp (g:=fun z:Space×Space => update (update x i z.1) j z.2) (by fun_prop)).int ((nn b).int.mul_prod (nn d).int)
  --> k : Integrable (fun x_1 => ↑p (update (update x i x_1.1) j x_1.2) * (↑b x_1.1 * ↑d x_1.2)) (volume.prod volume)
  rw [integral_prod _ k]; simp only [Rd,update_of_ne h.symm,← integral_const_mul]
  --> ⊢ ∫ (a_1 : Space) (a_2 : Space), ↑a (x i) * (↑b a_1 * (↑c (x j) * (↑d a_2 * ↑p (update (update x i a_1) j a_2)))) = ∫ (a_1 : Space) (a_2 : Space), ↑a (x i) * ↑c (x j) * (↑p (update (update x i a_1) j a_2) * (↑b a_1 * ↑d a_2))
  exact ic fun _ => ic fun _ => by ring
def Anti (s : Finset (Fin 35)) (p:NN) := ∀ i∈s,∀ j∈s,i≠j → ∀ x,p.1 (x∘Equiv.swap i j)= -p.1 x
def EE (s : Finset (Fin 35)) := ∑ i∈s,RR i
lemma Ed (s u v p) : EE s u v p=∑ i∈s,RR i u v p := by simp [EE]
lemma Ea (s u v p q) : ip (EE s u v p) q=ip p (EE s v u q) := by simp [Ed,Ra]
lemma E2 (s a b c d p) : EE s a b (EE s c d p)=ip b c•EE s a d p+∑ i∈s,∑ j∈s,if i=j then 0 else RR i a b (RR j c d p) := by
  rw [Ed]; simp only [Ed,map_sum,smul_sum,← sum_add_distrib]
  --> ⊢ ∑ x ∈ s, ∑ x_1 ∈ s, (((RR x) a) b) ((((RR x_1) c) d) p) = ∑ x ∈ s, ((ip b) c • (((RR x) a) d) p + ∑ j ∈ s, if x = j then 0 else (((RR x) a) b) ((((RR j) c) d) p))
  refine sum_congr rfl fun i hi => ?_
  --> i : Fin 35;  hi : i ∈ s
  --> ⊢ ∑ x ∈ s, (((RR i) a) b) ((((RR x) c) d) p) = (ip b) c • (((RR i) a) d) p + ∑ j ∈ s, if i = j then 0 else (((RR i) a) b) ((((RR j) c) d) p)
  rw [← Rii,← add_sum_erase _ _ hi,sum_ite,filter_ne]; /-> ⊢ (((RR i) a) b) ((((RR i) c) d) p) + ∑ x ∈ s.erase i, (((RR i) a) b) ((((RR x) c) d) p) = (((RR i) a) b) ((((RR i) c) d) p) + (∑ x ∈ s with i = x, 0 + ∑ x ∈ s.erase i, (((RR i) a) b) ((((RR x) c) d) p)) -/ simp
lemma Ec (s a b c d p) : EE s a b (EE s c d p)=EE s c d (EE s a b p)+ip b c•EE s a d p-ip d a•EE s c b p := by
  have this (i j) : (if i=j then 0 else RR i a b (RR j c d p))=if j=i then 0 else RR j c d (RR i a b p) := by
    by_cases h:i=j
    --> h : i = j
    · simp [h]
    --> h : ¬i = j
    rw [if_neg h,if_neg (Ne.symm h)]; ext x
    --> x : Cf  ⊢ ↑((((RR i) a) b) ((((RR j) c) d) p)) x = ↑((((RR j) c) d) ((((RR i) a) b) p)) x
    rw [Rij h,Rij (Ne.symm h),← integral_prod_swap]; /-> ⊢ ↑a (x i) * ↑c (x j) * ∫ (z : Space × Space), ↑p (update (update x i z.swap.1) j z.swap.2) * (↑b z.swap.1 * ↑d z.swap.2) ∂volume.prod volume = ↑c (x j) * ↑a (x i) * ∫ (z : Space × Space), ↑p (update (update x j z.1) i z.2) * (↑d z.1 * ↑b z.2) ∂volume.prod volume -/ simp [update_comm h,mul_comm]
  rw [E2,E2,sum_comm]; simp only [this]; /-> ⊢ ((ip b) c • (((EE s) a) d) p + ∑ x ∈ s, ∑ x_1 ∈ s, if x = x_1 then 0 else (((RR x) c) d) ((((RR x_1) a) b) p)) = ((ip d) a • (((EE s) c) b) p + ∑ x ∈ s, ∑ x_1 ∈ s, if x = x_1 then 0 else (((RR x) c) d) ((((RR x_1) a) b) p)) + (ip b) c • (((EE s) a) d) p - (ip d) a • (((EE s) c) b) p -/ abel
lemma Ef {s p} (h : Anti s p) (a b c d) : EE s a b (EE s c d p)+EE s a d (EE s c b p)=ip b c•EE s a d p+ip d c•EE s a b p := by
  rw [E2,E2,add_add_add_comm,add_eq_left]; simp only [← sum_add_distrib]
  --> ⊢ ∑ x ∈ s, ∑ x_1 ∈ s, ((if x = x_1 then 0 else (((RR x) a) b) ((((RR x_1) c) d) p)) + if x = x_1 then 0 else (((RR x) a) d) ((((RR x_1) c) b) p)) = 0
  refine sum_eq_zero fun i hi => sum_eq_zero fun j hj => ?_
  --> i : Fin 35;  hi : i ∈ s;  j : Fin 35;  hj : j ∈ s
  --> ⊢ ((if i = j then 0 else (((RR i) a) b) ((((RR j) c) d) p)) + if i = j then 0 else (((RR i) a) d) ((((RR j) c) b) p)) = 0
  split_ifs with e
  --> e : i = j  ⊢ 0 + 0 = 0
  · simp
  --> e : ¬i = j  ⊢ (((RR i) a) b) ((((RR j) c) d) p) + (((RR i) a) d) ((((RR j) c) b) p) = 0
  ext x; simp only [Submodule.coe_add,Pi.add_apply,Rij e,← mul_add]
  --> x : Cf
  --> ⊢ ↑a (x i) * ↑c (x j) * (∫ (z : Space × Space), ↑p (update (update x i z.1) j z.2) * (↑b z.1 * ↑d z.2) ∂volume.prod volume + ∫ (z : Space × Space), ↑p (update (update x i z.1) j z.2) * (↑d z.1 * ↑b z.2) ∂volume.prod volume) = ↑0 x
  apply mul_eq_zero_of_right
  --> ⊢ ∫ (z : Space × Space), ↑p (update (update x i z.1) j z.2) * (↑b z.1 * ↑d z.2) ∂volume.prod volume + ∫ (z : Space × Space), ↑p (update (update x i z.1) j z.2) * (↑d z.1 * ↑b z.2) ∂volume.prod volume = 0
  rw [add_eq_zero_iff_eq_neg,← integral_prod_swap,← integral_neg]
  --> ⊢ ∫ (z : Space × Space), ↑p (update (update x i z.swap.1) j z.swap.2) * (↑b z.swap.1 * ↑d z.swap.2) ∂volume.prod volume = ∫ (a : Space × Space), -(↑p (update (update x i a.1) j a.2) * (↑d a.1 * ↑b a.2)) ∂volume.prod volume
  refine ic fun z => ?_
  --> z : Space × Space  ⊢ … = -(↑p (update (update x i z.1) j z.2) * (↑d z.1 * ↑b z.2))
  rw [← neg_mul,← h i hi j hj e,mul_comm (d.1 _)]; congr 1; apply congrArg p.1
  --> ⊢ update (update x i z.swap.1) j z.swap.2 = update (update x i z.1) j z.2 ∘ ⇑(Equiv.swap i j)
  funext k; simp only [comp,update_apply,Equiv.swap_apply_def,Prod.swap]; /-> k : Fin 35  ⊢ (if k = j then z.1 else if k = i then z.2 else x k) = if (if k = i then j else if k = j then i else k) = j then z.2 else if (if k = i then j else if k = j then i else k) = i then z.1 else x (if k = i then j else if k = j then i else k) -/ grind
lemma En2 {s p} (h : Anti s p) (u) : EE s u u (EE s u u p)=ip u u•EE s u u p := by
  linear_combination (norm:=module) (1/2:ℝ)•Ef h u u u u
attribute [irreducible] RR EE ip
lemma pauli1 {s p} (h : Anti s p) (n : ip p p=1) (u) : ip p (EE s u u p) ≤ ip u u := by
  have := ipp (EE s u u p-ip p (EE s u u p)•p)
  --> this : 0 ≤ (ip ((((EE s) u) u) p - (ip p) ((((EE s) u) u) p) • p)) ((((EE s) u) u) p - (ip p) ((((EE s) u) u) p) • p)
  simp [Ea,En2 h,n,ipc (EE s u u p) p] at this
  --> this : (ip p) ((((EE s) u) u) p) * (ip p) ((((EE s) u) u) p) ≤ (ip u) u * (ip p) ((((EE s) u) u) p)
  nlinarith [ipp u]
lemma hop1 {s p} (h : Anti s p) (n : ip p p=1) (u v) (hu : 0 < ip u u) (hv : ip u v^2 < ip u u*ip v v) {t:ℝ} (t0:0≤t) (t1:t≤1) :
    ip (EE s u v p) (EE s u v p)≤(1-t)*ip u u*ip p (EE s v v p)+t*(ip u u*ip v v-ip u v^2-ip v v*ip p (EE s u u p)+2*ip u v*ip p (EE s u v p)) := by
  obtain ⟨w,c,rfl,o⟩ : ∃ (w:N1) (c:ℝ),v=w+c•u ∧ ip u w=0 := ⟨v-(ip u v/ip u u)•u,_,(sub_add_cancel _ _).symm,by simp [hu.ne']⟩
  --> ⊢ (ip ((((EE s) u) (w + c • u)) p)) ((((EE s) u) (w + c • u)) p) ≤ (1 - t) * (ip u) u * (ip p) ((((EE s) (w + c • u)) (w + c • u)) p) + t * ((ip u) u * (ip (w + c • u)) (w + c • u) - (ip u) (w + c • u) ^ 2 - (ip (w + c • u)) (w + c • u) * (ip p) ((((EE s) u) u) p) + 2 * (ip u) (w + c • u) * (ip p) ((((EE s) u) (w + c • u)) p))
  have o' := (ipc w u).trans o
  --> o' : (ip w) u = 0
  have hw : 0 < ip w w := by simp [o,o'] at hv; /-> hv : (c * (ip u) u) ^ 2 < (ip u) u * ((ip w) w + c * (c * (ip u) u)) -/ nlinarith
  have cm (q) : EE s w w (EE s u u q)=EE s u u (EE s w w q) := by rw [Ec]; /-> ⊢ (((EE s) u) u) ((((EE s) w) w) q) + (ip w) u • (((EE s) w) u) q - (ip u) w • (((EE s) u) w) q = (((EE s) u) u) ((((EE s) w) w) q) -/ simp [o,o']
  have m2 : EE s u u (EE s u u (EE s w w p))=ip u u•EE s u u (EE s w w p) := by simp [← cm,En2 h]
  have a := ipp (EE s u u (EE s w w p))
  --> a : 0 ≤ (ip ((((EE s) u) u) ((((EE s) w) w) p))) ((((EE s) u) u) ((((EE s) w) w) p))
  have b := ipp (EE s u u (EE s w w p)-ip u u•EE s w w p-ip w w•EE s u u p+(ip u u*ip w w)•p)
  --> b : 0 ≤ (ip ((((EE s) u) u) ((((EE s) w) w) p) - (ip u) u • (((EE s) w) w) p - (ip w) w • (((EE s) u) u) p + ((ip u) u * (ip w) w) • p)) ((((EE s) u) u) ((((EE s) w) w) p) - (ip u) u • (((EE s) w) w) p - (ip w) w • (((EE s) u) u) p + ((ip u) u * (ip w) w) • p)
  have f1 := congrArg (ip p) (Ef h w u u w)
  --> f1 : (ip p) ((((EE s) w) u) ((((EE s) u) w) p) + (((EE s) w) w) ((((EE s) u) u) p)) = (ip p) ((ip u) u • (((EE s) w) w) p + (ip w) u • (((EE s) w) u) p)
  have f2 := congrArg (ip p) (Ef h u u u w)
  --> f2 : (ip p) ((((EE s) u) u) ((((EE s) u) w) p) + (((EE s) u) w) ((((EE s) u) u) p)) = (ip p) ((ip u) u • (((EE s) u) w) p + (ip w) u • (((EE s) u) u) p)
  have f3 := congrArg (ip p) (Ec s u u u w p)
  --> f3 : (ip p) ((((EE s) u) u) ((((EE s) u) w) p)) = (ip p) ((((EE s) u) w) ((((EE s) u) u) p) + (ip u) u • (((EE s) u) w) p - (ip w) u • (((EE s) u) u) p)
  have f4 : ip p (EE s w u p)=ip p (EE s u w p) := by rw [ipc,Ea]
  have f5 : ip p (EE s w u (EE s u u p))=ip p (EE s u u (EE s u w p)) := by rw [ipc,Ea,Ea]
  simp only [map_add,map_sub,map_smul,LinearMap.add_apply,LinearMap.sub_apply,LinearMap.smul_apply,smul_eq_mul,Ea,cm,En2 h,m2,n,o,o',f4,f5] at a b f1 f2 f3 ⊢
  --> a : 0 ≤ (ip u) u * ((ip w) w * (ip p) ((((EE s) u) u) ((((EE s) w) w) p)))
  --> f1 : (ip p) ((((EE s) w) u) ((((EE s) u) w) p)) + (ip p) ((((EE s) u) u) ((((EE s) w) w) p)) = (ip u) u * (ip p) ((((EE s) w) w) p) + 0 * (ip p) ((((EE s) u) w) p)
  --> f2 : (ip p) ((((EE s) u) u) ((((EE s) u) w) p)) + (ip p) ((((EE s) u) w) ((((EE s) u) u) p)) = (ip u) u * (ip p) ((((EE s) u) w) p) + 0 * (ip p) ((((EE s) u) u) p)
  --> f3 : … = (ip p) ((((EE s) u) w) ((((EE s) u) u) p)) + (ip u) u * (ip p) ((((EE s) u) w) p) - 0 * (ip p) ((((EE s) u) u) p)
  --> ⊢ (long)
  generalize ip p (EE s u u (EE s w w p))=X at *
  --> X : ℝ;  a : 0 ≤ (ip u) u * ((ip w) w * X)
  --> f1 : (ip p) ((((EE s) w) u) ((((EE s) u) w) p)) + X = (ip u) u * (ip p) ((((EE s) w) w) p) + 0 * (ip p) ((((EE s) u) w) p)
  --> ⊢ (long)
  have a' : 0≤X := le_of_mul_le_mul_left (by linarith) (mul_pos hu hw)
  have b' : 0≤X-ip u u*ip p (EE s w w p)-ip w w*ip p (EE s u u p)+ip u u*ip w w := le_of_mul_le_mul_left (by linarith) (mul_pos hu hw)
  linear_combination t*b'+mul_nonneg (sub_nonneg.2 t1) a'+f1+c*f2+c*f3
def BB (p:NN) : N1 →ₗ[ℝ] N1 →ₗ[ℝ] NN := (EE univ).compr₂ (LinearMap.applyₗ p)
def ga (p:NN) : N1 →ₗ[ℝ] N1 →ₗ[ℝ] ℝ := (BB p).compr₂ (ip p)
lemma Bdd (p u v) : BB p u v=EE univ u v p := rfl
lemma gad (p u v) : ga p u v=ip p (EE univ u v p) := rfl
lemma gac (p u v) : ga p u v=ga p v u := by rw [gad,gad,ipc,Ea]
def St (p:NN) := ip p p=1 ∧ ∃ s,Anti s p ∧ Anti sᶜ p
lemma Esp (s u v p) : EE univ u v p=EE s u v p+EE sᶜ u v p := by simp only [Ed,sum_add_sum_compl]
lemma pauli {p} (h : St p) (u) : ga p u u≤2*ip u u := by
  obtain ⟨n,s,a,b⟩ := h
  --> n : (ip p) p = 1;  s : Finset (Fin 35);  a : Anti s p;  b : Anti sᶜ p
  rw [gad,Esp s,map_add]; /-> ⊢ (ip p) ((((EE s) u) u) p) + (ip p) ((((EE sᶜ) u) u) p) ≤ 2 * (ip u) u -/ linarith [pauli1 a n u,pauli1 b n u]
def BT (p:NN) (r:ℝ) : N1 →ₗ[ℝ] N1 →ₗ[ℝ] NN := BB p+(-r)•(BB p).flip
lemma BTd (p r u v) : BT p r u v=BB p u v-r•BB p v u := by simp only [BT,LinearMap.add_apply,LinearMap.smul_apply,LinearMap.flip_apply]; /-> ⊢ ((BB p) u) v + -r • ((BB p) v) u = ((BB p) u) v - r • ((BB p) v) u -/ module
lemma hop {p} (h : St p) (u v) (hu : 0 < ip u u) (hv : ip u v^2 < ip u u*ip v v) {t:ℝ} (t0:0≤t) (t1:t≤1) (r:ℝ) :
    ip (BT p r u v) (BT p r u v)≤2*((1-t*(1+r^2))*ip u u*ga p v v+2*(t*(1+r^2))*(ip u u*ip v v-ip u v^2)-(t*(1+r^2)-r^2)*ip v v*ga p u u+2*(t*(1+r^2)-r)*ip u v*ga p u v) := by
  obtain ⟨n,s,a,b⟩ := h
  --> n : (ip p) p = 1;  s : Finset (Fin 35);  a : Anti s p;  b : Anti sᶜ p
  have k {s} (a:Anti s p) : ip (EE s u v p-r•EE s v u p) (EE s u v p-r•EE s v u p)=(1+r^2)*ip (EE s u v p) (EE s u v p)+r^2*(ip v v*ip p (EE s u u p)-ip u u*ip p (EE s v v p))-2*r*ip u v*ip p (EE s u v p) := by
    have f := congrArg (ip p) (Ef a u v u v); have g := congrArg (ip p) (Ec s u v v u p)
    --> f : (ip p) ((((EE s) u) v) ((((EE s) u) v) p) + (((EE s) u) v) ((((EE s) u) v) p)) = (ip p) ((ip v) u • (((EE s) u) v) p + (ip v) u • (((EE s) u) v) p)
    --> g : (ip p) ((((EE s) u) v) ((((EE s) v) u) p)) = (ip p) ((((EE s) v) u) ((((EE s) u) v) p) + (ip v) v • (((EE s) u) u) p - (ip u) u • (((EE s) v) v) p)
    simp only [map_add,map_sub,map_smul,LinearMap.sub_apply,LinearMap.smul_apply,smul_eq_mul,ipc v u,ipc (EE s u v p) (EE s v u p)] at f g ⊢
    --> f : (ip p) ((((EE s) u) v) ((((EE s) u) v) p)) + (ip p) ((((EE s) u) v) ((((EE s) u) v) p)) = (ip u) v * (ip p) ((((EE s) u) v) p) + (ip u) v * (ip p) ((((EE s) u) v) p)
    --> g : … = (ip p) ((((EE s) v) u) ((((EE s) u) v) p)) + (ip v) v * (ip p) ((((EE s) u) u) p) - (ip u) u * (ip p) ((((EE s) v) v) p)
    --> ⊢ … - r * (ip ((((EE s) v) u) p)) ((((EE s) u) v) p) - r * ((ip ((((EE s) v) u) p)) ((((EE s) u) v) p) - r * (ip ((((EE s) v) u) p)) ((((EE s) v) u) p)) = (1 + r ^ 2) * (ip ((((EE s) u) v) p)) ((((EE s) u) v) p) + … - …
    simp only [Ea]; /-> ⊢ (ip p) ((((EE s) v) u) ((((EE s) u) v) p)) - r * (ip p) ((((EE s) u) v) ((((EE s) u) v) p)) - r * ((ip p) ((((EE s) u) v) ((((EE s) u) v) p)) - r * (ip p) ((((EE s) u) v) ((((EE s) v) u) p))) = (1 + r ^ 2) * (ip p) ((((EE s) v) u) ((((EE s) u) v) p)) + … - … -/ linear_combination r^2*g-r*f
  have q (x y:NN) : ip (x+y) (x+y)≤2*(ip x x+ip y y) := by have := ipp (x-y); simp at this ⊢; /-> this : (ip y) x ≤ (ip x) x - (ip x) y + (ip y) y  ⊢ (ip x) x + (ip x) y + ((ip y) x + (ip y) y) ≤ 2 * ((ip x) x + (ip y) y) -/ linarith
  rw [show BT p r u v=(EE s u v p-r•EE s v u p)+(EE sᶜ u v p-r•EE sᶜ v u p) by simp only [BTd,Bdd,Esp s]; /-> ⊢ (((EE s) u) v) p + (((EE sᶜ) u) v) p - r • ((((EE s) v) u) p + (((EE sᶜ) v) u) p) = … -/ module]
  --> ⊢ (ip ((((EE s) u) v) p - r • (((EE s) v) u) p + ((((EE sᶜ) u) v) p - r • (((EE sᶜ) v) u) p))) ((((EE s) u) v) p - r • (((EE s) v) u) p + ((((EE sᶜ) u) v) p - r • (((EE sᶜ) v) u) p)) ≤ …
  refine (q _ _).trans ?_
  --> ⊢ 2 * ((ip ((((EE s) u) v) p - r • (((EE s) v) u) p)) ((((EE s) u) v) p - r • (((EE s) v) u) p) + (ip …) …) ≤ …
  rw [k a,k b]; simp only [gad,Esp s,map_add]
  linear_combination 2*(1+r^2)*(hop1 a n u v hu hv t0 t1+hop1 b n u v hu hv t0 t1)
lemma com1 (p a b c d) : ip (BB p a b) (BB p c d)=ip (BB p d c) (BB p b a)+ip a c*ga p b d-ip b d*ga p a c := by
  rw [gac p a c]; simp only [Bdd,Ea,gad]; rw [Ec]; /-> ⊢ (ip p) ((((EE univ) c) d) ((((EE univ) b) a) p) + (ip a) c • (((EE univ) b) d) p - (ip d) b • (((EE univ) c) a) p) = (ip p) ((((EE univ) c) d) ((((EE univ) b) a) p)) + (ip a) c * (ip p) ((((EE univ) b) d) p) - (ip b) d * (ip p) ((((EE univ) c) a) p) -/ simp [ipc d b]
def GG (p:NN) (g : Space → ℝ) (h : Bd g) (c:ℝ) : NN := ⟨fun x => (∑ i,g (x i)+c)*p.1 x,(nn p).mul ((Bd.sum _ fun i _ => h.comp (measurable_pi_apply i)).add (Bd.const c))⟩
lemma com2 (p g h c u v) : ip (GG p g h c) (BB p u v)=ip (GG p g h c) (BB p v u)+ga p (mu g h u) v-ga p (mu g h v) u := by
  rw [ipc _ (BB p v u),gac p (mu g h v)]; simp only [Bdd,Ea,gad]; simp only [Ed,map_sum,← sum_add_distrib,← sum_sub_distrib]
  --> ⊢ ∑ x, (ip (GG p g h c)) ((((RR x) u) v) p) = ∑ x, ((ip p) ((((RR x) u) v) (GG p g h c)) + (ip p) ((((RR x) (mu g h u)) v) p) - (ip p) ((((RR x) u) (mu g h v)) p))
  refine sc fun i _ => ?_
  --> i : Fin 35;  x✝ : i ∈ univ
  --> ⊢ (ip (GG p g h c)) ((((RR i) u) v) p) = (ip p) ((((RR i) u) v) (GG p g h c)) + (ip p) ((((RR i) (mu g h u)) v) p) - (ip p) ((((RR i) u) (mu g h v)) p)
  rw [← map_add,← map_sub,ipd,ipd]; refine ic fun x => ?_
  --> x : Cf
  --> ⊢ ↑(GG p g h c) x * ↑((((RR i) u) v) p) x = ↑p x * ↑((((RR i) u) v) (GG p g h c) + (((RR i) (mu g h u)) v) p - (((RR i) u) (mu g h v)) p) x
  have : ∫ y,v.1 y*(GG p g h c).1 (update x i y)=(∫ y,(mu g h v).1 y*p.1 (update x i y))+(∑ j,g (x j)+c-g (x i))*∫ y,v.1 y*p.1 (update x i y) := by
    rw [← integral_const_mul,← integral_add (upi ..) ((upi ..).const_mul _)]
    --> ⊢ … = ∫ (a : Space), ↑(mu g h v) a * ↑p (update x i a) + (∑ j, g (x j) + c - g (x i)) * (↑v a * ↑p (update x i a))
    refine ic fun y => ?_
    --> y : Space
    --> ⊢ ↑v y * ↑(GG p g h c) (update x i y) = ↑(mu g h v) y * ↑p (update x i y) + (∑ j, g (x j) + c - g (x i)) * (↑v y * ↑p (update x i y))
    simp only [GG,mu,Fin.sum_univ_succAbove _ i,update_self,update_of_ne (Fin.succAbove_ne _ _)]; /-> ⊢ ↑v y * ((g y + ∑ x_1, g (x (i.succAbove x_1)) + c) * ↑p (update x i y)) = g y * ↑v y * ↑p (update x i y) + (g (x i) + ∑ x_1, g (x (i.succAbove x_1)) + c - g (x i)) * (↑v y * ↑p (update x i y)) -/ ring
  simp only [Submodule.coe_add,Submodule.coe_sub,Pi.add_apply,Pi.sub_apply,Rd,this]
  --> ⊢ ↑(GG p g h c) x * (↑u (x i) * ∫ (y : Space), ↑v y * ↑p (update x i y)) = ↑p x * ((↑u (x i) * ((∫ (y : Space), ↑(mu g h v) y * ↑p (update x i y)) + (∑ j, g (x j) + c - g (x i)) * ∫ (y : Space), ↑v y * ↑p (update x i y)) + ↑(mu g h u) (x i) * ∫ (y : Space), ↑v y * ↑p (update x i y)) - ↑u (x i) * ∫ (y : Space), ↑(mu g h v) y * ↑p (update x i y))
  simp only [GG,mu]; /-> ⊢ (∑ i, g (x i) + c) * ↑p x * … = ↑p x * ((↑u (x i) * ((∫ (y : Space), g y * ↑v y * ↑p (update x i y)) + (∑ i, g (x i) + c - g (x i)) * …) + g (x i) * ↑u (x i) * …) - ↑u (x i) * ∫ (y : Space), g y * ↑v y * ↑p (update x i y)) -/ ring
attribute [irreducible] BB ga BT
end
end
section
open MeasureTheory Finset
noncomputable section
structure Grid where
  n : ℕ
  r : ℕ → ℝ
  z : r 0=0
  m : ∀ i<n,r i<r (i+1)
  np : 0<n
  A : Space
def dir (x:Space) : Sp := ⟨if x=0 then pole else ‖x‖⁻¹•x,by split_ifs with h; exact pole.2; simp [norm_smul,h]⟩
@[fun_prop] lemma dirm : Measurable dir := Measurable.subtype_mk (Measurable.ite (measurableSet_singleton 0) (by fun_prop) (by fun_prop))
lemma dirs (z:Sp) {r:ℝ} (h:0<r) : dir (r•z.1)=z := by
  apply Subtype.ext; /-> ⊢ ↑(dir (r • ↑z)) = ↑z -/ simp [dir,nsm z h.le,h.ne',ne_zero_of_mem_unit_sphere z,smul_smul]
lemma sdir (x) : ‖x‖•(dir x).1=x := by by_cases h:x=0 <;> simp [dir,h,smul_smul]
lemma Yb (l m) (A:Space) : Bd fun x => Y l m (dir (x-A)) := ⟨(YC ⟨l,m⟩).continuous.measurable.comp (dirm.comp (measurable_id.sub_const A)),_,fun x => (YC ⟨l,m⟩).norm_coe_le_norm _⟩
abbrev Sq := ℕ → ℝ
namespace Grid
variable (G:Grid)
lemma le {i j} (h:i≤j) (k:j≤G.n) : G.r i≤G.r j := by
  induction j,h using Nat.le_induction with
  --> k : i ≤ G.n  ⊢ G.r i ≤ G.r i
  | base => rfl
  --> ih : j ≤ G.n → G.r i ≤ G.r j;  k : j + 1 ≤ G.n  ⊢ G.r i ≤ G.r (j + 1)
  | succ j _ ih => exact (ih (by omega)).trans (G.m j k).le
lemma nn {i} (h:i≤G.n) : 0≤G.r i := G.z ▸ G.le i.zero_le h
def cell (i:ℕ) (t:ℝ) := i<G.n ∧ G.r i<t ∧ t≤G.r (i+1)
def out (t:ℝ) := t≤0 ∨ G.r G.n<t
lemma cpos {i t} (h:G.cell i t) : 0<t := (G.nn h.1.le).trans_lt h.2.1
lemma cle {i t} (h:G.cell i t) : t≤G.r G.n := h.2.2.trans (G.le h.1 le_rfl)
lemma cs (t) : G.out t ∨ ∃ i,G.cell i t := by
  rw [out,or_iff_not_imp_left]; intro h; push Not at h; by_contra! k
  --> h : 0 < t ∧ t ≤ G.r G.n;  k : ∀ (i : ℕ), ¬G.cell i t  ⊢ False
  have this (i) (hi:i≤G.n) : G.r i<t := by
    induction i with
    --> hi : 0 ≤ G.n  ⊢ G.r 0 < t
    | zero => rw [G.z]; /-> ⊢ 0 < t -/ exact h.1
    --> ih : i ≤ G.n → G.r i < t;  hi : i + 1 ≤ G.n  ⊢ G.r (i + 1) < t
    | succ i ih => by_contra! e; /-> e : t ≤ G.r (i + 1)  ⊢ False -/ exact k i ⟨hi,ih (by omega),e⟩
  linarith [this _ le_rfl]
def pc (p:Sq) (t:ℝ) := ∑ i∈range G.n,(Set.Ioc (G.r i) (G.r (i+1))).indicator (fun _ => p i) t
lemma pcc {i t} (h:G.cell i t) (p) : G.pc p t=p i := by
  rw [pc,sum_eq_single_of_mem i (mem_range.2 h.1)]
  --> ⊢ (Set.Ioc (G.r i) (G.r (i + 1))).indicator (fun x => p i) t = p i
  · simp [h.2]
  --> ⊢ ∀ b ∈ range G.n, b ≠ i → (Set.Ioc (G.r b) (G.r (b + 1))).indicator (fun x => p b) t = 0
  refine fun j hj e => Set.indicator_of_notMem (fun k => ?_) _
  --> j : ℕ;  hj : j ∈ range G.n;  e : j ≠ i;  k : t ∈ Set.Ioc (G.r j) (G.r (j + 1))  ⊢ False
  rcases e.lt_or_gt with e|e
  --> e : j < i
  · linarith [G.le (i:=j+1) e h.1.le,k.2,h.2.1]
  --> e : i < j
  · linarith [G.le (i:=i+1) e (mem_range.1 hj).le,k.1,h.2.2]
lemma pco {t} (h:G.out t) (p) : G.pc p t=0 := sum_eq_zero fun i hi => Set.indicator_of_notMem (fun k => by
  --> ⊢ False
  have c : G.cell i t := ⟨mem_range.1 hi,k⟩
  rcases h with h|h <;> linarith [G.cpos c,G.cle c]) _
lemma pcb (p) : Bd fun x => G.pc p ‖x-G.A‖ := Bd.comp (f:=G.pc p) (Bd.sum _ fun i _ => ⟨measurable_const.indicator measurableSet_Ioc,|p i|,fun x => by unfold Set.indicator; split_ifs <;> simp⟩) (by fun_prop)
lemma pol {f : Space → ℝ} (h : Integrable f) (F : ℕ → ℝ → ℝ) (o : ∀ x,G.out ‖x-G.A‖ → f x=0)
    (e : ∀ i t,G.cell i t → ∫ z:Sp,area*t^2*f (G.A+t•z.1) ∂σ=F i t) : ∫ x,f x=∑ i∈range G.n,∫ t in G.r i..G.r (i+1),F i t := by
  obtain ⟨a,b⟩ := polar (h.comp_add_left G.A)
  --> a : IntegrableOn (fun r => r ^ 2 * ∫ (z : ↑Sp), f (G.A + r • ↑z) ∂σ) (Set.Ioi 0) volume
  --> b : ∫ (x : Space), f (G.A + x) = area * ∫ (r : ℝ) in Set.Ioi 0, r ^ 2 * ∫ (z : ↑Sp), f (G.A + r • ↑z) ∂σ
  rw [integral_add_left_eq_self] at b
  --> b : ∫ (x : Space), f x = area * ∫ (r : ℝ) in Set.Ioi 0, r ^ 2 * ∫ (z : ↑Sp), f (G.A + r • ↑z) ∂σ
  rw [b,setIntegral_eq_of_subset_of_forall_diff_eq_zero (s:=Set.Ioc (G.r 0) (G.r G.n)) measurableSet_Ioi (by rw [G.z]; exact Set.Ioc_subset_Ioi_self),← intervalIntegral.integral_of_le (G.le (Nat.zero_le _) le_rfl),← intervalIntegral.sum_integral_adjacent_intervals,mul_sum]
  --> ⊢ ∑ i ∈ range G.n, area * ∫ (x : ℝ) in G.r i..G.r (i + 1), x ^ 2 * ∫ (z : ↑Sp), f (G.A + x • ↑z) ∂σ = …
  · refine sc fun i hi => ?_
    --> i : ℕ;  hi : i ∈ range G.n
    --> ⊢ area * ∫ (x : ℝ) in G.r i..G.r (i + 1), x ^ 2 * ∫ (z : ↑Sp), f (G.A + x • ↑z) ∂σ = ∫ (t : ℝ) in G.r i..G.r (i + 1), F i t
    rw [mem_range] at hi
    --> hi : i < G.n
    simp only [intervalIntegral.integral_of_le (G.m i hi).le,← integral_const_mul,← mul_assoc]
    --> ⊢ ∫ (a : ℝ) in Set.Ioc (G.r i) (G.r (i + 1)), ∫ (a_1 : ↑Sp), area * a ^ 2 * f (G.A + a • ↑a_1) ∂σ ∂volume = ∫ (t : ℝ) in Set.Ioc (G.r i) (G.r (i + 1)), F i t ∂volume
    exact setIntegral_congr_fun measurableSet_Ioc fun t h => e i t ⟨hi,h⟩
  --> ⊢ ∀ k < G.n, IntervalIntegrable (fun x => x ^ 2 * ∫ (z : ↑Sp), f (G.A + x • ↑z) ∂σ) volume (G.r k) (G.r (k + 1))
  · exact fun i hi => (intervalIntegrable_iff_integrableOn_Ioc_of_le (G.m i hi).le).2 (a.mono_set fun t h => G.cpos ⟨hi,h⟩)
  --> ⊢ ∀ x ∈ Set.Ioi 0 \ Set.Ioc (G.r 0) (G.r G.n), x ^ 2 * ∫ (z : ↑Sp), f (G.A + x • ↑z) ∂σ = 0
  rintro t ⟨(h:0<t),k⟩
  --> t : ℝ;  h : 0 < t;  k : t ∉ Set.Ioc (G.r 0) (G.r G.n)  ⊢ t ^ 2 * ∫ (z : ↑Sp), f (G.A + t • ↑z) ∂σ = 0
  rw [ic fun z => o _ (Or.inr (by simpa [nsm z h.le,G.z,h] using k))]; /-> ⊢ t ^ 2 * ∫ (x : ↑Sp), 0 ∂σ = 0 -/ simp
def h (i:ℕ) := G.r (i+1)-G.r i
def wt (i:ℕ) := if i=0 then 0 else G.h i
def rd (p q:Sq) := ∑ i∈range G.n,G.wt i*p i*q i
def gf (a:Ix) (p:Sq) (x:Space) := G.pc p ‖x-G.A‖*Y a.1 a.2 (dir (x-G.A))
lemma gb (a p) : Bd (G.gf a p) := (G.pcb p).mul (Yb ..)
def wv (x:Space) := G.pc (fun i => if i=0 then 0 else 1) ‖x-G.A‖/‖x-G.A‖/√area
lemma wvn : Nice G.wv := by
  have p : 0<G.r 1 := G.z ▸ G.m 0 G.np
  refine ⟨⟨((G.pcb _).1.div (by fun_prop)).div_const _,1/G.r 1/√area,fun x => ?_⟩,G.r G.n+‖G.A‖,fun x h => ?_⟩
  --> x : Space  ⊢ |G.wv x| ≤ 1 / G.r 1 / √area
  · unfold wv
    --> ⊢ |G.pc (fun i => if i = 0 then 0 else 1) ‖x - G.A‖ / ‖x - G.A‖ / √area| ≤ 1 / G.r 1 / √area
    obtain h|⟨i,h⟩ := G.cs ‖x-G.A‖
    --> h : G.out ‖x - G.A‖
    · simp [G.pco h]; /-> ⊢ 0 ≤ (G.r 1)⁻¹ / √area -/ positivity
    --> i : ℕ;  h : G.cell i ‖x - G.A‖
    rw [G.pcc h]; split_ifs
    --> h✝ : i = 0  ⊢ |0 / ‖x - G.A‖ / √area| ≤ 1 / G.r 1 / √area
    · simp; positivity
    --> h✝ : ¬i = 0  ⊢ |1 / ‖x - G.A‖ / √area| ≤ 1 / G.r 1 / √area
    rw [abs_of_nonneg (by positivity)]; gcongr; /-> ⊢ G.r 1 ≤ ‖x - G.A‖ -/ exact (G.le (by omega) h.1.le).trans h.2.1.le
  --> x : Space;  h : G.wv x ≠ 0  ⊢ ‖x‖ ≤ G.r G.n + ‖G.A‖
  contrapose! h; rw [wv,G.pco (Or.inr (by linarith [norm_sub_norm_le x G.A]))]; /-> h : G.r G.n + ‖G.A‖ < ‖x‖  ⊢ 0 / ‖x - G.A‖ / √area = 0 -/ simp
def W (a:Ix) : Sq →ₗ[ℝ] N1 := ⟨⟨fun p => ⟨_,G.wvn.mul (G.gb a p)⟩,fun p q => by
  --> ⊢ ⟨fun x => G.gf a (p + q) x * G.wv x, ⋯⟩ = ⟨fun x => G.gf a p x * G.wv x, ⋯⟩ + ⟨fun x => G.gf a q x * G.wv x, ⋯⟩
  ext x; obtain h|⟨i,h⟩ := G.cs ‖x-G.A‖; simp [gf,G.pco h]; simp [gf,G.pcc h,add_mul]⟩,fun c p => by
  --> ⊢ { toFun := fun p => ⟨fun x => G.gf a p x * G.wv x, ⋯⟩, map_add' := ⋯ }.toFun (c • p) = (RingHom.id ℝ) c • { toFun := fun p => ⟨fun x => G.gf a p x * G.wv x, ⋯⟩, map_add' := ⋯ }.toFun p
  ext x; obtain h|⟨i,h⟩ := G.cs ‖x-G.A‖; simp [gf,G.pco h]; /-> x : Space;  i : ℕ;  h : G.cell i ‖x - G.A‖  ⊢ ↑(… (c • p)) x = ↑((RingHom.id ℝ) c • …) x -/ simp [gf,G.pcc h,mul_assoc]⟩
lemma Wd (a p x) : (G.W a p).1 x=G.gf a p x*G.wv x := rfl
lemma Wo (a p x) (h:G.out ‖x-G.A‖) : (G.W a p).1 x=0 := by simp [Wd,gf,G.pco h]
lemma Wc {i t} (h:G.cell i t) (a p) (z:Sp) : (G.W a p).1 (G.A+t•z.1)=if i=0 then 0 else p i*Y a.1 a.2 z/t/√area := by
  simp only [Wd,gf,wv,add_sub_cancel_left,nsm z (G.cpos h).le,dirs z (G.cpos h),G.pcc h]; /-> ⊢ p i * Y a.fst a.snd ↑z * ((if i = 0 then 0 else 1) / t / √area) = … -/ split_ifs <;> ring
lemma Wi {a b n k} (ha:a∈ix n) (hb:b∈ix k) (p q) : ip (G.W a p) (G.W b q)=if a=b then G.rd p q else 0 := by
  rw [ipd,G.pol (ni _ _) (fun i _ => (if i=0 then 0 else p i*q i)*∫ z:Sp,Y a.1 a.2 z*Y b.1 b.2 z ∂σ) (fun x h => by simp [G.Wo _ _ x h])]
  --> ⊢ ∑ i ∈ range G.n, ∫ (t : ℝ) in G.r i..G.r (i + 1), (if i = 0 then 0 else p i * q i) * ∫ (z : ↑Sp), Y a.fst a.snd ↑z * Y b.fst b.snd ↑z ∂σ = if a = b then G.rd p q else 0
  · simp only [Yo' ha hb,intervalIntegral.integral_const]; split_ifs
    --> h✝ : a = b
    --> ⊢ ∑ x ∈ range G.n, (G.r (x + 1) - G.r x) • ((if x = 0 then 0 else p x * q x) * 1) = G.rd p q
    · refine sc fun i _ => ?_; /-> i : ℕ;  x✝ : i ∈ range G.n  ⊢ (G.r (i + 1) - G.r i) • ((if i = 0 then 0 else p i * q i) * 1) = G.wt i * p i * q i -/ simp [wt,h,mul_assoc]
    --> h✝ : ¬a = b  ⊢ ∑ x ∈ range G.n, (G.r (x + 1) - G.r x) • ((if x = 0 then 0 else p x * q x) * 0) = 0
    simp
  --> ⊢ ∀ (i : ℕ) (t : ℝ), G.cell i t → ∫ (z : ↑Sp), area * t ^ 2 * (↑((G.W a) p) (G.A + t • ↑z) * ↑((G.W b) q) (G.A + t • ↑z)) ∂σ = (if i = 0 then 0 else p i * q i) * ∫ (z : ↑Sp), Y a.fst a.snd ↑z * Y b.fst b.snd ↑z ∂σ
  intro i t h; rw [← integral_const_mul]; refine ic fun z => ?_
  --> i : ℕ;  t : ℝ;  h : G.cell i t;  z : ↑Sp
  --> ⊢ … = (if i = 0 then 0 else p i * q i) * (Y a.fst a.snd ↑z * Y b.fst b.snd ↑z)
  have := G.cpos h; have := area_pos
  --> this✝ : 0 < t;  this : 0 < area
  simp only [G.Wc h]; split_ifs; simp; field_simp; rw [Real.sq_sqrt this.le]; /-> h✝ : ¬i = 0  ⊢ area * p i * Y a.fst a.snd ↑z * q i * Y b.fst b.snd ↑z = p i * Y a.fst a.snd ↑z * area * q i * Y b.fst b.snd ↑z -/ ring
lemma Wg {la} (h : Lam la) (j k) {c n} (hc:c∈ix n) (g p) : ∑ M∈ms j,∑ m∈ms k,Tg ⟨j,M⟩ ⟨k,m⟩ c•mu _ (G.gb ⟨j,M⟩ g) (G.W ⟨k,m⟩ p)=la j k c.1•G.W c (g*p) := by
  ext x; simp only [Submodule.coe_sum,Finset.sum_apply,Submodule.coe_smul,Pi.smul_apply,smul_eq_mul,mu,Wd,gf]
  --> x : Space
  --> ⊢ ∑ x_1 ∈ ms j, ∑ x_2 ∈ ms k, Tg ⟨j, x_1⟩ ⟨k, x_2⟩ c * (G.pc g ‖x - G.A‖ * Y j x_1 ↑(dir (x - G.A)) * (G.pc p ‖x - G.A‖ * Y k x_2 ↑(dir (x - G.A)) * G.wv x)) = la j k c.fst * (G.pc (g * p) ‖x - G.A‖ * Y c.fst c.snd ↑(dir (x - G.A)) * G.wv x)
  obtain e|⟨i,e⟩ := G.cs ‖x-G.A‖
  --> e : G.out ‖x - G.A‖
  · simp [G.pco e]
  --> i : ℕ;  e : G.cell i ‖x - G.A‖
  simp only [G.pcc e,Pi.mul_apply]
  --> ⊢ ∑ x_1 ∈ ms j, ∑ x_2 ∈ ms k, Tg ⟨j, x_1⟩ ⟨k, x_2⟩ c * (g i * Y j x_1 ↑(dir (x - G.A)) * (p i * Y k x_2 ↑(dir (x - G.A)) * G.wv x)) = la j k c.fst * (g i * p i * Y c.fst c.snd ↑(dir (x - G.A)) * G.wv x)
  trans la j k c.1*Y c.1 c.2 (dir (x-G.A))*(g i*p i*G.wv x)
  --> ⊢ … = la j k c.fst * Y c.fst c.snd ↑(dir (x - G.A)) * (g i * p i * G.wv x)
  · rw [← h.a j k hc]; simp only [sum_mul]; /-> ⊢ … = ∑ x_1 ∈ ms j, ∑ i_1 ∈ ms k, Tg ⟨j, x_1⟩ ⟨k, i_1⟩ c * (Y j x_1 ↑(dir (x - G.A)) * Y k i_1 ↑(dir (x - G.A))) * (g i * p i * G.wv x) -/ srng
  --> ⊢ la j k c.fst * Y c.fst c.snd ↑(dir (x - G.A)) * (g i * p i * G.wv x) = …
  ring
attribute [irreducible] W
def Ga (p:NN) (l:ℕ) : Sq →ₗ[ℝ] Sq →ₗ[ℝ] ℝ := ∑ m∈ms l,(ga p).compl₁₂ (G.W ⟨l,m⟩) (G.W ⟨l,m⟩)
lemma Gad (p l u v) : G.Ga p l u v=∑ m∈ms l,ga p (G.W ⟨l,m⟩ u) (G.W ⟨l,m⟩ v) := by simp [Ga]
attribute [irreducible] Ga
def be (p:NN) (n k:ℕ) (u v:ℕ → Sq) (c:Ix) : NN := ∑ a∈ix n,∑ b∈ix k,Tg c a b•BB p (G.W a (u a.1)) (G.W b (v b.1))
lemma be' (p n k u v c) : G.be p k n v u c=∑ a∈ix n,∑ b∈ix k,Tg c a b•BB p (G.W b (v b.1)) (G.W a (u a.1)) := by rw [be,sum_comm]; /-> ⊢ ∑ y ∈ ix n, ∑ x ∈ ix k, Tg c x y • ((BB p) ((G.W x) (v x.fst))) ((G.W y) (u y.fst)) = … -/ simp only [Tg_comm c]
lemma c1a {la} (h : Lam la) (p n k L) (u v u' v':ℕ → Sq) :
    ∑ M∈ms L,∑ a∈ix n,∑ b∈ix k,∑ c∈ix n,∑ d∈ix k,Tg ⟨L,M⟩ a b*Tg ⟨L,M⟩ c d*(ip (G.W a (u a.1)) (G.W c (u' c.1))*ga p (G.W b (v b.1)) (G.W d (v' d.1)))
    =∑ l∈range k,∑ i∈range n,la L i l*G.rd (u i) (u' i)*G.Ga p l (v l) (v' l) := by
  trans ∑ i∈range n,∑ b∈ix k,∑ d∈ix k,(∑ M∈ms L,∑ m∈ms i,Tg ⟨L,M⟩ ⟨i,m⟩ b*Tg ⟨L,M⟩ ⟨i,m⟩ d)*(G.rd (u i) (u' i)*ga p (G.W b (v b.1)) (G.W d (v' d.1)))
  --> ⊢ … = ∑ i ∈ range n, ∑ b ∈ ix k, ∑ d ∈ ix k, (∑ M ∈ ms L, ∑ m ∈ ms i, Tg ⟨L, M⟩ ⟨i, m⟩ b * Tg ⟨L, M⟩ ⟨i, m⟩ d) * (G.rd (u i) (u' i) * ((ga p) ((G.W b) (v b.fst))) ((G.W d) (v' d.fst)))
  · rw [sc fun M _ => sc fun a ha => sc fun b _ => by rw [sum_eq_single_of_mem a ha fun c hc e => by simp [G.Wi ha hc,e.symm],G.Wi ha ha,if_pos rfl]]
    --> ⊢ ∑ x ∈ ms L, ∑ x_1 ∈ ix n, ∑ x_2 ∈ ix k, ∑ d ∈ ix k, Tg ⟨L, x⟩ x_1 x_2 * Tg ⟨L, x⟩ x_1 d * (G.rd (u x_1.fst) (u' x_1.fst) * ((ga p) ((G.W x_2) (v x_2.fst))) ((G.W d) (v' d.fst))) = …
    rw [sum_comm,six]; refine sc fun i _ => ?_
    --> i : ℕ;  x✝ : i ∈ range n
    --> ⊢ ∑ m ∈ ms i, ∑ x ∈ ms L, ∑ x_1 ∈ ix k, ∑ d ∈ ix k, Tg ⟨L, x⟩ ⟨i, m⟩ x_1 * Tg ⟨L, x⟩ ⟨i, m⟩ d * (G.rd (u ⟨i, m⟩.fst) (u' ⟨i, m⟩.fst) * ((ga p) ((G.W x_1) (v x_1.fst))) ((G.W d) (v' d.fst))) = …
    simp only [sum_mul,sum_comm (s:=ms _) (t:=ix k)]
    --> ⊢ ∑ x ∈ ix k, ∑ y ∈ ix k, ∑ x_1 ∈ ms i, ∑ x_2 ∈ ms L, Tg ⟨L, x_2⟩ ⟨i, x_1⟩ x * Tg ⟨L, x_2⟩ ⟨i, x_1⟩ y * (G.rd (u i) (u' i) * ((ga p) ((G.W x) (v x.fst))) ((G.W y) (v' y.fst))) = ∑ x ∈ ix k, ∑ x_1 ∈ ix k, ∑ x_2 ∈ ms L, ∑ i_1 ∈ ms i, Tg ⟨L, x_2⟩ ⟨i, i_1⟩ x * Tg ⟨L, x_2⟩ ⟨i, i_1⟩ x_1 * (G.rd (u i) (u' i) * ((ga p) ((G.W x) (v x.fst))) ((G.W x_1) (v' x_1.fst)))
    exact sc fun _ _ => sc fun _ _ => sum_comm
  --> ⊢ ∑ i ∈ range n, ∑ b ∈ ix k, ∑ d ∈ ix k, (∑ M ∈ ms L, ∑ m ∈ ms i, Tg ⟨L, M⟩ ⟨i, m⟩ b * Tg ⟨L, M⟩ ⟨i, m⟩ d) * (G.rd (u i) (u' i) * …) = …
  rw [sum_comm (s:=range k)]; refine sc fun i _ => ?_
  --> i : ℕ;  x✝ : i ∈ range n
  --> ⊢ … = ∑ x ∈ range k, la L i x * G.rd (u i) (u' i) * ((G.Ga p x) (v x)) (v' x)
  rw [sc fun b hb => by rw [sum_eq_single_of_mem b hb fun c hc e => by simp [h.b L i hb hc,e.symm],h.b L i hb hb,if_pos rfl],six]
  --> ⊢ ∑ l ∈ range k, ∑ m ∈ ms l, la L i ⟨l, m⟩.fst * (G.rd (u i) (u' i) * ((ga p) ((G.W ⟨l, m⟩) (v ⟨l, m⟩.fst))) ((G.W ⟨l, m⟩) (v' ⟨l, m⟩.fst))) = …
  simp only [Gad,mul_sum,mul_assoc]
lemma ipss {ι κ} (s : Finset ι) (t : Finset κ) (f : ι → NN) (g : κ → NN) : ip (∑ i∈s,f i) (∑ j∈t,g j)=∑ i∈s,∑ j∈t,ip (f i) (g j) := by rw [LinearMap.map_sum₂]; /-> ⊢ ∑ i ∈ s, (ip (f i)) (∑ j ∈ t, g j) = ∑ i ∈ s, ∑ j ∈ t, (ip (f i)) (g j) -/ simp only [map_sum]
def h1 (la : ℕ → ℕ → ℕ → ℝ) (p:NN) (n k L:ℕ) (u v u' v':ℕ → Sq) := ∑ l∈range k,∑ i∈range n,la L i l*G.rd (u i) (u' i)*G.Ga p l (v l) (v' l)
lemma c1 {la} (h : Lam la) (p n k L u v u' v') : ∑ M∈ms L,ip (G.be p n k u v ⟨L,M⟩) (G.be p n k u' v' ⟨L,M⟩)=∑ M∈ms L,ip (G.be p k n v u ⟨L,M⟩) (G.be p k n v' u' ⟨L,M⟩)+G.h1 la p n k L u v u' v'-G.h1 la p k n L v u v' u' := by
  simp only [h1,← G.c1a h]
  --> ⊢ … = … + ∑ M ∈ ms L, ∑ a ∈ ix n, ∑ b ∈ ix k, ∑ c ∈ ix n, ∑ d ∈ ix k, Tg ⟨L, M⟩ a b * Tg ⟨L, M⟩ c d * ((ip ((G.W a) (u a.fst))) ((G.W c) (u' c.fst)) * ((ga p) ((G.W b) (v b.fst))) ((G.W d) (v' d.fst))) - ∑ M ∈ ms L, ∑ a ∈ ix k, ∑ b ∈ ix n, ∑ c ∈ ix k, ∑ d ∈ ix n, Tg ⟨L, M⟩ a b * Tg ⟨L, M⟩ c d * ((ip ((G.W a) (v a.fst))) ((G.W c) (v' c.fst)) * ((ga p) ((G.W b) (u b.fst))) ((G.W d) (u' d.fst)))
  rw [← sum_add_distrib,← sum_sub_distrib]; refine sc fun M _ => ?_
  --> M : ℕ;  x✝ : M ∈ ms L  ⊢ (long)
  rw [G.be' p n k u v,G.be' p n k u' v',sum_comm (s:=ix k)]
  --> ⊢ … = (ip (∑ a ∈ ix n, ∑ b ∈ ix k, Tg ⟨L, M⟩ a b • ((BB p) ((G.W b) (v b.fst))) ((G.W a) (u a.fst)))) (∑ a ∈ ix n, ∑ b ∈ ix k, Tg ⟨L, M⟩ a b • ((BB p) ((G.W b) (v' b.fst))) ((G.W a) (u' a.fst))) + … - ∑ y ∈ ix n, ∑ x ∈ ix k, ∑ c ∈ ix k, ∑ d ∈ ix n, Tg ⟨L, M⟩ x y * Tg ⟨L, M⟩ c d * ((ip ((G.W x) (v x.fst))) ((G.W c) (v' c.fst)) * ((ga p) ((G.W y) (u y.fst))) ((G.W d) (u' d.fst)))
  simp only [be,LinearMap.map_sum₂]; simp only [map_sum,← sum_add_distrib,← sum_sub_distrib]
  refine sc fun a _ => sc fun b _ => ?_
  --> a : Ix;  x✝¹ : a ∈ ix n;  b : Ix;  x✝ : b ∈ ix k  ⊢ (long)
  rw [sum_comm (s:=ix k)]; simp only [← sum_sub_distrib]
  refine sc fun c _ => sc fun d _ => ?_
  --> c : Ix;  x✝¹ : c ∈ ix n;  d : Ix;  x✝ : d ∈ ix k
  --> ⊢ (ip (Tg ⟨L, M⟩ a b • ((BB p) ((G.W a) (u a.fst))) ((G.W b) (v b.fst)))) (Tg ⟨L, M⟩ c d • ((BB p) ((G.W c) (u' c.fst))) ((G.W d) (v' d.fst))) = (ip (Tg ⟨L, M⟩ a b • …)) (Tg ⟨L, M⟩ c d • ((BB p) ((G.W d) (v' d.fst))) ((G.W c) (u' c.fst))) + … - Tg ⟨L, M⟩ b a * Tg ⟨L, M⟩ d c * ((ip ((G.W b) (v b.fst))) ((G.W d) (v' d.fst)) * ((ga p) ((G.W a) (u a.fst))) ((G.W c) (u' c.fst)))
  simp only [map_smul,LinearMap.smul_apply,smul_eq_mul]
  --> ⊢ Tg ⟨L, M⟩ c d * (Tg ⟨L, M⟩ a b * (ip (((BB p) ((G.W a) (u a.fst))) ((G.W b) (v b.fst)))) (((BB p) ((G.W c) (u' c.fst))) ((G.W d) (v' d.fst)))) = Tg ⟨L, M⟩ c d * (Tg ⟨L, M⟩ a b * (ip (((BB p) ((G.W b) (v b.fst))) ((G.W a) (u a.fst)))) (((BB p) ((G.W d) (v' d.fst))) ((G.W c) (u' c.fst)))) + … - …
  rw [com1,ipc,Tg_comm _ b,Tg_comm _ d]; ring
def h2 (la : ℕ → ℕ → ℕ → ℝ) (p:NN) (n k L:ℕ) (g:Sq) (u v:ℕ → Sq) := ∑ l∈range k,∑ i∈range n,la L i l*G.Ga p l (v l) (g*u i)
lemma c2a {la} (h : Lam la) (p n k L g) (u v:ℕ → Sq) : ∑ M∈ms L,∑ a∈ix n,∑ b∈ix k,Tg ⟨L,M⟩ a b*ga p (mu _ (G.gb ⟨L,M⟩ g) (G.W a (u a.1))) (G.W b (v b.1))=G.h2 la p n k L g u v := by
  rw [sum_comm,six,h2,sum_comm (s:=range k)]; refine sc fun i _ => ?_
  --> i : ℕ;  x✝ : i ∈ range n
  --> ⊢ ∑ m ∈ ms i, ∑ x ∈ ms L, ∑ b ∈ ix k, Tg ⟨L, x⟩ ⟨i, m⟩ b * ((ga p) (mu (G.gf ⟨L, x⟩ g) ⋯ ((G.W ⟨i, m⟩) (u ⟨i, m⟩.fst)))) ((G.W b) (v b.fst)) = ∑ x ∈ range k, la L i x * ((G.Ga p x) (v x)) (g * u i)
  trans ∑ b∈ix k,ga p (G.W b (v b.1)) (la L i b.1•G.W b (g*u i))
  --> ⊢ … = ∑ b ∈ ix k, ((ga p) ((G.W b) (v b.fst))) (la L i b.fst • (G.W b) (g * u i))
  · simp only [sum_comm (s:=ms _) (t:=ix k)]; refine sc fun b hb => ?_
    --> b : Ix;  hb : b ∈ ix k
    --> ⊢ ∑ x ∈ ms i, ∑ x_1 ∈ ms L, Tg ⟨L, x_1⟩ ⟨i, x⟩ b * ((ga p) (mu (G.gf ⟨L, x_1⟩ g) ⋯ ((G.W ⟨i, x⟩) (u i)))) ((G.W b) (v b.fst)) = …
    rw [← G.Wg h L i hb,sum_comm,gac]; /-> ⊢ ∑ y ∈ ms L, ∑ x ∈ ms i, Tg ⟨L, y⟩ ⟨i, x⟩ b * ((ga p) (mu (G.gf ⟨L, y⟩ g) ⋯ ((G.W ⟨i, x⟩) (u i)))) ((G.W b) (v b.fst)) = ((ga p) (∑ M ∈ ms L, ∑ m ∈ ms i, Tg ⟨L, M⟩ ⟨i, m⟩ b • mu (G.gf ⟨L, M⟩ g) ⋯ ((G.W ⟨i, m⟩) (u i)))) ((G.W b) (v b.fst)) -/ simp
  --> ⊢ ∑ b ∈ ix k, ((ga p) ((G.W b) (v b.fst))) (la L i b.fst • (G.W b) (g * u i)) = …
  simp [six,Gad,mul_sum]
structure Ft (g:Sq) (a:Ix) where
  f : Space → ℝ
  b : Bd f
  c : ℝ
  e : a.2∈ms a.1 → ∀ x i,G.cell i ‖x-G.A‖ → f x=G.gf a g x
def Ft.v {G:Grid} {g a} (F:G.Ft g a) (p:NN) := GG p F.f F.b F.c
lemma Ft.m {G:Grid} {g a} (F:G.Ft g a) (ha:a.2∈ms a.1) (b u) : mu F.f F.b (G.W b u)=mu _ (G.gb a g) (G.W b u) := by
  ext x; obtain h|⟨i,h⟩ := G.cs ‖x-G.A‖
  --> x : Space;  h : G.out ‖x - G.A‖  ⊢ ↑(mu F.f ⋯ ((G.W b) u)) x = ↑(mu (G.gf a g) ⋯ ((G.W b) u)) x
  · simp [mu,G.Wo _ _ x h]
  --> x : Space;  i : ℕ;  h : G.cell i ‖x - G.A‖
  --> ⊢ ↑(mu F.f ⋯ ((G.W b) u)) x = ↑(mu (G.gf a g) ⋯ ((G.W b) u)) x
  simp only [mu,F.e ha x i h]
lemma c2 {la} (h : Lam la) (p n k L g u v) (F:∀ M,G.Ft g ⟨L,M⟩) : ∑ M∈ms L,ip ((F M).v p) (G.be p n k u v ⟨L,M⟩)=∑ M∈ms L,ip ((F M).v p) (G.be p k n v u ⟨L,M⟩)+G.h2 la p n k L g u v-G.h2 la p k n L g v u := by
  simp only [← G.c2a h]
  --> ⊢ … = … + ∑ M ∈ ms L, ∑ a ∈ ix n, ∑ b ∈ ix k, Tg ⟨L, M⟩ a b * ((ga p) (mu (G.gf ⟨L, M⟩ g) ⋯ ((G.W a) (u a.fst)))) ((G.W b) (v b.fst)) - ∑ M ∈ ms L, ∑ a ∈ ix k, ∑ b ∈ ix n, Tg ⟨L, M⟩ a b * ((ga p) (mu (G.gf ⟨L, M⟩ g) ⋯ ((G.W a) (v a.fst)))) ((G.W b) (u b.fst))
  rw [← sum_add_distrib,← sum_sub_distrib]; refine sc fun M hM => ?_
  --> M : ℕ;  hM : M ∈ ms L
  --> ⊢ (ip ((F M).v p)) (G.be p n k u v ⟨L, M⟩) = (ip ((F M).v p)) (G.be p k n v u ⟨L, M⟩) + ∑ a ∈ ix n, ∑ b ∈ ix k, Tg ⟨L, M⟩ a b * ((ga p) (mu (G.gf ⟨L, M⟩ g) ⋯ ((G.W a) (u a.fst)))) ((G.W b) (v b.fst)) - ∑ a ∈ ix k, ∑ b ∈ ix n, Tg ⟨L, M⟩ a b * ((ga p) (mu (G.gf ⟨L, M⟩ g) ⋯ ((G.W a) (v a.fst)))) ((G.W b) (u b.fst))
  rw [G.be' p n k u v,sum_comm (s:=ix k)]
  --> ⊢ … = (ip ((F M).v p)) (∑ a ∈ ix n, ∑ b ∈ ix k, Tg ⟨L, M⟩ a b • ((BB p) ((G.W b) (v b.fst))) ((G.W a) (u a.fst))) + … - ∑ y ∈ ix n, ∑ x ∈ ix k, Tg ⟨L, M⟩ x y * ((ga p) (mu (G.gf ⟨L, M⟩ g) ⋯ ((G.W x) (v x.fst)))) ((G.W y) (u y.fst))
  simp only [be,map_sum,← sum_add_distrib,← sum_sub_distrib]
  refine sc fun a _ => sc fun b _ => ?_
  --> a : Ix;  x✝¹ : a ∈ ix n;  b : Ix;  x✝ : b ∈ ix k
  --> ⊢ (ip ((F M).v p)) (Tg ⟨L, M⟩ a b • ((BB p) ((G.W a) (u a.fst))) ((G.W b) (v b.fst))) = (ip ((F M).v p)) (Tg ⟨L, M⟩ a b • …) + … - Tg ⟨L, M⟩ b a * ((ga p) (mu (G.gf ⟨L, M⟩ g) ⋯ ((G.W b) (v b.fst)))) ((G.W a) (u a.fst))
  simp only [map_smul,smul_eq_mul]; rw [Ft.v,com2,Ft.m _ hM,Ft.m _ hM,Tg_comm _ b]; /-> ⊢ Tg ⟨L, M⟩ a b * ((ip (GG p (F M).f ⋯ (F M).c)) (((BB p) ((G.W b) (v b.fst))) ((G.W a) (u a.fst))) + … - …) = Tg ⟨L, M⟩ a b * (ip (GG p (F M).f ⋯ (F M).c)) (((BB p) ((G.W b) (v b.fst))) ((G.W a) (u a.fst))) + Tg ⟨L, M⟩ a b * ((ga p) (mu (G.gf ⟨L, M⟩ g) ⋯ ((G.W a) (u a.fst)))) ((G.W b) (v b.fst)) - Tg ⟨L, M⟩ a b * ((ga p) (mu (G.gf ⟨L, M⟩ g) ⋯ ((G.W b) (v b.fst)))) ((G.W a) (u a.fst)) -/ ring
def bt (p:NN) (n k:ℕ) (u v:ℕ → Sq) (r:ℝ) (c:Ix) := G.be p n k u v c-r•G.be p k n v u c
lemma bte (p n k u v r c) : G.bt p n k u v r c=∑ a∈ix n,∑ b∈ix k,Tg c a b•BT p r (G.W a (u a.1)) (G.W b (v b.1)) := by
  rw [bt,G.be' p n k u v]; /-> ⊢ G.be p n k u v c - r • ∑ a ∈ ix n, ∑ b ∈ ix k, Tg c a b • ((BB p) ((G.W b) (v b.fst))) ((G.W a) (u a.fst)) = … -/ simp only [be,BTd,smul_sub,sum_sub_distrib,smul_sum,smul_smul,mul_comm]
def tt (n:ℕ) (u v:ℕ → Sq) := ∑ l∈range n,(2*l+1)*G.rd (u l) (v l)
lemma c3 {p} (h : St p) {n k} (hn:n≤k) (NL u v) (hu : 0<G.tt n u u) (hv : G.tt n u v^2<G.tt n u u*G.tt k v v) {t:ℝ} (t0:0≤t) (t1:t≤1) (r:ℝ) :
    ∑ c∈ix NL,ip (G.bt p n k u v r c) (G.bt p n k u v r c)≤2*((1-t*(1+r^2))*G.tt n u u*∑ l∈range k,G.Ga p l (v l) (v l)+2*(t*(1+r^2))*(G.tt n u u*G.tt k v v-G.tt n u v^2)-(t*(1+r^2)-r^2)*G.tt k v v*∑ l∈range n,G.Ga p l (u l) (u l)+2*(t*(1+r^2)-r)*G.tt n u v*∑ l∈range n,G.Ga p l (u l) (v l)) := by
  let U n (u:ℕ → Sq) (z:Sp) := ∑ a∈ix n,Y a.1 a.2 z•G.W a (u a.1)
  have ex {E:Type} [AddCommGroup E] [Module ℝ E] (B:N1 →ₗ[ℝ] N1 →ₗ[ℝ] E) (n k u v z) : B (U n u z) (U k v z)=∑ a∈ix n,∑ b∈ix k,(Y a.1 a.2 z*Y b.1 b.2 z)•B (G.W a (u a.1)) (G.W b (v b.1)) := by
    simp only [U,LinearMap.map_sum₂]; simp only [map_sum,LinearMap.map_smul₂]; /-> ⊢ ∑ x ∈ ix n, ∑ x_1 ∈ ix k, Y x.fst x.snd ↑z • (B ((G.W x) (u x.fst))) (Y x_1.fst x_1.snd ↑z • (G.W x_1) (v x_1.fst)) = … -/ simp only [map_smul,smul_smul]
  have a {n k} (hn:n≤k) (u v z) : ip (U n u z) (U k v z)=G.tt n u v := by
    rw [ex,sc fun a ha => by rw [sum_eq_single_of_mem a (ixs hn ha) fun c hc e => by simp [G.Wi ha hc,e.symm],G.Wi ha ha,if_pos rfl],six]
    --> ⊢ ∑ l ∈ range n, ∑ m ∈ ms l, (Y ⟨l, m⟩.fst ⟨l, m⟩.snd ↑z * Y ⟨l, m⟩.fst ⟨l, m⟩.snd ↑z) • G.rd (u ⟨l, m⟩.fst) (v ⟨l, m⟩.fst) = G.tt n u v
    simp only [smul_eq_mul,← sum_mul,Yadd,Zd,tt]
  have b {n k} (hn:n≤k) (u v) : ∫ z,ga p (U n u z) (U k v z) ∂σ=∑ l∈range n,G.Ga p l (u l) (v l) := by
    simp only [ex,smul_eq_mul]; slin
    --> ⊢ ∑ x ∈ ix n, ∑ x_1 ∈ ix k, (∫ (a : ↑Sp), Y x.fst x.snd ↑a * Y x_1.fst x_1.snd ↑a ∂σ) * ((ga p) ((G.W x) (u x.fst))) ((G.W x_1) (v x_1.fst)) = …
    rw [sc fun a ha => by rw [sum_eq_single_of_mem a (ixs hn ha) fun c hc e => by simp [Yo' ha hc,e.symm],Yo' ha ha,if_pos rfl],six]
    --> ⊢ ∑ l ∈ range n, ∑ m ∈ ms l, 1 * ((ga p) ((G.W ⟨l, m⟩) (u ⟨l, m⟩.fst))) ((G.W ⟨l, m⟩) (v ⟨l, m⟩.fst)) = …
    simp [Gad]
  have c (n k u v) : Continuous fun z => ga p (U n u z) (U k v z) := by simp only [ex]; /-> ⊢ Continuous fun z => ∑ a ∈ ix n, ∑ b ∈ ix k, (Y a.fst a.snd ↑z * Y b.fst b.snd ↑z) • ((ga p) ((G.W a) (u a.fst))) ((G.W b) (v b.fst)) -/ fun_prop
  have d : Continuous fun z => tl (BT p r (U n u z) (U k v z)) := by simp only [ex,map_sum,map_smul]; /-> ⊢ Continuous fun z => ∑ x ∈ ix n, ∑ x_1 ∈ ix k, (Y x.fst x.snd ↑z * Y x_1.fst x_1.snd ↑z) • tl (((BT p r) ((G.W x) (u x.fst))) ((G.W x_1) (v x_1.fst))) -/ fun_prop
  have e (c:Ix) : ∫ z:Sp,Y c.1 c.2 z•tl (BT p r (U n u z) (U k v z)) ∂σ=tl (G.bt p n k u v r c) := by
    simp only [ex,bte,map_sum,map_smul,smul_sum,smul_smul]
    --> ⊢ ∫ (z : ↑Sp), ∑ x ∈ ix n, ∑ x_1 ∈ ix k, (Y c.fst c.snd ↑z * (Y x.fst x.snd ↑z * Y x_1.fst x_1.snd ↑z)) • tl (((BT p r) ((G.W x) (u x.fst))) ((G.W x_1) (v x_1.fst))) ∂σ = ∑ x ∈ ix n, ∑ x_1 ∈ ix k, Tg c x x_1 • tl (((BT p r) ((G.W x) (u x.fst))) ((G.W x_1) (v x_1.fst)))
    rw [← sum_product']; simp only [← sum_product']
    --> ⊢ ∫ (z : ↑Sp), ∑ x ∈ ix n ×ˢ ix k, (Y c.fst c.snd ↑z * (Y x.1.fst x.1.snd ↑z * Y x.2.fst x.2.snd ↑z)) • tl (((BT p r) ((G.W x.1) (u x.1.fst))) ((G.W x.2) (v x.2.fst))) ∂σ = ∑ x ∈ ix n ×ˢ ix k, Tg c x.1 x.2 • tl (((BT p r) ((G.W x.1) (u x.1.fst))) ((G.W x.2) (v x.2.fst)))
    rw [integral_finset_sum _ fun _ _ => (ci (by fun_prop)).smul_const _]
    --> ⊢ ∑ i ∈ ix n ×ˢ ix k, ∫ (a : ↑Sp), (Y c.fst c.snd ↑a * (Y i.1.fst i.1.snd ↑a * Y i.2.fst i.2.snd ↑a)) • tl (((BT p r) ((G.W i.1) (u i.1.fst))) ((G.W i.2) (v i.2.fst))) ∂σ = …
    simp only [integral_smul_const,Tg]
  have B := besselH d NL
  --> B : ∑ a ∈ ix NL, ‖∫ (z : ↑Sp), Y a.fst a.snd ↑z • tl (((BT p r) (U n u z)) (U k v z)) ∂σ‖ ^ 2 ≤ ∫ (z : ↑Sp), ‖tl (((BT p r) (U n u z)) (U k v z))‖ ^ 2 ∂σ
  have d2 : Continuous fun z => ‖tl (BT p r (U n u z) (U k v z))‖^2 := d.norm.pow 2
  simp only [e,tli] at B d2
  --> B : ∑ x ∈ ix NL, (ip (G.bt p n k u v r x)) (G.bt p n k u v r x) ≤ ∫ (z : ↑Sp), (ip (((BT p r) (U n u z)) (U k v z))) (((BT p r) (U n u z)) (U k v z)) ∂σ
  --> d2 : Continuous fun z => (ip (((BT p r) (U n u z)) (U k v z))) (((BT p r) (U n u z)) (U k v z))
  have H z := hop h (U n u z) (U k v z) (by rwa [a le_rfl]) (by rwa [a le_rfl,a le_rfl,a hn]) t0 t1 r
  simp only [a le_rfl,a hn] at H
  --> H : ∀ (z : ↑Sp), (ip (((BT p r) (U n u z)) (U k v z))) (((BT p r) (U n u z)) (U k v z)) ≤ 2 * ((1 - t * (1 + r ^ 2)) * G.tt n u u * ((ga p) (U k v z)) (U k v z) + 2 * (t * (1 + r ^ 2)) * (G.tt n u u * G.tt k v v - G.tt n u v ^ 2) - (t * (1 + r ^ 2) - r ^ 2) * G.tt k v v * ((ga p) (U n u z)) (U n u z) + 2 * (t * (1 + r ^ 2) - r) * G.tt n u v * ((ga p) (U n u z)) (U k v z))
  rw [← b le_rfl,← b le_rfl,← b hn]
  --> ⊢ … ≤ 2 * ((1 - t * (1 + r ^ 2)) * G.tt n u u * ∫ (z : ↑Sp), ((ga p) (U k v z)) (U k v z) ∂σ + … - … * ∫ (z : ↑Sp), ((ga p) (U n u z)) (U n u z) ∂σ + … * ∫ (z : ↑Sp), ((ga p) (U n u z)) (U k v z) ∂σ)
  have z (X f g j : Sp → ℝ) (a b c d:ℝ) (h:Continuous X) (_:Continuous f) (_:Continuous g) (_:Continuous j) (H : ∀ z,X z≤2*(a*f z+b-c*g z+d*j z)) : ∫ z,X z ∂σ≤2*(a*∫ z,f z ∂σ+b-c*∫ z,g z ∂σ+d*∫ z,j z ∂σ) := by
    refine (integral_mono (ci h) (ci (by fun_prop)) H).trans_eq ?_; slin; /-> ⊢ 2 * (a * ∫ (a : ↑Sp), f a ∂σ + ∫ (z : ↑Sp), b ∂σ - c * ∫ (a : ↑Sp), g a ∂σ + d * ∫ (a : ↑Sp), j a ∂σ) = 2 * (a * ∫ (a : ↑Sp), f a ∂σ + b - c * ∫ (a : ↑Sp), g a ∂σ + d * ∫ (a : ↑Sp), j a ∂σ) -/ simp
  exact B.trans (z _ _ _ _ _ _ _ _ d2 (c ..) (c ..) (c ..) H)
end Grid
def PSD (n : ℕ) (m : ℕ → ℕ → ℝ) : Prop := … (left out)
lemma PSD.ip {n m} (h : PSD n m) (w : ℕ → NN) : 0≤∑ i∈range n,∑ j∈range n,m i j*ip (w i) (w j) := by
  simp only [ipd,← integral_const_mul]
  --> ⊢ 0 ≤ ∑ x ∈ range n, ∑ j ∈ range n, ∫ (a : Cf), m x j * (↑(w x) a * ↑(w j) a)
  rw [← sum_product',← integral_finset_sum _ fun _ _ => (ni _ _).const_mul _]
  --> ⊢ 0 ≤ ∫ (a : Cf), ∑ i ∈ range n ×ˢ range n, m i.1 i.2 * (↑(w i.1) a * ↑(w i.2) a)
  refine integral_nonneg fun x => (h fun i => (w i).1 x).trans_eq ?_
  --> x : Cf
  --> ⊢ ∑ i ∈ range n, ∑ j ∈ range n, ↑(w i) x * m i j * ↑(w j) x = ∑ i ∈ range n ×ˢ range n, m i.1 i.2 * (↑(w i.1) x * ↑(w i.2) x)
  simp only [sum_product]; /-> ⊢ … = ∑ x_1 ∈ range n, ∑ x_2 ∈ range n, m x_1 x_2 * (↑(w x_1) x * ↑(w x_2) x) -/ srng
structure Rp where
  (NL na nk : ℕ)
  la : ℕ → ℕ → ℕ → ℝ
  (g A N : ℕ → ℕ → Sq)
  t : Sq
namespace Rp
variable (P:Rp) (G:Grid)

def W (L k:ℕ) : Sq := fun i => ∑ a∈range P.na,P.A L a k*P.g L a i
def Y (n:ℕ) (u v:ℕ → ℕ → Sq) (k l:ℕ) : Sq := fun x =>
  ∑ j∈range P.nk,(∑ L∈range P.NL,∑ i∈range n,P.la L i l*P.N L k j*G.rd (u k i) (u j i))*v j l x-2*∑ L∈range P.NL,∑ i∈range n,P.la L i l*(P.W L k x*u k i x)
def hf (p:NN) (n m L:ℕ) (u v:ℕ → ℕ → Sq) := ∑ k∈range P.nk,∑ j∈range P.nk,P.N L k j*G.h1 P.la p n m L (u k) (v k) (u j) (v j)-2*∑ a∈range P.na,∑ k∈range P.nk,P.A L a k*G.h2 P.la p n m L (P.g L a) (u k) (v k)
lemma hfs (p n m u v) : ∑ L∈range P.NL,P.hf G p n m L u v=∑ k∈range P.nk,∑ l∈range m,G.Ga p l (v k l) (P.Y G n u v k l) := by
  have e (k l) : P.Y G n u v k l=∑ j∈range P.nk,(∑ L∈range P.NL,∑ i∈range n,P.la L i l*P.N L k j*G.rd (u k i) (u j i))•v j l-(2:ℝ)•∑ L∈range P.NL,∑ i∈range n,P.la L i l•∑ a∈range P.na,P.A L a k•(P.g L a*u k i) := by
    ext x; /-> x : ℕ  ⊢ P.Y G n u v k l x = (… - …) x -/ simp [Y,W,sum_mul,mul_assoc]
  simp only [e,map_sub,map_sum,map_smul,smul_eq_mul,hf,Grid.h1,Grid.h2,mul_sum,sum_mul,sum_sub_distrib]
  simp only [sum_comm (s:=range P.na)]
  simp only [sum_comm (s:=range P.NL)]
  simp only [sum_comm (s:=range m)]
  congr 1 <;> srng
def MM (L k j:ℕ) := ∑ a∈range P.na,P.A L a k*P.A L a j
def Bl (L k j:ℕ) := if k<P.nk then (if j<P.nk then (if k=j then 1 else 0)-P.N L k j-P.MM L k j else P.MM L k (j-P.nk)-(if k=j-P.nk then P.t k else 0))
  else (if j<P.nk then P.MM L (k-P.nk) j-(if k-P.nk=j then P.t j else 0) else (if k=j then P.t (k-P.nk)^2 else 0)+P.N L (k-P.nk) (j-P.nk)-P.MM L (k-P.nk) (j-P.nk))
def ok := Lam P.la ∧ ∀ L<P.NL,PSD (P.nk+P.nk) (P.Bl L)
lemma blk {L} (h:PSD (P.nk+P.nk) (P.Bl L)) (x y g:ℕ → NN) :
    ∑ k∈range P.nk,∑ j∈range P.nk,P.N L k j*(ip (x k) (x j)-ip (y k) (y j))-2*∑ a∈range P.na,∑ k∈range P.nk,P.A L a k*(ip (g a) (x k)-ip (g a) (y k))-∑ k∈range P.nk,ip (x k-P.t k•y k) (x k-P.t k•y k)≤∑ a∈range P.na,ip (g a) (g a) := by
  have a : 0≤∑ k∈range P.nk,∑ j∈range P.nk,((if k=j then ip (x k-P.t k•y k) (x k-P.t k•y k) else 0)-P.N L k j*(ip (x k) (x j)-ip (y k) (y j))-P.MM L k j*ip (x k-y k) (x j-y j)) := by
    refine (h.ip fun k => if k<P.nk then x k else y (k-P.nk)).trans_eq ?_
    --> ⊢ ∑ i ∈ range (P.nk + P.nk), ∑ j ∈ range (P.nk + P.nk), P.Bl L i j * (ip (if i < P.nk then x i else y (i - P.nk))) (if j < P.nk then x j else y (j - P.nk)) = …
    simp only [sum_range_add,← sum_add_distrib]; refine sc fun k hk => sc fun j hj => ?_
    --> k : ℕ;  hk : k ∈ range P.nk;  j : ℕ;  hj : j ∈ range P.nk  ⊢ (long)
    rw [mem_range] at hk hj
    --> hk : k < P.nk;  hj : j < P.nk  ⊢ (long)
    by_cases e:k=j <;> simp [Bl,hk,hj,e] <;> ring
  let C a := ∑ k∈range P.nk,P.A L a k•(x k-y k)
  have b : ∑ a∈range P.na,ip (C a) (C a)=∑ k∈range P.nk,∑ j∈range P.nk,P.MM L k j*ip (x k-y k) (x j-y j) := by
    simp only [C,Grid.ipss,map_smul,LinearMap.smul_apply,smul_eq_mul,MM,sum_mul,sum_comm (s:=range P.na)]; /-> ⊢ ∑ x_1 ∈ range P.nk, ∑ y_1 ∈ range P.nk, ∑ x_2 ∈ range P.na, P.A L x_2 y_1 * (P.A L x_2 x_1 * (ip (x x_1 - y x_1)) (x y_1 - y y_1)) = ∑ x_1 ∈ range P.nk, ∑ j ∈ range P.nk, ∑ i ∈ range P.na, P.A L i x_1 * P.A L i j * (ip (x x_1 - y x_1)) (x j - y j) -/ srng
  have c (a) : ip (g a) (C a)=∑ k∈range P.nk,P.A L a k*(ip (g a) (x k)-ip (g a) (y k)) := by simp only [C,map_sum,map_smul,map_sub,smul_eq_mul]
  have d := sum_nonneg (s:=range P.na) fun a _ => ipp (g a+C a)
  --> d : 0 ≤ ∑ i ∈ range P.na, (ip (g i + C i)) (g i + C i)
  simp only [map_add,LinearMap.add_apply,ipc (C _) (g _),c,sum_add_distrib] at d
  --> d : 0 ≤ ∑ x ∈ range P.na, (ip (g x)) (g x) + ∑ x_1 ∈ range P.na, ∑ k ∈ range P.nk, P.A L x_1 k * ((ip (g x_1)) (x k) - (ip (g x_1)) (y k)) + (∑ x_1 ∈ range P.na, ∑ k ∈ range P.nk, P.A L x_1 k * ((ip (g x_1)) (x k) - (ip (g x_1)) (y k)) + ∑ x ∈ range P.na, (ip (C x)) (C x))
  simp only [sum_sub_distrib,sum_ite_eq,sum_ite_mem,inter_self] at a
  --> a : 0 ≤ ∑ x_1 ∈ range P.nk, (ip (x x_1 - P.t x_1 • y x_1)) (x x_1 - P.t x_1 • y x_1) - ∑ x_1 ∈ range P.nk, ∑ x_2 ∈ range P.nk, P.N L x_1 x_2 * ((ip (x x_1)) (x x_2) - (ip (y x_1)) (y x_2)) - ∑ x_1 ∈ range P.nk, ∑ x_2 ∈ range P.nk, P.MM L x_1 x_2 * (ip (x x_1 - y x_1)) (x x_2 - y x_2)
  linarith
lemma rpa (h:P.ok) (p n m) (u v:ℕ → ℕ → Sq) (F:∀ L a M,G.Ft (P.g L a) ⟨L,M⟩) :
    ∑ k∈range P.nk,∑ l∈range m,G.Ga p l (v k l) (P.Y G n u v k l)-∑ k∈range P.nk,∑ l∈range n,G.Ga p l (u k l) (P.Y G m v u k l)-∑ k∈range P.nk,∑ c∈ix P.NL,ip (G.bt p n m (u k) (v k) (P.t k) c) (G.bt p n m (u k) (v k) (P.t k) c)
    ≤∑ L∈range P.NL,∑ a∈range P.na,∑ M∈ms L,ip ((F L a M).v p) ((F L a M).v p) := by
  rw [← hfs,← hfs,sum_comm (t:=ix _),six,← sum_sub_distrib,← sum_sub_distrib]
  --> ⊢ ∑ x ∈ range P.NL, (P.hf G p n m x u v - P.hf G p m n x v u - ∑ m_1 ∈ ms x, ∑ x_1 ∈ range P.nk, (ip (G.bt p n m (u x_1) (v x_1) (P.t x_1) ⟨x, m_1⟩)) (G.bt p n m (u x_1) (v x_1) (P.t x_1) ⟨x, m_1⟩)) ≤ …
  refine sum_le_sum fun L hL => ?_
  --> L : ℕ;  hL : L ∈ range P.NL
  --> ⊢ P.hf G p n m L u v - P.hf G p m n L v u - ∑ m_1 ∈ ms L, ∑ x ∈ range P.nk, (ip (G.bt p n m (u x) (v x) (P.t x) ⟨L, m_1⟩)) (G.bt p n m (u x) (v x) (P.t x) ⟨L, m_1⟩) ≤ …
  rw [sum_comm (s:=range P.na)]
  --> ⊢ … ≤ ∑ y ∈ ms L, ∑ x ∈ range P.na, (ip ((F L x y).v p)) ((F L x y).v p)
  refine le_trans (le_of_eq ?_) (sum_le_sum fun M _ => P.blk (h.2 L (mem_range.1 hL)) (fun k => G.be p n m (u k) (v k) ⟨L,M⟩) (fun k => G.be p m n (v k) (u k) ⟨L,M⟩) _)
  simp only [sum_sub_distrib,← mul_sum]; congr 1
  --> ⊢ … = ∑ x ∈ ms L, ∑ k ∈ range P.nk, ∑ j ∈ range P.nk, P.N L k j * ((ip (G.be p n m (u k) (v k) ⟨L, x⟩)) (G.be p n m (u j) (v j) ⟨L, x⟩) - (ip (G.be p m n (v k) (u k) ⟨L, x⟩)) (G.be p m n (v j) (u j) ⟨L, x⟩)) - 2 * ∑ i ∈ ms L, ∑ a ∈ range P.na, ∑ k ∈ range P.nk, P.A L a k * ((ip ((F L a i).v p)) (G.be p n m (u k) (v k) ⟨L, i⟩) - (ip ((F L a i).v p)) (G.be p m n (v k) (u k) ⟨L, i⟩))
  simp only [sum_comm (s:=ms L),← mul_sum,sum_sub_distrib]
  simp only [G.c1 h.1 p n m,fun a u v => G.c2 h.1 p n m L _ u v (F L a),mul_add,mul_sub,sum_add_distrib,sum_sub_distrib,hf]; ring
end Rp
end
end
section
open MeasureTheory Finset
noncomputable section
def ε : ℝ := 0.000008
def κ : ℝ := 0.499988
lemma cellb {f f' : ℝ → ℝ} (hf : ∀ t,HasDerivAt f (f' t) t) (hc : Continuous f') {a b:ℝ} (ab:a<b) (c Z V p q g0 g1 m:ℝ)
    (hm : ∫ t in a..b,t*f t=(b-a)*m) (hp : ∀ t,a≤t → t≤b → (p+q*(t-(a+b)/2))*t^2≤c+ε/8-Z*t+V*t^2)
    (hq : 0≤ε+(2*p-|q| *(b-a))*(b-a)^2) :
    (2*κ*g1*b*f b-(1/2-ε/4)*b*f b^2)-(2*κ*g0*a*f a-(1/2-ε/4)*a*f a^2)-κ*(2*(g1-g0)*m+(b-a)*(g0^2+g1^2)/2)+(p-q^2*(b-a)^4/(2*ε))*(b-a)*m^2
    ≤∫ t in a..b,(t^2*f' t^2/2+(c-Z*t+V*t^2)*f t^2) := by
  have cf : Continuous f := continuous_iff_continuousAt.2 fun t => (hf t).continuousAt
  obtain ⟨F,dF,Fa,Fb⟩ : ∃ F:ℝ → ℝ,(∀ t,HasDerivAt F (t*f t-m) t) ∧ F a=0 ∧ F b=0 :=
    ⟨fun t => ∫ s in a..t,(s*f s-m),fun t => (Continuous.integral_hasStrictDerivAt (by fun_prop) _ _).hasDerivAt,by simp,by
      --> ⊢ (fun t => ∫ (s : ℝ) in a..t, s * f s - m) b = 0
      dsimp only; rw [intervalIntegral.integral_sub (Continuous.intervalIntegrable (by fun_prop) _ _) (by simp),hm]; /-> ⊢ (b - a) * m - ∫ (x : ℝ) in a..b, m = 0 -/ simp⟩
  obtain ⟨h,h0,rfl⟩ : ∃ h,0<h ∧ b=a+h := ⟨b-a,by linarith,by ring⟩
  --> ⊢ 2 * κ * g1 * (a + h) * f (a + h) - (1 / 2 - ε / 4) * (a + h) * f (a + h) ^ 2 - … - κ * (2 * (g1 - g0) * m + (a + h - a) * (g0 ^ 2 + g1 ^ 2) / 2) + (p - q ^ 2 * (a + h - a) ^ 4 / (2 * ε)) * (a + h - a) * m ^ 2 ≤ ∫ (t : ℝ) in a..a + h, …
  simp only [add_sub_cancel_left] at *
  --> hm : ∫ (t : ℝ) in a..a + h, t * f t = h * m;  hq : 0 ≤ ε + (2 * p - |q| * h) * h ^ 2
  --> ⊢ … - κ * (2 * (g1 - g0) * m + h * (g0 ^ 2 + g1 ^ 2) / 2) + (p - q ^ 2 * h ^ 4 / (2 * ε)) * h * m ^ 2 ≤ …
  let d := (g1-g0)/h; let g := (g0+g1)/2; let o := (a+(a+h))/2
  have D (t:ℝ) := by
    have s := (hasDerivAt_id' t).sub_const o
    --> s : HasDerivAt (fun x => x - o) 1 t
    have U := (hasDerivAt_id' t).fun_mul (hf t)
    --> U : HasDerivAt (fun i => i * f i) (1 * f t + t * f' t) t
    exact (((((((s.const_mul d).const_add g).fun_mul U).const_mul (2*κ)).fun_add ((dF t).const_mul (2*p*m-2*κ*d))).fun_add
      ((s.const_mul ((p-q^2*h^4/(2*ε))*m^2-κ*(2*d*m+g^2+d^2*h^2/4))).fun_add ((s.fun_mul s).const_mul (q*m^2/2-κ*g*d)))).fun_sub
      ((((dF t).fun_mul (U.sub_const m)).fun_add ((s.fun_mul ((dF t).fun_mul (dF t))).div_const (h^2))).const_mul (2*ε/h^2))).fun_sub ((U.fun_mul (hf t)).const_mul (1/2-ε/4))
  refine le_trans (le_of_eq ?_) (intervalIntegral.sub_le_integral_of_hasDeriv_right_of_le ab.le (fun t _ => (D t).continuousAt.continuousWithinAt) (fun t _ => (D t).hasDerivWithinAt) (Continuous.integrableOn_Icc (by fun_prop)) fun t ht => ?_)
  · simp only [Fa,Fb,d,g,o,ε,κ]; field_simp; ring
  --> t : ℝ;  ht : t ∈ Set.Ioo a (a + h)  ⊢ (long)
  clear D
  have a1 := sub_nonneg.2 (hp t ht.1.le ht.2.le)
  --> a1 : 0 ≤ c + ε / 8 - Z * t + V * t ^ 2 - (p + q * (t - (a + (a + h)) / 2)) * t ^ 2  ⊢ (long)
  have a0 : |t-o|≤h/2 := abs_le.2 (by constructor <;> simp only [o] <;> linarith [ht.1,ht.2])
  have a2 : 0≤(h/2)^2-(t-o)^2 := by rw [← sq_abs (t-o),sub_nonneg]; /-> ⊢ |t - o| ^ 2 ≤ (h / 2) ^ 2 -/ gcongr
  have a3 : 0≤ε+2*(p+q*(t-o))*h^2 := by
    have := neg_abs_le (q*(t-o)); rw [abs_mul] at this
    --> this : -(|q| * |t - o|) ≤ q * (t - o)
    linear_combination hq+2*h^2*this+2*h^2*|q| *a0
  change 0≤_-(p+q*(t-o))*_ at a1
  --> a1 : 0 ≤ c + ε / 8 - Z * t + V * t ^ 2 - (p + q * (t - o)) * t ^ 2  ⊢ (long)
  have e0 : 0<ε := by norm_num [ε]
  have k0 : 0<κ := by norm_num [κ]
  clear_value d g o
  let e := t*f t-m; let U := f t+t*f' t
  have := add_nonneg (add_nonneg (add_nonneg (mul_nonneg a1 (sq_nonneg (f t))) (mul_nonneg a2 (show 0≤κ*d^2+2*q^2*m^2*h^2/ε+4*ε*F t^2/h^6 by positivity))) (mul_nonneg a3 (show 0≤e^2/(2*h^2) by positivity)))
    (show 0≤ε/2*(t*f' t+f t/2)^2+κ*(U-g-d*(t-o))^2+ε/(2*h^2)*(e+2*h^2/ε*q*(t-o)*m)^2+ε*(U+F t/h^2)^2+ε/h^2*(e+2*(t-o)*F t/h^2)^2 by positivity)
  rw [← sub_nonneg]; refine this.trans_eq ?_
  simp only [e,U,ε,κ]; field_simp; ring
def prev (x:Sq) (i:ℕ) := if i=0 then 0 else x (i-1)
def tri (n:ℕ) (k D x:Sq) := ∑ i∈range (n+1),(k i*(x i-prev x i)^2+D i*x i^2)
def gsq (f : Space → ℝ) (x:Space) := ∑ k,fderiv ℝ f x (ee k)^2
lemma gsplit (D : Space →L[ℝ] ℝ) (z:Sp) : ∑ k,D (ee k)^2=D z^2+∑ k,D (J k z)^2 := by
  have : z.1=z.1 0•ee 0+z.1 1•ee 1+z.1 2•ee 2 := by ext k; /-> k : Fin 3  ⊢ (↑z).ofLp k = ((↑z).ofLp 0 • ee 0 + (↑z).ofLp 1 • ee 1 + (↑z).ofLp 2 • ee 2).ofLp k -/ fin_cases k <;> simp [ee]
  rw [congrArg D this]
  --> ⊢ ∑ k, D (ee k) ^ 2 = D ((↑z).ofLp 0 • ee 0 + (↑z).ofLp 1 • ee 1 + (↑z).ofLp 2 • ee 2) ^ 2 + ∑ k, D (J k ↑z) ^ 2
  have := dsp z; rw [dot] at this
  --> this : (↑z).ofLp 0 * (↑z).ofLp 0 + (↑z).ofLp 1 * (↑z).ofLp 1 + (↑z).ofLp 2 * (↑z).ofLp 2 = 1
  simp [Fin.sum_univ_three,J]; /-> ⊢ D (ee 0) ^ 2 + D (ee 1) ^ 2 + D (ee 2) ^ 2 = ((↑z).ofLp 0 * D (ee 0) + (↑z).ofLp 1 * D (ee 1) + (↑z).ofLp 2 * D (ee 2)) ^ 2 + (((↑z).ofLp 0 * D (ee 1) - (↑z).ofLp 1 * D (ee 0)) ^ 2 + ((↑z).ofLp 1 * D (ee 2) - (↑z).ofLp 2 * D (ee 1)) ^ 2 + ((↑z).ofLp 2 * D (ee 0) - (↑z).ofLp 0 * D (ee 2)) ^ 2) -/ linear_combination -(D (ee 0)^2+D (ee 1)^2+D (ee 2)^2)*this
namespace Grid
variable (G:Grid)
def hh (i:ℕ) := if i<G.n then G.h i else 0
def kk (i:ℕ) := if i≤G.n then 2*κ/(G.hh i+prev G.hh i) else 0
def DD (p q:Sq) (i:ℕ) := if i<G.n then (p i-q i^2*G.h i^4/(2*ε))*G.h i else -(1/2-ε/4)/G.r G.n
def PQ (c Z:ℝ) (V p q:Sq) := ∀ i<G.n,(∀ t,G.r i≤t → t≤G.r (i+1) → (p i+q i*(t-(G.r i+G.r (i+1))/2))*t^2≤c+ε/8-Z*t+V i*t^2) ∧ 0≤ε+(2*p i-|q i| *G.h i)*G.h i^2
def xx (f:ℝ → ℝ) (i:ℕ) := if i<G.n then (∫ t in G.r i..G.r (i+1),t*f t)/G.h i else G.r G.n*f (G.r G.n)
lemma xxe (f) {i} (h:i<G.n) : ∫ t in G.r i..G.r (i+1),t*f t=G.h i*G.xx f i := by
  have : 0<G.h i := sub_pos.2 (G.m i h)
  rw [xx,if_pos h]; /-> ⊢ ∫ (t : ℝ) in G.r i..G.r (i + 1), t * f t = G.h i * ((∫ (t : ℝ) in G.r i..G.r (i + 1), t * f t) / G.h i) -/ field_simp
lemma rad {f f' : ℝ → ℝ} (hf : ∀ t,HasDerivAt f (f' t) t) (hc : Continuous f') {c Z V p q} (H:G.PQ c Z V p q) :
    tri G.n G.kk (G.DD p q) (G.xx f)≤∑ i∈range G.n,∫ t in G.r i..G.r (i+1),(t^2*f' t^2/2+(c-Z*t+V i*t^2)*f t^2) := by
  set x := G.xx f
  --> ⊢ tri G.n G.kk (G.DD p q) x ≤ …
  let g i := 2*(x i-prev x i)/(G.hh i+prev G.hh i)
  have k (i) (h:i≤G.n) : G.kk i*(x i-prev x i)^2=κ*(2*g i*(x i-prev x i)-(G.hh i+prev G.hh i)*g i^2/2) := by
    simp only [kk,if_pos h,g]; generalize G.hh i+prev G.hh i=s
    --> s : ℝ
    --> ⊢ 2 * κ / s * (x i - prev x i) ^ 2 = κ * (2 * (2 * (x i - prev x i) / s) * (x i - prev x i) - s * (2 * (x i - prev x i) / s) ^ 2 / 2)
    by_cases e:s=0; simp [e]; field_simp; /-> e : ¬s = 0  ⊢ κ * (x i - prev x i) ^ 2 = κ * (x i - prev x i) ^ 2 * (2 - 1) -/ ring
  clear_value g
  have I (j) (hj:j≤G.n) : ∑ i∈range j,(G.kk i*(x i-prev x i)^2+G.DD p q i*x i^2)+κ*(2*g j*(G.r j*f (G.r j)-prev x j)-prev G.hh j*g j^2/2)-(1/2-ε/4)*G.r j*f (G.r j)^2≤∑ i∈range j,∫ t in G.r i..G.r (i+1),(t^2*f' t^2/2+(c-Z*t+V i*t^2)*f t^2) := by
    induction j with
    --> hj : 0 ≤ G.n
    --> ⊢ ∑ i ∈ range 0, … + κ * (2 * g 0 * (G.r 0 * f (G.r 0) - prev x 0) - prev G.hh 0 * g 0 ^ 2 / 2) - (1 / 2 - ε / 4) * G.r 0 * f (G.r 0) ^ 2 ≤ ∑ i ∈ range 0, …
    | zero => simp [prev,G.z]
    | succ j ih =>
      --> ih : j ≤ G.n → ∑ i ∈ range j, (G.kk i * (x i - prev x i) ^ 2 + G.DD p q i * x i ^ 2) + κ * (2 * g j * (G.r j * f (G.r j) - prev x j) - prev G.hh j * g j ^ 2 / 2) - (1 / 2 - ε / 4) * G.r j * f (G.r j) ^ 2 ≤ ∑ i ∈ range j, ∫ (t : ℝ) in G.r i..G.r (i + 1), t ^ 2 * f' t ^ 2 / 2 + (c - Z * t + V i * t ^ 2) * f t ^ 2
      --> hj : j + 1 ≤ G.n
      --> ⊢ ∑ i ∈ range (j + 1), … + κ * (2 * g (j + 1) * (G.r (j + 1) * f (G.r (j + 1)) - prev x (j + 1)) - prev G.hh (j + 1) * g (j + 1) ^ 2 / 2) - (1 / 2 - ε / 4) * G.r (j + 1) * f (G.r (j + 1)) ^ 2 ≤ ∑ i ∈ range (j + 1), …
      have l : j<G.n := hj
      have := cellb hf hc (G.m j l) c Z _ _ _ (g j) (g (j+1)) (x j) (G.xxe f l) (H j l).1 (H j l).2
      have e (y) : prev y (j+1)=y j := rfl
      rw [sum_range_succ,sum_range_succ,k j l.le,e,e,DD,hh,if_pos l,if_pos l,h]
      linear_combination this+ih l.le
  refine le_trans (le_of_eq ?_) (I _ le_rfl)
  --> ⊢ tri G.n G.kk (G.DD p q) x = ∑ i ∈ range G.n, (G.kk i * (x i - prev x i) ^ 2 + G.DD p q i * x i ^ 2) + κ * (2 * g G.n * (G.r G.n * f (G.r G.n) - prev x G.n) - prev G.hh G.n * g G.n ^ 2 / 2) - (1 / 2 - ε / 4) * G.r G.n * f (G.r G.n) ^ 2
  rw [tri,sum_range_succ,k _ le_rfl,DD,hh,show x G.n=_ from if_neg (lt_irrefl _)]
  simp only [lt_irrefl,if_false]
  --> ⊢ ∑ x_1 ∈ range G.n, (G.kk x_1 * (x x_1 - prev x x_1) ^ 2 + G.DD p q x_1 * x x_1 ^ 2) + (κ * (… - (0 + prev G.hh G.n) * g G.n ^ 2 / 2) + -(1 / 2 - ε / 4) / G.r G.n * (G.r G.n * f (G.r G.n)) ^ 2) = ∑ x_1 ∈ range G.n, (G.kk x_1 * (x x_1 - prev x x_1) ^ 2 + G.DD p q x_1 * x x_1 ^ 2) + κ * (2 * g G.n * (G.r G.n * f (G.r G.n) - prev x G.n) - prev G.hh G.n * g G.n ^ 2 / 2) - …
  by_cases e:G.r G.n=0; simp [e]; field_simp; /-> e : ¬G.r G.n = 0  ⊢ (∑ x_1 ∈ range G.n, (G.kk x_1 * (x x_1 - prev x x_1) ^ 2 + x x_1 ^ 2 * G.DD p q x_1)) * 2 * 4 + (κ * g G.n * (2 ^ 2 * … - g G.n * (0 + prev G.hh G.n)) * 4 + -(G.r G.n * f (G.r G.n) ^ 2 * (4 - 2 * ε))) = 4 * ((∑ x_1 ∈ range G.n, (G.kk x_1 * (x x_1 - prev x x_1) ^ 2 + x x_1 ^ 2 * G.DD p q x_1)) * 2 + κ * g G.n * (2 ^ 2 * … - g G.n * prev G.hh G.n)) - G.r G.n * f (G.r G.n) ^ 2 * (4 - 2 * ε) -/ ring
def loc (Z:ℝ) (V:Sq) (f : Space → ℝ) (x:Space) := G.pc 1 ‖x-G.A‖*(gsq f x/2-Z*(1/‖x-G.A‖*f x^2))+G.pc V ‖x-G.A‖*f x^2
lemma one {f : Space → ℝ} (hf : ContDiff ℝ 1 f) (bf : Bd f) {Z V} (hi : Integrable (G.loc Z V f)) (n:ℕ) (p q:ℕ → Sq)
    (H : ∀ l<n,G.PQ (l*(l+1)/2) Z V (p l) (q l)) (T : ∀ i t,G.cell i t → 0≤n*(n+1)/2-Z*t+V i*t^2) :
    ∃ x : Ix → Sq,(∀ a u,∫ y,(G.W a u).1 y*f y=G.rd u (x a)) ∧ ∑ a∈ix n,tri G.n G.kk (G.DD (p a.1) (q a.1)) (x a)≤∫ y,G.loc Z V f y := by
  have c0 := hf.continuous; have c1 := hf.continuous_fderiv (by simp); have ap := area_pos
  --> c0 : Continuous f;  c1 : Continuous (fderiv ℝ f);  ap : 0 < area
  let F a (t:ℝ) := √area*co a fun z => f (G.A+t•z.1)
  let F' a (t:ℝ) := √area*co a fun z => fderiv ℝ f (G.A+t•z.1) z.1
  have cF (a) : Continuous (F a) := by unfold F co; /-> ⊢ Continuous fun t => √area * ∫ (z : ↑Sp), Y a.fst a.snd ↑z * (fun z => f (G.A + t • ↑z)) z ∂σ -/ fun_prop
  have cF' (a) : Continuous (F' a) := by unfold F' co; /-> ⊢ Continuous fun t => √area * ∫ (z : ↑Sp), Y a.fst a.snd ↑z * (fun z => (fderiv ℝ f (G.A + t • ↑z)) ↑z) z ∂σ -/ fun_prop
  have dF (a t) : HasDerivAt (F a) (F' a t) t := (sder (f:=fun t z => Y a.1 a.2 z*f (G.A+t•z.1)) (g:=fun t z => Y a.1 a.2 z*fderiv ℝ f (G.A+t•z.1) z.1) (by intro; fun_prop) (by fun_prop) (fun t z =>
    ((C1.d hf _).hasFDerivAt.comp_hasDerivAt t (f:=fun t:ℝ => G.A+t•z.1) (by simpa using ((hasDerivAt_id' t).smul_const z.1).const_add G.A)).const_mul _) t).const_mul _
  refine ⟨fun a => G.xx (F a),fun a u => ?_,?_⟩
  --> a : Ix;  u : Sq  ⊢ ∫ (y : Space), ↑((G.W a) u) y * f y = G.rd u ((fun a => G.xx (F a)) a)
  · rw [G.pol (by simpa only [mul_comm] using bf.int (_root_.nn (G.W a u)).int) (fun i t => (if i=0 then 0 else u i)*(t*F a t)) (fun x h => by simp [G.Wo _ _ x h])]
    --> ⊢ ∑ i ∈ range G.n, ∫ (t : ℝ) in G.r i..G.r (i + 1), (if i = 0 then 0 else u i) * (t * F a t) = G.rd u ((fun a => G.xx (F a)) a)
    · refine sc fun i hi => ?_
      --> i : ℕ;  hi : i ∈ range G.n  ⊢ … = G.wt i * u i * (fun a => G.xx (F a)) a i
      rw [intervalIntegral.integral_const_mul,G.xxe _ (mem_range.1 hi),wt]; /-> ⊢ (if i = 0 then 0 else u i) * (G.h i * G.xx (F a) i) = (if i = 0 then 0 else G.h i) * u i * (fun a => G.xx (F a)) a i -/ split_ifs <;> ring
    --> ⊢ ∀ (i : ℕ) (t : ℝ), G.cell i t → ∫ (z : ↑Sp), area * t ^ 2 * (↑((G.W a) u) (G.A + t • ↑z) * f (G.A + t • ↑z)) ∂σ = (if i = 0 then 0 else u i) * (t * F a t)
    intro i t h; simp only [F,co,← integral_const_mul,G.Wc h]; refine ic fun z => ?_
    --> i : ℕ;  t : ℝ;  h : G.cell i t;  z : ↑Sp
    --> ⊢ area * t ^ 2 * ((if i = 0 then 0 else u i * Y a.fst a.snd ↑z / t / √area) * f (G.A + t • ↑z)) = (if i = 0 then 0 else u i) * (t * (√area * (Y a.fst a.snd ↑z * f (G.A + t • ↑z))))
    have := G.cpos h
    --> this : 0 < t
    split_ifs; simp; field_simp; rw [Real.sq_sqrt ap.le]; /-> h✝ : ¬i = 0  ⊢ area * u i * Y a.fst a.snd ↑z * f (G.A + t • ↑z) = u i * Y a.fst a.snd ↑z * area * f (G.A + t • ↑z) -/ ring
  --> ⊢ ∑ a ∈ ix n, tri G.n G.kk (G.DD (p a.fst) (q a.fst)) ((fun a => G.xx (F a)) a) ≤ ∫ (y : Space), G.loc Z V f y
  have cg : Continuous (gsq f) := by unfold gsq; /-> ⊢ Continuous fun x => ∑ k, (fderiv ℝ f x) (ee k) ^ 2 -/ fun_prop
  rw [G.pol hi (fun i t => ∫ z:Sp,area*(t^2*gsq f (G.A+t•z.1)/2+(V i*t^2-Z*t)*f (G.A+t•z.1)^2) ∂σ) (fun x h => by simp [loc,G.pco h]) (fun i t h => ic fun z => by
    --> i : ℕ;  t : ℝ;  h : G.cell i t;  z : ↑Sp
    --> ⊢ area * t ^ 2 * G.loc Z V f (G.A + t • ↑z) = area * (t ^ 2 * gsq f (G.A + t • ↑z) / 2 + (V i * t ^ 2 - Z * t) * f (G.A + t • ↑z) ^ 2)
    have := G.cpos h
    --> this : 0 < t
    simp only [loc,add_sub_cancel_left,nsm z this.le,G.pcc h,Pi.one_apply]; field_simp; /-> ⊢ t * gsq f (G.A + t • ↑z) - 2 * Z * f (G.A + t • ↑z) ^ 2 + t * 2 * f (G.A + t • ↑z) ^ 2 * V i = t * gsq f (G.A + t • ↑z) + 2 * f (G.A + t • ↑z) ^ 2 * (t * V i - Z) -/ ring)]
  --> ⊢ … ≤ ∑ i ∈ range G.n, ∫ (t : ℝ) in G.r i..G.r (i + 1), ∫ (z : ↑Sp), area * (t ^ 2 * gsq f (G.A + t • ↑z) / 2 + (V i * t ^ 2 - Z * t) * f (G.A + t • ↑z) ^ 2) ∂σ
  refine (sum_le_sum fun a ha => G.rad (dF a) (cF' a) (H _ (mix.1 ha).1)).trans ?_
  --> ⊢ ∑ i ∈ ix n, ∑ i_1 ∈ range G.n, ∫ (t : ℝ) in G.r i_1..G.r (i_1 + 1), t ^ 2 * F' i t ^ 2 / 2 + (↑i.fst * (↑i.fst + 1) / 2 - Z * t + V i_1 * t ^ 2) * F i t ^ 2 ≤ …
  rw [sum_comm]; refine sum_le_sum fun i h => ?_
  --> i : ℕ;  h : i ∈ range G.n
  --> ⊢ ∑ x ∈ ix n, ∫ (t : ℝ) in G.r i..G.r (i + 1), t ^ 2 * F' x t ^ 2 / 2 + (↑x.fst * (↑x.fst + 1) / 2 - Z * t + V i * t ^ 2) * F x t ^ 2 ≤ …
  rw [mem_range] at h
  --> h : i < G.n
  rw [← intervalIntegral.integral_finset_sum fun _ _ => Continuous.intervalIntegrable (by fun_prop) _ _]
  --> ⊢ ∫ (x : ℝ) in G.r i..G.r (i + 1), ∑ i_1 ∈ ix n, (x ^ 2 * F' i_1 x ^ 2 / 2 + (↑i_1.fst * (↑i_1.fst + 1) / 2 - Z * x + V i * x ^ 2) * F i_1 x ^ 2) ≤ …
  refine intervalIntegral.integral_mono_on_of_le_Ioo (G.m i h).le (Continuous.intervalIntegrable (by fun_prop) _ _) (Continuous.intervalIntegrable (by fun_prop) _ _) fun t ht => ?_
  --> t : ℝ;  ht : t ∈ Set.Ioo (G.r i) (G.r (i + 1))
  --> ⊢ ∑ i_1 ∈ ix n, (t ^ 2 * F' i_1 t ^ 2 / 2 + (↑i_1.fst * (↑i_1.fst + 1) / 2 - Z * t + V i * t ^ 2) * F i_1 t ^ 2) ≤ …
  have b0 := bessel (f:=fun z => f (G.A+t•z.1)) (by fun_prop) n
  --> b0 : ∑ a ∈ ix n, (co a fun z => f (G.A + t • ↑z)) ^ 2 ≤ ∫ (z : ↑Sp), f (G.A + t • ↑z) ^ 2 ∂σ
  have b1 := bessel (f:=fun z => fderiv ℝ f (G.A+t•z.1) z.1) (by fun_prop) n
  --> b1 : ∑ a ∈ ix n, (co a fun z => (fderiv ℝ f (G.A + t • ↑z)) ↑z) ^ 2 ≤ ∫ (z : ↑Sp), (fderiv ℝ f (G.A + t • ↑z)) ↑z ^ 2 ∂σ
  have b2 := poinc (f:=fun z => f (G.A+t•z)) (by fun_prop) n
  --> b2 : ∑ a ∈ ix n, ↑a.fst * (↑a.fst + 1) * (co a fun x => f (G.A + t • ↑x)) ^ 2 + ↑n * (↑n + 1) * (∫ (z : ↑Sp), f (G.A + t • ↑z) ^ 2 ∂σ - ∑ a ∈ ix n, (co a fun x => f (G.A + t • ↑x)) ^ 2) ≤ En (fun z => f (G.A + t • z)) fun z => f (G.A + t • z)
  have o (k z) : Om k (fun z => f (G.A+t•z)) z=t*fderiv ℝ f (G.A+t•z) (J k z) :=
    (congrArg (· (J k z)) ((C1.d hf _).hasFDerivAt.comp z (((hasFDerivAt_id (𝕜:=ℝ) z).const_smul t).const_add G.A)).fderiv).trans (by simp)
  rw [En,ic (f:=fun z:Sp => ∑ k,Om k _ z*Om k _ z) (g:=fun z:Sp => t^2*(gsq f (G.A+t•z.1)-fderiv ℝ f (G.A+t•z.1) z.1^2)) fun z => by rw [gsq,gsplit _ z]; simp only [o,Fin.sum_univ_three]; ring] at b2
  --> b2 : … ≤ ∫ (x : ↑Sp), t ^ 2 * (gsq f (G.A + t • ↑x) - (fderiv ℝ f (G.A + t • ↑x)) ↑x ^ 2) ∂σ
  slin; slin at b2
  --> b2 : … ≤ t ^ 2 * (∫ (z : ↑Sp), gsq f (G.A + t • ↑z) ∂σ - ∫ (z : ↑Sp), (fderiv ℝ f (G.A + t • ↑z)) ↑z ^ 2 ∂σ)
  --> ⊢ … ≤ area * ((t ^ 2 * ∫ (a : ↑Sp), gsq f (G.A + t • ↑a) ∂σ) / 2 + (V i * t ^ 2 - Z * t) * ∫ (a : ↑Sp), f (G.A + t • ↑a) ^ 2 ∂σ)
  rw [sc (g:=fun a => area*(t^2/2*co a (fun z => fderiv ℝ f (G.A+t•z.1) z.1)^2+1/2*((a.1*(a.1+1))*co a (fun z => f (G.A+t•z.1))^2)+(V i*t^2-Z*t)*co a (fun z => f (G.A+t•z.1))^2)) fun a _ => by simp only [F,F',mul_pow,Real.sq_sqrt ap.le]; /-> a : Ix;  x✝ : a ∈ ix n  ⊢ t ^ 2 * (area * (co a fun z => (fderiv ℝ f (G.A + t • ↑z)) ↑z) ^ 2) / 2 + (↑a.fst * (↑a.fst + 1) / 2 - Z * t + V i * t ^ 2) * (area * (co a fun z => f (G.A + t • ↑z)) ^ 2) = area * (t ^ 2 / 2 * (co a fun z => (fderiv ℝ f (G.A + t • ↑z)) ↑z) ^ 2 + 1 / 2 * (↑a.fst * (↑a.fst + 1) * (co a fun z => f (G.A + t • ↑z)) ^ 2) + (V i * t ^ 2 - Z * t) * (co a fun z => f (G.A + t • ↑z)) ^ 2) -/ ring]
  --> ⊢ ∑ x ∈ ix n, area * (t ^ 2 / 2 * (co x fun z => (fderiv ℝ f (G.A + t • ↑z)) ↑z) ^ 2 + 1 / 2 * (↑x.fst * (↑x.fst + 1) * (co x fun z => f (G.A + t • ↑z)) ^ 2) + (V i * t ^ 2 - Z * t) * (co x fun z => f (G.A + t • ↑z)) ^ 2) ≤ …
  simp only [← mul_sum,sum_add_distrib]
  --> ⊢ area * (t ^ 2 / 2 * ∑ i ∈ ix n, (co i …) ^ 2 + 1 / 2 * ∑ i ∈ ix n, ↑i.fst * (↑i.fst + 1) * (co i fun z => f (G.A + t • ↑z)) ^ 2 + (V i * t ^ 2 - Z * t) * ∑ i ∈ ix n, (co i fun z => f (G.A + t • ↑z)) ^ 2) ≤ …
  refine mul_le_mul_of_nonneg_left ?_ ap.le
  --> ⊢ t ^ 2 / 2 * ∑ i ∈ ix n, (co i fun z => (fderiv ℝ f (G.A + t • ↑z)) ↑z) ^ 2 + 1 / 2 * ∑ i ∈ ix n, ↑i.fst * (↑i.fst + 1) * (co i fun z => f (G.A + t • ↑z)) ^ 2 + (V i * t ^ 2 - Z * t) * ∑ i ∈ ix n, (co i fun z => f (G.A + t • ↑z)) ^ 2 ≤ (t ^ 2 * ∫ (a : ↑Sp), gsq f (G.A + t • ↑a) ∂σ) / 2 + (V i * t ^ 2 - Z * t) * ∫ (a : ↑Sp), f (G.A + t • ↑a) ^ 2 ∂σ
  linear_combination t^2/2*b1+b2/2+mul_le_mul_of_nonneg_left b0 (T i t ⟨h,ht.1,ht.2.le⟩)
def ce (c:ℝ) (i:ℕ) := if 150*G.h i<G.r i then c/G.r (i+1)^3 else 0
def pp (c Z:ℝ) (V:Sq) (i:ℕ) := V i+(if i=0 then -Z^2/(4*c) else c/G.r (i+1)^2+G.ce c i*G.h i-Z*(1/G.r i+1/G.r (i+1))/2)
def qq (c Z:ℝ) (i:ℕ) := if i=0 then 0 else Z/(G.r i*G.r (i+1))-2*G.ce c i
lemma pq {c Z V} (hc:0≤c) (hZ:0≤Z) (H : ∀ i<G.n,0≤ε+(2*G.pp (c+ε/8) Z V i-|G.qq (c+ε/8) Z i| *G.h i)*G.h i^2) : G.PQ c Z V (G.pp (c+ε/8) Z V) (G.qq (c+ε/8) Z) := by
  refine fun i hi => ⟨fun t a b => ?_,H i hi⟩
  --> i : ℕ;  hi : i < G.n;  t : ℝ;  a : G.r i ≤ t;  b : t ≤ G.r (i + 1)
  --> ⊢ (G.pp (c + ε / 8) Z V i + G.qq (c + ε / 8) Z i * (t - (G.r i + G.r (i + 1)) / 2)) * t ^ 2 ≤ c + ε / 8 - Z * t + V i * t ^ 2
  have c0 : 0<c+ε/8 := by unfold ε; /-> ⊢ 0 < c + 8e-6 / 8 -/ positivity
  generalize c+ε/8=C at c0
  --> C : ℝ;  c0 : 0 < C
  --> ⊢ (G.pp C Z V i + G.qq C Z i * (t - (G.r i + G.r (i + 1)) / 2)) * t ^ 2 ≤ C - Z * t + V i * t ^ 2
  rw [← sub_nonneg]; unfold pp qq; split_ifs with e
  --> e : i = 0
  --> ⊢ 0 ≤ C - Z * t + V i * t ^ 2 - (V i + -Z ^ 2 / (4 * C) + 0 * (t - (G.r i + G.r (i + 1)) / 2)) * t ^ 2
  · refine (show 0≤(2*C-Z*t)^2/(4*C) by positivity).trans_eq ?_; field_simp; /-> ⊢ 2 * (2 * C - Z * t) ^ 2 = 2 * C * 4 * (C - Z * t + t ^ 2 * V i) - t ^ 2 * (2 * (C * 4 * V i + -Z ^ 2) + C * 4 * 0 * (2 * t - (G.r i + G.r (i + 1)))) -/ ring
  --> e : ¬i = 0
  --> ⊢ 0 ≤ C - Z * t + V i * t ^ 2 - (V i + (C / G.r (i + 1) ^ 2 + G.ce C i * G.h i - Z * (1 / G.r i + 1 / G.r (i + 1)) / 2) + (Z / (G.r i * G.r (i + 1)) - 2 * G.ce C i) * (t - (G.r i + G.r (i + 1)) / 2)) * t ^ 2
  have a0 : 0<G.r i := (G.z ▸ G.m 0 G.np).trans_le (G.le (by omega) hi.le)
  have t0 := a0.trans_le a; have b0 := t0.trans_le b
  --> t0 : 0 < t;  b0 : 0 < G.r (i + 1)
  rw [← sub_nonneg] at a b
  --> a : 0 ≤ t - G.r i;  b : 0 ≤ G.r (i + 1) - t
  have k : 0≤C/G.r (i+1)^3-G.ce C i := by unfold ce; split_ifs; simp; rw [sub_zero]; /-> h✝ : ¬150 * G.h i < G.r i  ⊢ 0 ≤ C / G.r (i + 1) ^ 3 -/ positivity
  refine (show 0≤Z*t*(t-G.r i)*(G.r (i+1)-t)/(G.r i*G.r (i+1))+C*(G.r (i+1)-t)^2*(G.r (i+1)+2*t)/G.r (i+1)^3+2*(C/G.r (i+1)^3-G.ce C i)*(G.r (i+1)-t)*t^2 by positivity).trans_eq ?_
  --> ⊢ Z * t * (t - G.r i) * (G.r (i + 1) - t) / (G.r i * G.r (i + 1)) + C * (G.r (i + 1) - t) ^ 2 * (G.r (i + 1) + 2 * t) / G.r (i + 1) ^ 3 + 2 * (C / G.r (i + 1) ^ 3 - G.ce C i) * (G.r (i + 1) - t) * t ^ 2 = …
  unfold h; field_simp; ring
end Grid
lemma ldl (n) (k D P:Sq) (hk : k (n+1)=0) (p0 : ∀ i<n+1,0<P i) (hP : ∀ i,P i=k i+D i+k (i+1)-(if i=0 then 0 else k i^2/P (i-1))) (x) :
    tri n k D x=∑ i∈range (n+1),P i*(x i-k (i+1)/P i*x (i+1))^2 := by
  suffices ∀ j≤n,tri j k D x+k (j+1)*(x j^2-2*x j*x (j+1))+k (j+1)^2/P j*x (j+1)^2=∑ i∈range (j+1),P i*(x i-k (i+1)/P i*x (i+1))^2 by simpa [hk] using this n le_rfl
  have e (i) (h:i≤n) : P i*(x i-k (i+1)/P i*x (i+1))^2=P i*x i^2-2*k (i+1)*x i*x (i+1)+k (i+1)^2/P i*x (i+1)^2 := by have := p0 i (by omega); field_simp; /-> this : 0 < P i  ⊢ (P i * x i - k (i + 1) * x (i + 1)) ^ 2 = P i * x i * (P i * x i - k (i + 1) * x (i + 1) * 2) + k (i + 1) ^ 2 * x (i + 1) ^ 2 -/ ring
  intro j h; induction j with
  --> h : 0 ≤ n
  --> ⊢ tri 0 k D x + k (0 + 1) * (x 0 ^ 2 - 2 * x 0 * x (0 + 1)) + k (0 + 1) ^ 2 / P 0 * x (0 + 1) ^ 2 = ∑ i ∈ range (0 + 1), …
  | zero => rw [sum_range_one,e 0 h]; have := hP 0; simp [tri,prev] at this ⊢; /-> this : P 0 = k 0 + D 0 + k 1  ⊢ k 0 * x 0 ^ 2 + D 0 * x 0 ^ 2 + k 1 * (x 0 ^ 2 - 2 * x 0 * x 1) = P 0 * x 0 ^ 2 - 2 * k 1 * x 0 * x 1 -/ linear_combination -x 0^2*this
  | succ j ih =>
    --> j : ℕ
    --> ih : j ≤ n → tri j k D x + k (j + 1) * (x j ^ 2 - 2 * x j * x (j + 1)) + k (j + 1) ^ 2 / P j * x (j + 1) ^ 2 = ∑ i ∈ range (j + 1), P i * (x i - k (i + 1) / P i * x (i + 1)) ^ 2
    --> h : j + 1 ≤ n
    --> ⊢ tri (j + 1) k D x + k (j + 1 + 1) * (x (j + 1) ^ 2 - 2 * x (j + 1) * x (j + 1 + 1)) + k (j + 1 + 1) ^ 2 / P (j + 1) * x (j + 1 + 1) ^ 2 = ∑ i ∈ range (j + 1 + 1), …
    rw [sum_range_succ,← ih (by omega),e _ h,tri,sum_range_succ,← tri]
    --> ⊢ tri j k D x + (k (j + 1) * (x (j + 1) - prev x (j + 1)) ^ 2 + D (j + 1) * x (j + 1) ^ 2) + … + … = tri j k D x + k (j + 1) * (x j ^ 2 - 2 * x j * x (j + 1)) + k (j + 1) ^ 2 / P j * x (j + 1) ^ 2 + (P (j + 1) * x (j + 1) ^ 2 - 2 * k (j + 1 + 1) * x (j + 1) * x (j + 1 + 1) + k (j + 1 + 1) ^ 2 / P (j + 1) * x (j + 1 + 1) ^ 2)
    have := hP (j+1); simp [prev] at this ⊢; /-> this : P (j + 1) = k (j + 1) + D (j + 1) + k (j + 1 + 1) - k (j + 1) ^ 2 / P j  ⊢ tri j k D x + (k (j + 1) * (x (j + 1) - x j) ^ 2 + D (j + 1) * x (j + 1) ^ 2) + … + … = … -/ linear_combination -x (j+1)^2*this
lemma fwd (n) (c a b x:Sq) (h : ∀ i,b i=a i+(if i=0 then 0 else c (i-1)*b (i-1))) : ∑ i∈range (n+1),b i*(x i-c i*x (i+1))=∑ i∈range (n+1),a i*x i-c n*b n*x (n+1) := by
  induction n with
  --> ⊢ ∑ i ∈ range (0 + 1), b i * (x i - c i * x (i + 1)) = ∑ i ∈ range (0 + 1), a i * x i - c 0 * b 0 * x (0 + 1)
  | zero => simp [h 0]; /-> ⊢ a 0 * (x 0 - c 0 * x 1) = a 0 * x 0 - c 0 * a 0 * x 1 -/ ring
  --> ih : ∑ i ∈ range (n + 1), b i * (x i - c i * x (i + 1)) = ∑ i ∈ range (n + 1), a i * x i - c n * b n * x (n + 1)
  --> ⊢ ∑ i ∈ range (n + 1 + 1), b i * (x i - c i * x (i + 1)) = ∑ i ∈ range (n + 1 + 1), a i * x i - c (n + 1) * b (n + 1) * x (n + 1 + 1)
  | succ n ih => rw [sum_range_succ,ih,sum_range_succ _ (n+1),h (n+1)]; simp; /-> ⊢ ∑ i ∈ range (n + 1), a i * x i - c n * b n * x (n + 1) + (a (n + 1) + c n * b n) * (x (n + 1) - c (n + 1) * x (n + 1 + 1)) = ∑ i ∈ range (n + 1), a i * x i + a (n + 1) * x (n + 1) - c (n + 1) * (a (n + 1) + c n * b n) * x (n + 1 + 1) -/ ring
lemma schur (n T:ℕ) (P y:Sq) (b Γ:ℕ → Sq) (p0 : ∀ i<n,0<P i) {e:ℝ} (he:0<e)
    (hG : ∀ s t,Γ s t=∑ i∈range n,b s i*b t i/P i+(if s=t then e else 0))
    (H : PSD (2*T) fun s t => Γ s t+∑ j∈range T,Γ (2*j) s*Γ (2*j+1) t) :
    0≤∑ i∈range n,P i*y i^2+∑ j∈range T,(∑ i∈range n,b (2*j) i*y i)*∑ i∈range n,b (2*j+1) i*y i := by
  have q (z:Sq) : ∑ s∈range (2*T),z s*∑ t∈range (2*T),Γ s t*z t=∑ i∈range n,(∑ s∈range (2*T),z s*b s i)^2/P i+e*∑ s∈range (2*T),z s*z s := by
    simp only [hG,add_mul,mul_add,sum_add_distrib]; congr 1
    --> ⊢ ∑ x ∈ range (2 * T), z x * ∑ x_1 ∈ range (2 * T), (∑ i ∈ range n, b x i * b x_1 i / P i) * z x_1 = …
    · simp only [sq,sum_mul_sum]; simp only [mul_sum,sum_mul,sum_div,sum_comm (s:=range n)]; /-> ⊢ ∑ x ∈ range (2 * T), ∑ x_1 ∈ range (2 * T), ∑ i ∈ range n, z x * (b x i * b x_1 i / P i * z x_1) = ∑ x ∈ range (2 * T), ∑ y ∈ range (2 * T), ∑ x_1 ∈ range n, z x * b x x_1 * (z y * b y x_1) / P x_1 -/ srng
    --> ⊢ ∑ x ∈ range (2 * T), z x * ∑ x_1 ∈ range (2 * T), (if x = x_1 then e else 0) * z x_1 = e * ∑ s ∈ range (2 * T), z s * z s
    rw [mul_sum]; refine sc fun s h => ?_; simp [mem_range.1 h]; /-> s : ℕ;  h : s ∈ range (2 * T)  ⊢ z s * (e * z s) = e * (z s * z s) -/ ring
  let ex (z:Fin (2*T) → ℝ) : Sq := fun i => if h:i<2*T then z ⟨i,h⟩ else 0
  let M : Matrix (Fin (2*T)) (Fin (2*T)) ℝ := fun s t => Γ s t
  have hM (z) (s:Fin (2*T)) : M.mulVecLin z s=∑ t∈range (2*T),Γ s t*ex z t := by simp only [sum_range,ex,Fin.is_lt,dite_true]; /-> ⊢ M.mulVecLin z s = ∑ x, Γ ↑s ↑x * z ⟨↑x, ⋯⟩ -/ rfl
  have nz (z:Sq) : 0≤∑ s∈range (2*T),z s*z s := sum_nonneg fun _ _ => mul_self_nonneg _
  obtain ⟨w,hw⟩ := LinearMap.surjective_of_injective (f:=M.mulVecLin) ((injective_iff_map_eq_zero _).2 fun z h => by
    --> z : Fin (2 * T) → ℝ;  h : M.mulVecLin z = 0  ⊢ z = 0
    have a := q (ex z)
    --> a : ∑ s ∈ range (2 * T), ex z s * ∑ t ∈ range (2 * T), Γ s t * ex z t = ∑ i ∈ range n, (∑ s ∈ range (2 * T), ex z s * b s i) ^ 2 / P i + e * ∑ s ∈ range (2 * T), ex z s * ex z s
    rw [sum_range] at a; simp only [← hM,h,Pi.zero_apply,mul_zero,sum_const_zero] at a
    --> a : 0 = ∑ i ∈ range n, (∑ s ∈ range (2 * T), ex z s * b s i) ^ 2 / P i + e * ∑ s ∈ range (2 * T), ex z s * ex z s
    have c := ((add_eq_zero_iff_of_nonneg (sum_nonneg fun i h => div_nonneg (sq_nonneg _) (p0 i (mem_range.1 h)).le) (mul_nonneg he.le (nz _))).1 a.symm).2
    --> c : e * ∑ s ∈ range (2 * T), ex z s * ex z s = 0
    ext s; simpa [ex] using (sum_mul_self_eq_zero_iff _ _).1 ((mul_eq_zero.1 c).resolve_left he.ne') s (by simp)) fun s => ∑ i∈range n,b s i*y i
  --> w : Fin (2 * T) → ℝ;  hw : M.mulVecLin w = fun s => ∑ i ∈ range n, b (↑s) i * y i
  have m (s) (h:s<2*T) : ∑ i∈range n,b s i*y i=∑ t∈range (2*T),Γ s t*ex w t := by rw [← hM w ⟨s,h⟩,hw]
  generalize ex w=z at m
  --> z : Sq;  m : ∀ s < 2 * T, ∑ i ∈ range n, b s i * y i = ∑ t ∈ range (2 * T), Γ s t * z t
  refine (H z).trans ?_
  --> ⊢ ∑ i ∈ range (2 * T), ∑ j ∈ range (2 * T), z i * (fun s t => Γ s t + ∑ j ∈ range T, Γ (2 * j) s * Γ (2 * j + 1) t) i j * z j ≤ …
  simp only [mul_add,add_mul,sum_add_distrib]; apply add_le_add
  --> ⊢ ∑ x ∈ range (2 * T), ∑ x_1 ∈ range (2 * T), z x * Γ x x_1 * z x_1 ≤ ∑ i ∈ range n, P i * y i ^ 2
  · have a : ∑ s∈range (2*T),z s*∑ t∈range (2*T),Γ s t*z t=∑ i∈range n,(∑ s∈range (2*T),z s*b s i)*y i := by
      rw [sc fun s h => by rw [← m s (mem_range.1 h)]]; simp only [mul_sum,sum_mul,mul_assoc]; /-> ⊢ ∑ x ∈ range (2 * T), ∑ i ∈ range n, z x * (b x i * y i) = ∑ x ∈ range n, ∑ x_1 ∈ range (2 * T), z x_1 * (b x_1 x * y x) -/ exact sum_comm
    have c (i) (h:i∈range n) (u:ℝ) : 2*(u*y i)≤P i*y i^2+u^2/P i := by
      have := p0 i (mem_range.1 h); field_simp; /-> this : 0 < P i  ⊢ 2 * u * y i * P i ≤ y i ^ 2 * P i ^ 2 + u ^ 2 -/ linarith [sq_nonneg (P i*y i-u)]
    have := sum_le_sum fun i h => c i h (∑ s∈range (2*T),z s*b s i)
    --> this : ∑ i ∈ range n, 2 * ((∑ s ∈ range (2 * T), z s * b s i) * y i) ≤ ∑ i ∈ range n, (P i * y i ^ 2 + (∑ s ∈ range (2 * T), z s * b s i) ^ 2 / P i)
    rw [sum_add_distrib,← mul_sum] at this
    --> this : 2 * ∑ i ∈ range n, (∑ s ∈ range (2 * T), z s * b s i) * y i ≤ ∑ x ∈ range n, P x * y x ^ 2 + ∑ x ∈ range n, (∑ s ∈ range (2 * T), z s * b s x) ^ 2 / P x
    simp only [mul_assoc,← mul_sum]; /-> ⊢ ∑ x ∈ range (2 * T), z x * ∑ i ∈ range (2 * T), Γ x i * z i ≤ ∑ i ∈ range n, P i * y i ^ 2 -/ linarith [q z,mul_nonneg he.le (nz z)]
  --> ⊢ ∑ x ∈ range (2 * T), ∑ x_1 ∈ range (2 * T), (z x * ∑ j ∈ range T, Γ (2 * j) x * Γ (2 * j + 1) x_1) * z x_1 ≤ …
  apply ge_of_eq
  --> ⊢ … = ∑ x ∈ range (2 * T), ∑ x_1 ∈ range (2 * T), (z x * ∑ j ∈ range T, Γ (2 * j) x * Γ (2 * j + 1) x_1) * z x_1
  refine (sc fun j h => congrArg₂ (·*·) (m (2*j) (by rw [mem_range] at h; omega)) (m (2*j+1) (by rw [mem_range] at h; omega))).trans ?_
  --> ⊢ ∑ x ∈ range T, (∑ t ∈ range (2 * T), Γ (2 * x) t * z t) * ∑ t ∈ range (2 * T), Γ (2 * x + 1) t * z t = …
  simp only [sum_mul_sum]
  --> ⊢ ∑ x ∈ range T, ∑ i ∈ range (2 * T), ∑ j ∈ range (2 * T), Γ (2 * x) i * z i * (Γ (2 * x + 1) j * z j) = …
  simp only [mul_sum,sum_mul,sum_comm (s:=range T)]; /-> ⊢ ∑ x ∈ range (2 * T), ∑ y ∈ range (2 * T), ∑ x_1 ∈ range T, Γ (2 * x_1) x * z x * (Γ (2 * x_1 + 1) y * z y) = ∑ x ∈ range (2 * T), ∑ x_1 ∈ range (2 * T), ∑ i ∈ range T, z x * (Γ (2 * i) x * Γ (2 * i + 1) x_1) * z x_1 -/ srng
lemma lowrank (n T:ℕ) (k D P:Sq) (a b Γ:ℕ → Sq) (hk : k (n+1)=0) (p0 : ∀ i<n+1,0<P i)
    (hP : ∀ i,P i=k i+D i+k (i+1)-(if i=0 then 0 else k i^2/P (i-1)))
    (hb : ∀ s i,b s i=a s i+(if i=0 then 0 else k (i-1+1)/P (i-1)*b s (i-1))) {e:ℝ} (he:0<e)
    (hG : ∀ s t,Γ s t=∑ i∈range (n+1),b s i*b t i/P i+(if s=t then e else 0))
    (H : PSD (2*T) fun s t => Γ s t+∑ j∈range T,Γ (2*j) s*Γ (2*j+1) t) (x) :
    0≤tri n k D x+∑ j∈range T,(∑ i∈range (n+1),a (2*j) i*x i)*∑ i∈range (n+1),a (2*j+1) i*x i := by
  have := schur _ T P (fun i => x i-k (i+1)/P i*x (i+1)) b Γ p0 he hG H
  --> this : 0 ≤ ∑ i ∈ range (n + 1), P i * (x i - k (i + 1) / P i * x (i + 1)) ^ 2 + ∑ j ∈ range T, (∑ i ∈ range (n + 1), b (2 * j) i * (x i - k (i + 1) / P i * x (i + 1))) * ∑ i ∈ range (n + 1), b (2 * j + 1) i * (x i - k (i + 1) / P i * x (i + 1))
  simpa [ldl n k D P hk p0 hP,fun s => fwd n (fun i => k (i+1)/P i) (a s) (b s) x (hb s),hk] using this
end
end
section
open MeasureTheory Finset Real Filter Topology
noncomputable section
section
variable {X : Type} [MeasureSpace X] {f g : X → ℝ} {a b : ℝ}
def HI (f : X → ℝ) (c:ℝ) := Integrable f ∧ ∫ x,f x=c
lemma HI.add (h:HI f a) (k:HI g b) : HI (fun x => f x+g x) (a+b) := ⟨h.1.add k.1,by rw [integral_add h.1 k.1,h.2,k.2]⟩
lemma HI.sub (h:HI f a) (k:HI g b) : HI (fun x => f x-g x) (a-b) := ⟨h.1.sub k.1,by rw [integral_sub h.1 k.1,h.2,k.2]⟩
lemma HI.mul (h:HI f a) (c:ℝ) : HI (fun x => c*f x) (c*a) := ⟨h.1.const_mul c,by rw [integral_const_mul,h.2]⟩
lemma HI.sum {ι} (s:Finset ι) {f : ι → X → ℝ} {a : ι → ℝ} (h:∀ i∈s,HI (f i) (a i)) : HI (fun x => ∑ i∈s,f i x) (∑ i∈s,a i) := …  -- left out, as it's much like another proof
lemma HI.cg (h:HI f a) (e:∀ x,g x=f x) (k:b=a) : HI g b := by rwa [funext e,k]
lemma HI.prod [SigmaFinite (volume : Measure X)] {n} {f : Fin n → X → ℝ} {a : Fin n → ℝ} (h:∀ i,HI (f i) (a i)) : HI (fun x:Fin n → X => ∏ i,f i (x i)) (∏ i,a i) := …  -- left out, as it's much like another proof
end
def rho (s u:ℝ) := exp (-u/s)/√(π*s)^3
def gs (s:ℝ) (A x:Space) := rho s (‖x-A‖^2)
lemma rho0 (s u) : 0≤rho s u := by unfold rho; positivity
def g1 (s t:ℝ) := exp (-s⁻¹*t^2)/√(π*s)
lemma g1i {s} (h:0<s) : HI (g1 s) 1 := ⟨(integrable_exp_neg_mul_sq (inv_pos.2 h)).div_const _,by simp only [g1,integral_div,integral_gaussian,div_inv_eq_mul]; /-> ⊢ √(π * s) / √(π * s) = 1 -/ field_simp⟩
lemma i2 {b:ℝ} (h:0<b) : Integrable fun t:ℝ => t^2*exp (-b*t^2) := by simpa using integrable_rpow_mul_exp_neg_mul_sq h (s:=2) (by norm_num)
lemma de (b t:ℝ) : HasDerivAt (fun t => exp (-b*t^2)) (-2*b*t*exp (-b*t^2)) t := ((hasDerivAt_pow 2 t).const_mul (-b)).exp.congr_deriv (by simp; ring)
lemma g1m {s} (h:0<s) (a b:ℝ) : HI (fun t => (t+a)*(t+b)*g1 s t) (s/2+a*b) := by
  have j0 := (g1i h).1
  --> j0 : Integrable (g1 s) volume
  have j1 := (integrable_mul_exp_neg_mul_sq (inv_pos.2 h)).div_const √(π*s)
  --> j1 : Integrable (fun x => x * rexp (-s⁻¹ * x ^ 2) / √(π * s)) volume
  have j2 := (i2 (inv_pos.2 h)).div_const √(π*s)
  --> j2 : Integrable (fun x => x ^ 2 * rexp (-s⁻¹ * x ^ 2) / √(π * s)) volume
  have i : Integrable fun t => (t^2+(a+b)*t-s/2)*g1 s t := ((j2.add (j1.const_mul (a+b))).sub (j0.const_mul (s/2))).congr (.of_forall fun t => by simp [g1]; /-> t : ℝ  ⊢ t ^ 2 * rexp (-(s⁻¹ * t ^ 2)) / √(π * s) + (a + b) * (t * rexp (-(s⁻¹ * t ^ 2)) / √(π * s)) - s / 2 * (rexp (-(s⁻¹ * t ^ 2)) / √(π * s)) = (t ^ 2 + (a + b) * t - s / 2) * (rexp (-(s⁻¹ * t ^ 2)) / √(π * s)) -/ ring)
  have := integral_eq_zero_of_hasDerivAt_of_integrable (f:=fun t => -s/2*((t+(a+b))*g1 s t)) (fun t =>
    ((((hasDerivAt_id' t).add_const _).mul ((de _ t).div_const _)).const_mul _).congr_deriv (by unfold g1; field_simp; ring)) i
    (((j1.add (j0.const_mul (a+b))).const_mul (-s/2)).congr (.of_forall fun t => by simp only [g1,Pi.add_apply]; /-> t : ℝ  ⊢ -s / 2 * (t * rexp (-s⁻¹ * t ^ 2) / √(π * s) + (a + b) * (rexp (-s⁻¹ * t ^ 2) / √(π * s))) = -s / 2 * ((t + (a + b)) * (rexp (-s⁻¹ * t ^ 2) / √(π * s))) -/ ring))
  --> this : ∫ (x : ℝ), (x ^ 2 + (a + b) * x - s / 2) * g1 s x = 0
  exact (HI.add ⟨i,this⟩ ((g1i h).mul (s/2+a*b))).cg (fun t => by ring) (by ring)
lemma gsp (s A) {f : Fin 3 → ℝ → ℝ} {a : Fin 3 → ℝ} (h : ∀ k,HI (fun t => f k t*g1 s t) (a k)) : HI (fun x => (∏ k,f k (x k-A k))*gs s A x) (∏ k,a k) := by
  have p := HI.prod h
  --> p : HI (fun x => ∏ i, f i (x i) * g1 s (x i)) (∏ i, a i)
  have m := (PiLp.volume_preserving_ofLp (Fin 3)).comp (measurePreserving_sub_right volume (A:Space))
  --> m : MeasurePreserving (WithLp.ofLp ∘ fun x => x - A) volume volume
  have e : MeasurableEmbedding (WithLp.ofLp∘fun x:Space => x-A) := (MeasurableEquiv.toLp 2 (Fin 3 → ℝ)).symm.measurableEmbedding.comp (MeasurableEquiv.subRight A).measurableEmbedding
  refine HI.cg ⟨(m.integrable_comp_emb e).2 p.1,(m.integral_comp e _).trans p.2⟩ (fun x => ?_) rfl
  --> x : Space  ⊢ … = ((fun x => ∏ i, f i (x i) * g1 s (x i)) ∘ WithLp.ofLp ∘ fun x => x - A) x
  simp only [Function.comp,prod_mul_distrib]; congr 1
  --> ⊢ gs s A x = ∏ x_1, g1 s ((x - A).ofLp x_1)
  simp only [gs,rho,nsq,dot,g1,prod_div_distrib,← exp_sum,Fin.sum_univ_three,Fin.prod_const]; congr 2; /-> ⊢ -((x - A).ofLp 0 * (x - A).ofLp 0 + (x - A).ofLp 1 * (x - A).ofLp 1 + (x - A).ofLp 2 * (x - A).ofLp 2) / s = -s⁻¹ * (x - A).ofLp 0 ^ 2 + -s⁻¹ * (x - A).ofLp 1 ^ 2 + -s⁻¹ * (x - A).ofLp 2 ^ 2 -/ ring
lemma gsi {s} (h:0<s) (A) : HI (gs s A) 1 := by simpa using gsp s A (f:=fun _ _ => 1) (a:=fun _ => 1) fun _ => by simpa using g1i h
lemma gsm {s} (h:0<s) (A:Space) (k) (a b:ℝ) : HI (fun x => (x k-a)*(x k-b)*gs s A x) (s/2+(A k-a)*(A k-b)) := by
  simpa using gsp s A (f:=fun j t => if j=k then (t+(A k-a))*(t+(A k-b)) else 1) (a:=fun j => if j=k then s/2+(A k-a)*(A k-b) else 1) fun _ => by
    split_ifs; exact g1m h _ _; simpa using g1i h
def cen (s t:ℝ) (A B:Space) : Space := (t/(s+t))•A+(s/(s+t))•B
lemma gmul {s t} (h:0<s) (k:0<t) (A B x) : gs s A x*gs t B x=rho (s+t) (‖A-B‖^2)*gs (s*t/(s+t)) (cen s t A B) x := by
  simp only [gs,rho,div_mul_div_comm,← exp_add,← mul_pow]; congr 2
  · simp [nsq,dot,cen]; field_simp; ring
  rw [← sqrt_mul (by positivity),← sqrt_mul (by positivity)]; congr 1; field_simp
lemma gov {s t} (h:0<s) (k:0<t) (A B) : HI (fun x => gs s A x*gs t B x) (rho (s+t) (‖A-B‖^2)) := ((gsi (by positivity) _).mul _).cg (gmul h k A B) (mul_one _).symm
lemma gsb {s} (h:0<s) (A) : Bd (gs s A) := ⟨by unfold gs rho; fun_prop,1/√(π*s)^3,fun x => by
  --> ⊢ |gs s A x| ≤ 1 / √(π * s) ^ 3
  rw [gs,abs_of_nonneg (rho0 ..),rho]; gcongr; rw [exp_le_one_iff,neg_div,neg_nonpos]; /-> ⊢ 0 ≤ ‖x - A‖ ^ 2 / s -/ positivity⟩
@[fun_prop] lemma gsd (s A n) : ContDiff ℝ n (gs s A) := by unfold gs rho; simp only [nsq,dot]; /-> ⊢ ContDiff ℝ n fun x => rexp (-((x - A).ofLp 0 * (x - A).ofLp 0 + (x - A).ofLp 1 * (x - A).ofLp 1 + (x - A).ofLp 2 * (x - A).ofLp 2) / s) / √(π * s) ^ 3 -/ fun_prop
lemma gder (s A x k) : fderiv ℝ (gs s A) x (ee k)= -2/s*(x k-A k)*gs s A x := by
  have : HasFDerivAt (gs s A) _ x := ((((hasDerivAt_id' _).fun_neg.div_const s).exp.div_const (√(π*s)^3))).comp_hasFDerivAt x ((hasFDerivAt_id x).sub_const A).norm_sq
  --> this : HasFDerivAt (gs s A) ((rexp (-‖x - A‖ ^ 2 / s) * (-1 / s) / √(π * s) ^ 3) • 2 • (innerSL ℝ) (id x - A) ∘SL ContinuousLinearMap.id ℝ Space) x
  rw [this.fderiv]; simp [ee,gs,rho,EuclideanSpace.inner_single_right]; /-> ⊢ rexp (-‖x - A‖ ^ 2 / s) * (-1 / s) / √(π * s) ^ 3 * (2 * (x.ofLp k - A.ofLp k)) = -2 / s * (x.ofLp k - A.ofLp k) * (rexp (-‖x - A‖ ^ 2 / s) / √(π * s) ^ 3) -/ ring
lemma gkin {s t} (h:0<s) (j:0<t) (A B) : HI (fun x => ∑ k,fderiv ℝ (gs s A) x (ee k)*fderiv ℝ (gs t B) x (ee k)) (rho (s+t) (‖A-B‖^2)*(6/(s+t)-4*‖A-B‖^2/(s+t)^2)) := by
  refine (HI.sum univ fun k _ => (gsm (s:=s*t/(s+t)) (by positivity) (cen s t A B) k (A k) (B k)).mul (4/s/t*rho (s+t) (‖A-B‖^2))).cg (fun x => sc fun k _ => ?_) ?_
  --> x : Space;  k : Fin 3;  x✝ : k ∈ univ
  --> ⊢ … = 4 / s / t * rho (s + t) (‖A - B‖ ^ 2) * ((x.ofLp k - A.ofLp k) * (x.ofLp k - B.ofLp k) * gs (s * t / (s + t)) (cen s t A B) x)
  · rw [gder,gder]; /-> ⊢ -2 / s * (x.ofLp k - A.ofLp k) * gs s A x * (-2 / t * (x.ofLp k - B.ofLp k) * gs t B x) = … -/ linear_combination 4/s/t*(x k-A k)*(x k-B k)*gmul h j A B x
  --> ⊢ rho (s + t) (‖A - B‖ ^ 2) * … = ∑ i, 4 / s / t * rho (s + t) (‖A - B‖ ^ 2) * (s * t / (s + t) / 2 + ((cen s t A B).ofLp i - A.ofLp i) * ((cen s t A B).ofLp i - B.ofLp i))
  generalize rho _ _=r
  --> r : ℝ  ⊢ r * … = ∑ i, 4 / s / t * r * …
  simp [Fin.sum_univ_three,nsq,dot,cen]; field_simp; ring
def Ph (s u:ℝ) := 2/√π*∫ t in (0:ℝ)..(√s)⁻¹,exp (-u*t^2)
lemma Phi {s} (h:0<s) (u) : IntegrableOn (fun t => π*rho (s+t) u) (Set.Ioi 0) ∧ ∫ t in Set.Ioi 0,π*rho (s+t) u=Ph s u := by
  have D b := (Continuous.integral_hasStrictDerivAt (f:=fun t => exp (-u*t^2)) (by fun_prop) 0 b).hasDerivAt
  --> D : ∀ (b : ℝ), HasDerivAt (fun u_1 => ∫ (x : ℝ) in 0..u_1, rexp (-u * x ^ 2)) (rexp (-u * b ^ 2)) b
  have d (t) (ht:t∈Set.Ici (0:ℝ)) : HasDerivAt (fun t => -Ph (s+t) u) (π*rho (s+t) u) t := by
    have p : 0<s+t := add_pos_of_pos_of_nonneg h ht
    refine (((D _).comp t ((((hasDerivAt_id' t).const_add s).sqrt p.ne').fun_inv (by positivity))).const_mul (2/√π)).fun_neg.congr_deriv ?_
    --> ⊢ -(2 / √π * (rexp (-u * (√(s + t))⁻¹ ^ 2) * (-(1 / (2 * √(s + t))) / √(s + t) ^ 2))) = π * rho (s + t) u
    rw [inv_pow,rho,sqrt_mul pi_pos.le,show -u*(√(s+t)^2)⁻¹= -u/(s+t) by rw [sq_sqrt p.le]; /-> ⊢ -u * (s + t)⁻¹ = -u / (s + t) -/ rfl]
    --> ⊢ -(2 / √π * (rexp (-u / (s + t)) * …)) = π * (rexp (-u / (s + t)) / (√π * √(s + t)) ^ 3)
    field_simp; /-> ⊢ √π ^ 2 = π -/ exact sq_sqrt pi_pos.le
  have l : Tendsto (fun t => -Ph (s+t) u) atTop (𝓝 0) := by
    simpa [Ph] using (((D 0).continuousAt.tendsto.comp (tendsto_inv_atTop_zero.comp (tendsto_sqrt_atTop.comp (tendsto_atTop_add_const_left _ s tendsto_id)))).const_mul (2/√π)).neg
  have p (t) (_:t∈Set.Ioi (0:ℝ)) := mul_nonneg pi_pos.le (rho0 (s+t) u)
  --> p : ∀ t ∈ Set.Ioi 0, 0 ≤ π * rho (s + t) u
  exact ⟨integrableOn_Ioi_deriv_of_nonneg' d p l,by simpa using integral_Ioi_of_hasDerivAt_of_nonneg' d p l⟩
lemma cinv (u:ℝ) : 1/√u=2/√π*∫ t in Set.Ioi 0,exp (-u*t^2) := by rw [integral_gaussian_Ioi,sqrt_div pi_pos.le]; /-> ⊢ 1 / √u = 2 / √π * (√π / √u / 2) -/ field_simp
lemma Ph0 (u) : ∫ t in Set.Ioi 0,π*rho t u=1/√u := by
  rw [cinv,← integral_const_mul (2/√π),← integral_comp_rpow_Ioi _ (p:=-2) (by norm_num)]
  --> ⊢ ∫ (x : ℝ) in Set.Ioi 0, (|(-2)| * x ^ (-2 - 1)) • (π * rho (x ^ (-2)) u) = ∫ (a : ℝ) in Set.Ioi 0, 2 / √π * rexp (-u * a ^ 2)
  refine setIntegral_congr_fun measurableSet_Ioi fun t (h:0<t) => ?_
  --> t : ℝ;  h : 0 < t  ⊢ (|(-2)| * t ^ (-2 - 1)) • (π * rho (t ^ (-2)) u) = 2 / √π * rexp (-u * t ^ 2)
  norm_num [rho,sqrt_mul pi_pos.le,rpow_neg h.le,sqrt_sq h.le]
  --> ⊢ 2 * (t ^ 3)⁻¹ * (π * (rexp (-(u * t ^ 2)) / (√π * t⁻¹) ^ 3)) = 2 / √π * rexp (-(u * t ^ 2))
  field_simp; /-> ⊢ π = √π ^ 2 -/ exact (sq_sqrt pi_pos.le).symm
lemma gconv {s v} (h:0<s) (k:0≤v) (A B:Space) : HI (fun x => gs s A x*∫ t in Set.Ioi 0,π*rho (v+t) (‖x-B‖^2)) (Ph (s+v) (‖A-B‖^2)) := by
  let F t x := π*(gs s A x*gs (v+t) B x)
  have a : ∀ᵐ t ∂volume.restrict (Set.Ioi 0),HI (F t) (π*rho (s+v+t) (‖A-B‖^2)) := (ae_restrict_mem measurableSet_Ioi).mono fun t (ht:0<t) => by rw [add_assoc]; /-> t : ℝ;  ht : 0 < t  ⊢ HI (F t) (π * rho (s + (v + t)) (‖A - B‖ ^ 2)) -/ exact (gov h (by positivity) A B).mul π
  have P := Phi (s:=s+v) (by positivity) (‖A-B‖^2)
  --> P : IntegrableOn (fun t => π * rho (s + v + t) (‖A - B‖ ^ 2)) (Set.Ioi 0) volume ∧ ∫ (t : ℝ) in Set.Ioi 0, π * rho (s + v + t) (‖A - B‖ ^ 2) = Ph (s + v) (‖A - B‖ ^ 2)
  have i : Integrable (Function.uncurry F) ((volume.restrict (Set.Ioi 0)).prod volume) := (integrable_prod_iff (Measurable.aestronglyMeasurable (by unfold F gs rho Function.uncurry; fun_prop))).2
    ⟨a.mono fun _ h => h.1,Integrable.congr P.1 (a.mono fun t h => h.2.symm.trans (ic fun x => (abs_of_nonneg (by unfold F gs rho; positivity)).symm))⟩
  refine HI.cg ⟨i.integral_prod_right,(integral_integral_swap i).symm.trans ((integral_congr_ae (a.mono fun _ h => h.2)).trans P.2)⟩ (fun x => ?_) rfl
  --> x : Space  ⊢ … = ∫ (x_1 : ℝ) in Set.Ioi 0, Function.uncurry F (x_1, x)
  rw [← integral_const_mul]; /-> ⊢ ∫ (a : ℝ) in Set.Ioi 0, gs s A x * (π * rho (v + a) (‖x - B‖ ^ 2)) = … -/ exact ic fun t => mul_left_comm _ _ _
lemma gcou {s} (h:0<s) (A B:Space) : HI (fun x => 1/‖x-B‖*gs s A x) (Ph s (‖A-B‖^2)) := (gconv h le_rfl A B).cg (fun x => by simp only [zero_add,Ph0,sqrt_sq (norm_nonneg _)]; ring) (by simp)
lemma gPh {s v} (h:0<s) (k:0<v) (A B:Space) : HI (fun x => Ph v (‖B-x‖^2)*gs s A x) (Ph (s+v) (‖A-B‖^2)) := (gconv h k.le A B).cg (fun x => by rw [(Phi k _).2,norm_sub_rev,mul_comm]) rfl
lemma Phpsd {ι} [Fintype ι] (q s:ι → ℝ) (A:ι → Space) (h:∀ i,0<s i) : 0≤∑ i,∑ j,q i*q j*Ph (s i+s j) (‖A i-A j‖^2) := by
  have P i j := Phi (add_pos (h i) (h j)) (‖A i-A j‖^2)
  --> P : ∀ (i j : ι), IntegrableOn (fun t => π * rho (s i + s j + t) (‖A i - A j‖ ^ 2)) (Set.Ioi 0) volume ∧ ∫ (t : ℝ) in Set.Ioi 0, π * rho (s i + s j + t) (‖A i - A j‖ ^ 2) = Ph (s i + s j) (‖A i - A j‖ ^ 2)
  simp only [← (P _ _).2,← integral_const_mul (q _*_)]
  --> ⊢ 0 ≤ ∑ x, ∑ x_1, ∫ (a : ℝ) in Set.Ioi 0, q x * q x_1 * (π * rho (s x + s x_1 + a) (‖A x - A x_1‖ ^ 2))
  rw [← sum_product',← integral_finset_sum _ fun _ _ => (P _ _).1.const_mul _]
  --> ⊢ 0 ≤ ∫ (a : ℝ) in Set.Ioi 0, ∑ i ∈ univ ×ˢ univ, q i.1 * q i.2 * (π * rho (s i.1 + s i.2 + a) (‖A i.1 - A i.2‖ ^ 2))
  refine setIntegral_nonneg measurableSet_Ioi fun t (ht:0<t) => ?_
  --> t : ℝ;  ht : 0 < t
  --> ⊢ 0 ≤ ∑ i ∈ univ ×ˢ univ, q i.1 * q i.2 * (π * rho (s i.1 + s i.2 + t) (‖A i.1 - A i.2‖ ^ 2))
  have p i := add_pos (h i) (half_pos ht)
  --> p : ∀ (i : ι), 0 < s i + t / 2
  have := (HI.sum univ fun i _ => HI.sum univ fun j _ => (gov (p i) (p j) (A i) (A j)).mul (π*q i*q j)).cg (g:=fun x => π*(∑ i,q i*gs (s i+t/2) (A i) x)^2) (fun x => by rw [sq,sum_mul_sum]; simp only [mul_sum]; srng) rfl
  --> this : HI (fun x => π * (∑ i, q i * gs (s i + t / 2) (A i) x) ^ 2) (∑ i, ∑ i_1, π * q i * q i_1 * rho (s i + t / 2 + (s i_1 + t / 2)) (‖A i - A i_1‖ ^ 2))
  refine (integral_nonneg fun x => by simp only [Pi.zero_apply]; positivity).trans_eq (this.2.trans ?_)
  --> ⊢ ∑ i, ∑ i_1, π * q i * q i_1 * rho (s i + t / 2 + (s i_1 + t / 2)) (‖A i - A i_1‖ ^ 2) = …
  rw [sum_product]; refine sc fun i _ => sc fun j _ => ?_; /-> i : ι;  x✝¹ : i ∈ univ;  j : ι;  x✝ : j ∈ univ  ⊢ π * q i * q j * rho (s i + t / 2 + (s j + t / 2)) (‖A i - A j‖ ^ 2) = q (i, j).1 * q (i, j).2 * (π * rho (s (i, j).1 + s (i, j).2 + t) (‖A (i, j).1 - A (i, j).2‖ ^ 2)) -/ ring_nf
lemma Phn (s u) : 0≤Ph s u := mul_nonneg (by positivity) (intervalIntegral.integral_nonneg (by positivity) fun _ _ => by positivity)
lemma Pha (s) : Antitone (Ph s) := fun u v h => mul_le_mul_of_nonneg_left (intervalIntegral.integral_mono (by positivity) (Continuous.intervalIntegrable (by fun_prop) _ _) (Continuous.intervalIntegrable (by fun_prop) _ _) fun t => by dsimp only; gcongr) (by positivity)
def ws (s u:ℝ) := 1/√u-Ph s u
lemma wsi (s) {u} (h:0<u) : ws s u=2/√π*∫ t in Set.Ioi (√s)⁻¹,exp (-u*t^2) := by
  rw [ws,cinv,Ph,← intervalIntegral.integral_Ioi_sub_Ioi (integrable_exp_neg_mul_sq h).integrableOn (by positivity)]; /-> ⊢ (2 / √π * ∫ (t : ℝ) in Set.Ioi 0, rexp (-u * t ^ 2)) - 2 / √π * (∫ (x : ℝ) in Set.Ioi 0, rexp (-u * x ^ 2) ∂volume - ∫ (x : ℝ) in Set.Ioi (√s)⁻¹, rexp (-u * x ^ 2) ∂volume) = … -/ ring
lemma ws0 (s) {u} (h:0<u) : 0≤ws s u := by rw [wsi s h]; /-> ⊢ 0 ≤ 2 / √π * ∫ (t : ℝ) in Set.Ioi (√s)⁻¹, rexp (-u * t ^ 2) -/ positivity
def sl (s u:ℝ) := (ws s u+2/√π*(1/√s)*exp (-u*(1/√s)^2))/(2*u)
lemma sl0 (s) {u} (h:0<u) : 0 ≤ sl s u := by have := ws0 s h; unfold sl; /-> this : 0 ≤ ws s u  ⊢ 0 ≤ (ws s u + 2 / √π * (1 / √s) * rexp (-u * (1 / √s) ^ 2)) / (2 * u) -/ positivity
lemma wst (s) {u v} (h:0<u) (k:0<v) : ws s v-sl s v*(u-v)≤ws s u := by
  rw [sl,wsi s h,wsi s k,one_div]; generalize (√s)⁻¹=m
  --> m : ℝ
  --> ⊢ (2 / √π * ∫ (t : ℝ) in Set.Ioi m, rexp (-v * t ^ 2)) - ((2 / √π * ∫ (t : ℝ) in Set.Ioi m, rexp (-v * t ^ 2)) + 2 / √π * m * rexp (-v * m ^ 2)) / (2 * v) * (u - v) ≤ 2 / √π * ∫ (t : ℝ) in Set.Ioi m, rexp (-u * t ^ 2)
  have i := (integrable_exp_neg_mul_sq k).integrableOn (s:=Set.Ioi m)
  --> i : IntegrableOn (fun x => rexp (-v * x ^ 2)) (Set.Ioi m) volume
  have j : IntegrableOn (fun t => exp (-v*t^2)-2*v*(t^2*exp (-v*t^2))) (Set.Ioi m) := i.sub ((i2 k).const_mul _).integrableOn
  have d (t) : HasDerivAt (fun t => t*exp (-v*t^2)) (exp (-v*t^2)-2*v*(t^2*exp (-v*t^2))) t := ((hasDerivAt_id' t).mul (de v t)).congr_deriv (by ring)
  have e := integral_Ioi_of_hasDerivAt_of_tendsto' (fun t _ => d t) j (tendsto_zero_of_hasDerivAt_of_integrableOn_Ioi (fun t _ => d t) j (integrable_mul_exp_neg_mul_sq k).integrableOn)
  --> e : ∫ (x : ℝ) in Set.Ioi m, rexp (-v * x ^ 2) - 2 * v * (x ^ 2 * rexp (-v * x ^ 2)) = 0 - m * rexp (-v * m ^ 2)
  have := integral_mono ((i.const_mul (1-(u-v)/(2*v))).add (j.const_mul ((u-v)/(2*v)))) (integrable_exp_neg_mul_sq h).integrableOn fun t => by
    --> t : ℝ
    --> ⊢ ((fun x => (1 - (u - v) / (2 * v)) * rexp (-v * x ^ 2)) + fun x => (u - v) / (2 * v) * (rexp (-v * x ^ 2) - 2 * v * (x ^ 2 * rexp (-v * x ^ 2)))) t ≤ rexp (-u * t ^ 2)
    simp only [Pi.add_apply]
    --> ⊢ (1 - (u - v) / (2 * v)) * rexp (-v * t ^ 2) + (u - v) / (2 * v) * (rexp (-v * t ^ 2) - 2 * v * (t ^ 2 * rexp (-v * t ^ 2))) ≤ rexp (-u * t ^ 2)
    rw [show -u*t^2= -v*t^2+(v-u)*t^2 by ring,exp_add]
    --> ⊢ … ≤ rexp (-v * t ^ 2) * rexp ((v - u) * t ^ 2)
    refine le_trans (le_of_eq ?_) (mul_le_mul_of_nonneg_left (add_one_le_exp _) (exp_pos _).le); field_simp; /-> ⊢ v * 2 - (u - v) + (u - v) * (1 - v * 2 * t ^ 2) = v * 2 * (t ^ 2 * (v - u) + 1) -/ ring
  --> this : ∫ (x : ℝ) in Set.Ioi m, ((fun x => (1 - (u - v) / (2 * v)) * rexp (-v * x ^ 2)) + fun x => (u - v) / (2 * v) * (rexp (-v * x ^ 2) - 2 * v * (x ^ 2 * rexp (-v * x ^ 2)))) x ≤ ∫ (x : ℝ) in Set.Ioi m, rexp (-u * x ^ 2)
  rw [integral_add' (i.const_mul _) (j.const_mul _),integral_const_mul,integral_const_mul,e] at this
  --> this : ((1 - (u - v) / (2 * v)) * ∫ (a : ℝ) in Set.Ioi m, rexp (-v * a ^ 2)) + (u - v) / (2 * v) * (0 - m * rexp (-v * m ^ 2)) ≤ …
  linear_combination 2/√π*this
lemma Phb (s u) : Ph s u=2/√π*(1/√s)*∫ t in (0:ℝ)..1,t^(2*0)*exp (-(u*(1/√s)^2)*t^2) := by
  have := intervalIntegral.smul_integral_comp_mul_left (a:=0) (b:=1) (fun t => exp (-u*t^2)) (√s)⁻¹
  --> this : (√s)⁻¹ • ∫ (x : ℝ) in 0..1, rexp (-u * ((√s)⁻¹ * x) ^ 2) = ∫ (x : ℝ) in (√s)⁻¹ * 0..(√s)⁻¹ * 1, rexp (-u * x ^ 2)
  rw [mul_zero,mul_one] at this; rw [Ph,← this]; /-> this : (√s)⁻¹ • ∫ (x : ℝ) in 0..1, rexp (-u * ((√s)⁻¹ * x) ^ 2) = ∫ (x : ℝ) in 0..(√s)⁻¹, rexp (-u * x ^ 2)  ⊢ 2 / √π * (√s)⁻¹ • ∫ (x : ℝ) in 0..1, rexp (-u * ((√s)⁻¹ * x) ^ 2) = … -/ simp [mul_assoc,mul_pow]
lemma Phe (s) {u} (h:0<u) : Ph s u=(2/√π*∫ t in (0:ℝ)..√(u/s),exp (-t^2))/√u := by
  have := intervalIntegral.smul_integral_comp_mul_left (a:=0) (b:=(√s)⁻¹) (fun t => exp (-t^2)) √u
  --> this : √u • ∫ (x : ℝ) in 0..(√s)⁻¹, rexp (-(√u * x) ^ 2) = ∫ (x : ℝ) in √u * 0..√u * (√s)⁻¹, rexp (-x ^ 2)
  rw [mul_zero] at this; rw [Ph,sqrt_div h.le,div_eq_mul_inv √u,← this]; simp only [mul_pow,sq_sqrt h.le,smul_eq_mul,neg_mul]; /-> this : √u • ∫ (x : ℝ) in 0..(√s)⁻¹, rexp (-(√u * x) ^ 2) = ∫ (x : ℝ) in 0..√u * (√s)⁻¹, rexp (-x ^ 2)  ⊢ 2 / √π * ∫ (t : ℝ) in 0..(√s)⁻¹, rexp (-(u * t ^ 2)) = 2 / √π * (√u * ∫ (x : ℝ) in 0..(√s)⁻¹, rexp (-(u * x ^ 2))) / √u -/ field_simp
def BI (f : Space → ℝ) := Bd f ∧ Integrable f
lemma BI.cou {f} (h:BI f) : ∃ C,∀ B,Integrable (fun y => 1/‖y-B‖*f y) ∧ ∫ y,‖1/‖y-B‖*f y‖≤C := by
  obtain ⟨⟨m,C,c⟩,i⟩ := h
  --> i : Integrable f volume;  m : Measurable f;  C : ℝ;  c : ∀ (x : Space), |f x| ≤ C
  have c0 := (abs_nonneg _).trans (c 0)
  --> c0 : 0 ≤ C
  have r : 0<rho 1 1 := by unfold rho; /-> ⊢ 0 < rexp (-1 / 1) / √(π * 1) ^ 3 -/ positivity
  refine ⟨C/rho 1 1*Ph 1 0+∫ y,|f y|,fun B => ?_⟩
  --> B : Space  ⊢ … ∧ ∫ (y : Space), ‖1 / ‖y - B‖ * f y‖ ≤ C / rho 1 1 * Ph 1 0 + ∫ (y : Space), |f y|
  have H := ((gcou one_pos B B).mul (C/rho 1 1)).add ⟨i.abs,rfl⟩
  --> H : HI (fun x => C / rho 1 1 * (1 / ‖x - B‖ * gs 1 B x) + |f x|) (C / rho 1 1 * Ph 1 (‖B - B‖ ^ 2) + ∫ (x : Space), |f x|)
  have l (y) : ‖1/‖y-B‖*f y‖≤C/rho 1 1*(1/‖y-B‖*gs 1 B y)+|f y| := by
    rw [norm_mul,norm_of_nonneg (by positivity),Real.norm_eq_abs]
    --> ⊢ 1 / ‖y - B‖ * |f y| ≤ C / rho 1 1 * (1 / ‖y - B‖ * gs 1 B y) + |f y|
    rcases le_total ‖y-B‖ 1 with e|e
    --> e : ‖y - B‖ ≤ 1
    · refine le_add_of_le_of_nonneg ?_ (abs_nonneg _)
      --> ⊢ 1 / ‖y - B‖ * |f y| ≤ C / rho 1 1 * (1 / ‖y - B‖ * gs 1 B y)
      calc _≤1/‖y-B‖*C := by gcongr; /-> ⊢ |f y| ≤ C -/ apply c
        _=C/rho 1 1*(1/‖y-B‖*rho 1 (1^2)) := by rw [one_pow]; /-> ⊢ 1 / ‖y - B‖ * C = C / rho 1 1 * (1 / ‖y - B‖ * rho 1 1) -/ field_simp
        _≤_ := by unfold gs rho; /-> ⊢ C / (rexp (-1 / 1) / √(π * 1) ^ 3) * (1 / ‖y - B‖ * (rexp (-1 ^ 2 / 1) / √(π * 1) ^ 3)) ≤ C / (rexp (-1 / 1) / √(π * 1) ^ 3) * (1 / ‖y - B‖ * (rexp (-‖y - B‖ ^ 2 / 1) / √(π * 1) ^ 3)) -/ gcongr
    --> e : 1 ≤ ‖y - B‖
    exact le_add_of_nonneg_of_le (by unfold gs rho; positivity) (mul_le_of_le_one_left (abs_nonneg _) (div_le_one_of_le₀ e (norm_nonneg _)))
  have j := H.1.mono' (Measurable.aestronglyMeasurable (by fun_prop)) (.of_forall l)
  --> j : Integrable (fun x => 1 / ‖x - B‖ * f x) volume
  exact ⟨j,(integral_mono j.norm H.1 l).trans_eq (by rw [H.2]; /-> ⊢ C / rho 1 1 * Ph 1 (‖B - B‖ ^ 2) + ∫ (x : Space), |f x| = C / rho 1 1 * Ph 1 0 + ∫ (y : Space), |f y| -/ simp)⟩
lemma pr1 {n} (i:Fin n) {f : Fin n → Space → ℝ} {g c} {a : Fin n → ℝ} (h:∀ k,HI (f k) (a k)) (k:HI g c) : HI (fun x:Fin n → Space => g (x i)*∏ k∈univ.erase i,f k (x k)) (c*∏ k∈univ.erase i,a k) := by
  refine (HI.prod (f:=fun k => if k=i then g else f k) (a:=fun k => if k=i then c else a k) fun _ => by split_ifs; exacts [k,h _]).cg (fun x => ?_) ?_ <;> simp [ite_apply,prod_ite,filter_ne',filter_eq']
lemma pr1' {n} (i:Fin n) {f : Fin n → Space → ℝ} (w : Space → ℝ) {c} {a : Fin n → ℝ} (h:∀ k,HI (f k) (a k)) (k:HI (fun y => w y*f i y) c) : HI (fun x:Fin n → Space => w (x i)*∏ k,f k (x k)) (c*∏ k∈univ.erase i,a k) :=
  (pr1 i h k).cg (fun x => by rw [← mul_prod_erase _ _ (mem_univ i),mul_assoc]) rfl
lemma pr2 {n} {i j:Fin (n+1)} (e:i≠j) {f : Fin (n+1) → Space → ℝ} (h:∀ k,BI (f k)) : HI (fun x:Fin (n+1) → Space => 1/‖x i-x j‖*∏ k,f k (x k)) ((∫ z,(∫ y,1/‖y-z‖*f i y)*f j z)*∏ k∈(univ.erase i).erase j,∫ y,f k y) := by
  obtain ⟨j,rfl⟩ := Fin.exists_succAbove_eq e.symm
  --> j : Fin n;  e : i ≠ i.succAbove j
  --> ⊢ HI (fun x => 1 / ‖x i - x (i.succAbove j)‖ * ∏ k, f k (x k)) ((∫ (z : Space), … * f (i.succAbove j) z) * ∏ k ∈ (univ.erase i).erase (i.succAbove j), ∫ (y : Space), f k y)
  obtain ⟨C,c⟩ := (h i).cou
  --> C : ℝ
  --> c : ∀ (B : Space), Integrable (fun y => 1 / ‖y - B‖ * f i y) volume ∧ ∫ (y : Space), ‖1 / ‖y - B‖ * f i y‖ ≤ C
  have m k := (h k).1.1
  --> m : ∀ (k : Fin (n + 1)), Measurable (f k)
  have b (g : Space×Space → ℝ) (m:Measurable g) (l : ∀ z,∫ y,‖g (y,z)‖≤C) : Bd fun z => ∫ y,g (y,z) := ⟨m.stronglyMeasurable.integral_prod_left'.measurable,C,fun z => (norm_integral_le_integral_norm _).trans (l z)⟩
  have p {w} (hw:Bd w) := pr1' j w (f:=fun k => f (i.succAbove k)) (fun k => ⟨(h _).2,rfl⟩) ⟨hw.int (h _).2,rfl⟩
  --> p : ∀ {w : Space → ℝ}, Bd w → HI (fun x => w (x j) * ∏ k, f (i.succAbove k) (x k)) ((∫ (x : Space), (fun y => w y * f (i.succAbove j) y) x) * ∏ k ∈ univ.erase j, ∫ (x : Space), f (i.succAbove k) x)
  have I : Integrable fun x:Fin (n+1) → Space => 1/‖x i-x (i.succAbove j)‖*∏ k,f k (x k) := by
    rw [← (insP i _).1]; simp only [Fin.prod_univ_succAbove _ i,ins_i,ins_s,← mul_assoc]
    --> ⊢ Integrable (fun p => 1 / ‖p.1 - p.2 j‖ * f i p.1 * ∏ x, f (i.succAbove x) (p.2 x)) (volume.prod volume)
    refine (integrable_prod_iff' (Measurable.aestronglyMeasurable (by fun_prop))).2 ⟨.of_forall fun x => (c (x j)).1.mul_const (∏ k,f (i.succAbove k) (x k)),?_⟩
    --> ⊢ Integrable (fun y => ∫ (x : Space), ‖1 / ‖(x, y).1 - (x, y).2 j‖ * f i (x, y).1 * ∏ x_1, f (i.succAbove x_1) ((x, y).2 x_1)‖) volume
    simp only [norm_mul _ (∏ _,_),integral_mul_const]
    --> ⊢ Integrable (fun y => (∫ (a : Space), ‖1 / ‖a - y j‖ * f i a‖) * ‖∏ x, f (i.succAbove x) (y x)‖) volume
    exact ((b (fun p => ‖1/‖p.1-p.2‖*f i p.1‖) (by fun_prop) fun z => by simpa only [norm_norm] using (c z).2).comp (measurable_pi_apply j)).int (Integrable.fintype_prod fun k => (h _).2).norm
  refine ⟨I,?_⟩
  --> ⊢ ∫ (x : Fin (n + 1) → Space), … x = … * …
  rw [(slice i I).2]; simp only [Fin.prod_univ_succAbove _ i,ins_i,ins_s,← mul_assoc,integral_mul_const]
  --> ⊢ ∫ (x : Fin n → Space), (∫ (a : Space), 1 / ‖a - x j‖ * f i a) * ∏ x_1, f (i.succAbove x_1) (x x_1) = …
  refine (p (b (fun p => 1/‖p.1-p.2‖*f i p.1) (by fun_prop) fun z => (c z).2)).2.trans ?_
  --> ⊢ (∫ (x : Space), (fun y => (∫ (y_1 : Space), 1 / ‖(y_1, y).1 - (y_1, y).2‖ * f i (y_1, y).1) * f (i.succAbove j) y) x) * ∏ k ∈ univ.erase j, ∫ (x : Space), f (i.succAbove k) x = …
  congr 1
  --> ⊢ ∏ k ∈ univ.erase j, ∫ (x : Space), f (i.succAbove k) x = ∏ k ∈ (univ.erase i).erase (i.succAbove j), ∫ (y : Space), f k y
  rw [← filter_ne',← filter_ne',← filter_ne',prod_filter,prod_filter,prod_filter,Fin.prod_univ_succAbove _ i]; /-> ⊢ (∏ a, if a ≠ j then ∫ (x : Space), f (i.succAbove a) x else 1) = (if i ≠ i then if i ≠ i.succAbove j then ∫ (y : Space), f i y else 1 else 1) * ∏ i_1, if i.succAbove i_1 ≠ i then if i.succAbove i_1 ≠ i.succAbove j then ∫ (y : Space), f (i.succAbove i_1) y else 1 else 1 -/ simp
def A0 : Space := !₂[0,0,2.435]
def A1 : Space := !₂[0,0,-2.892]
lemma dA : ‖A0-A1‖=5.327 := by rw [← sq_eq_sq₀ (norm_nonneg _) (by norm_num),nsq]; simp [dot,A0,A1]; /-> ⊢ (2.435 + 2.892) * (2.435 + 2.892) = 5.327 ^ 2 -/ norm_num
abbrev Mo := molecule 35 18 nuclei
def vn (y:Space) := 19*(1/‖y-A0‖)+16*(1/‖y-A1‖)
lemma pot (x:Cf) : Mo.potential x=1/2*∑ i,∑ j,1/‖x i-x j‖-∑ i,vn (x i)+304/5.327 := by
  have a : ∑ i,∑ j∈Iio i,1/‖x i-x j‖+∑ i,∑ j∈Iio i,1/‖x i-x j‖=∑ i,∑ j,1/‖x i-x j‖ := by
    simp only [← filter_gt_eq_Iio,sum_filter]; nth_rw 1 [sum_comm]; simp only [← sum_add_distrib]
    --> ⊢ ∑ x_1, ∑ x_2, ((if x_1 < x_2 then 1 / ‖x x_2 - x x_1‖ else 0) + if x_2 < x_1 then 1 / ‖x x_1 - x x_2‖ else 0) = ∑ i, ∑ j, 1 / ‖x i - x j‖
    refine sc fun i _ => sc fun j _ => ?_
    --> i : Fin 35;  x✝¹ : i ∈ univ;  j : Fin 35;  x✝ : j ∈ univ
    --> ⊢ ((if i < j then 1 / ‖x j - x i‖ else 0) + if j < i then 1 / ‖x i - x j‖ else 0) = 1 / ‖x i - x j‖
    rcases lt_trichotomy i j with h|h|h
    --> h : i < j
    · simp [h,h.not_gt,norm_sub_rev]
    --> h : i = j
    · simp [h]
    --> h : j < i
    · simp [h,h.not_gt]
  rw [← a]; change coulomb [(19,A0),(16,A1)] x+nuclearRepulsion [(19,A0),(16,A1)]=_
  --> ⊢ coulomb [(19, A0), (16, A1)] x + nuclearRepulsion [(19, A0), (16, A1)] = 1 / 2 * (∑ i, ∑ j < i, 1 / ‖x i - x j‖ + ∑ i, ∑ j < i, 1 / ‖x i - x j‖) - ∑ i, vn (x i) + 304 / 5.327
  simp [coulomb,nuclearRepulsion,dA,vn,div_eq_mul_inv]; /-> ⊢ ∑ x_1, ∑ x_2 < x_1, ‖x x_1 - x x_2‖⁻¹ - ∑ x_1, (19 * ‖x x_1 - A0‖⁻¹ + 16 * ‖x x_1 - A1‖⁻¹) + 19 * 16 * 5.327⁻¹ = 2⁻¹ * (∑ x_1, ∑ x_2 < x_1, ‖x x_1 - x x_2‖⁻¹ + ∑ x_1, ∑ x_2 < x_1, ‖x x_1 - x x_2‖⁻¹) - ∑ i, (19 * ‖x i - A0‖⁻¹ + 16 * ‖x i - A1‖⁻¹) + 304 * 5.327⁻¹ -/ ring
def pd (i:Fin 35) (k:Fin 3) (p:Cf → ℝ) (x:Cf) := fderiv ℝ p x (Pi.single i (ee k))
lemma kin (p x) : kinetic Mo.mass p x=1/2*∑ i,∑ k,pd i k p x^2 := by simp only [kinetic,Mo,molecule,pd,ee,mul_sum]; /-> ⊢ ∑ i, ∑ k, (fderiv ℝ p x) (Pi.single i (EuclideanSpace.single k 1)) ^ 2 / (2 * 1) = ∑ x_1, ∑ i, 1 / 2 * (fderiv ℝ p x) (Pi.single x_1 (EuclideanSpace.single i 1)) ^ 2 -/ srng
lemma pdu {p:Cf → ℝ} (h:Differentiable ℝ p) (i k x y) : fderiv ℝ (fun y => p (Function.update x i y)) y (ee k)=pd i k p (Function.update x i y) := by
  refine (congrArg (· (ee k)) ((h _).hasFDerivAt.comp y (hasFDerivAt_update x (i:=i) y)).fderiv).trans ?_
  --> ⊢ (fderiv ℝ p (Function.update x i y) ∘SL ContinuousLinearMap.pi (Pi.single i (ContinuousLinearMap.id ℝ Space))) (ee k) = pd i k p (Function.update x i y)
  simp only [pd,ContinuousLinearMap.comp_apply]; congr 1; funext j; /-> j : Fin 35  ⊢ (ContinuousLinearMap.pi (Pi.single i (ContinuousLinearMap.id ℝ Space))) (ee k) j = Pi.single i (ee k) j -/ by_cases e:j=i <;> simp [e]
@[fun_prop] lemma pdc (i k) {p} (h:ContDiff ℝ (⊤:ℕ∞) p) : Continuous (pd i k p) := (h.continuous_fderiv (by simp)).clm_apply continuous_const
end
end
section
open MeasureTheory Finset Filter Topology Equiv
noncomputable section
lemma cutoff {p:Cf → ℝ} (h:ContDiff ℝ (⊤:ℕ∞) p) (P:Pauli 18 p) {N T V E:ℝ} (hN:HI (fun x => p x^2) N) (hT:HI (kinetic Mo.mass p) T) (hV:HI (fun x => Mo.potential x*p x^2) V) (n0:0<N) (hE:T+V<E*N) : ∃ q,Mo.IsState q ∧ Mo.energy q<E := by
  obtain ⟨B,b1,b2,b3,b4⟩ : ∃ B:Cf → ℝ,ContDiff ℝ (⊤:ℕ∞) B ∧ HasCompactSupport B ∧ B 0=1 ∧ ∀ x (s:Perm (Fin 35)),B (x∘s)=B x := by
    let b : ContDiffBump (0:Space) := ⟨1,2,one_pos,one_lt_two⟩
    refine ⟨fun x => ∏ i,b (x i),contDiff_prod fun i _ => b.contDiff.comp (by fun_prop),.intro (isCompact_univ_pi fun _ => b.hasCompactSupport) fun x h => ?_,prod_eq_one fun _ _ => b.one_of_mem_closedBall (by simp [b]),fun x s => Equiv.prod_comp s fun i => b (x i)⟩
    --> x : Cf;  h : x ∉ Set.univ.pi fun x => tsupport ↑b  ⊢ ∏ i, ↑b (x i) = 0
    contrapose! h; /-> h : ∏ i, ↑b (x i) ≠ 0  ⊢ x ∈ Set.univ.pi fun x => tsupport ↑b -/ exact fun i _ => subset_tsupport _ (prod_ne_zero_iff.1 h i (mem_univ _))
  have cB := b1.continuous; have cp := h.continuous
  --> cB : Continuous B;  cp : Continuous p
  let q (t:ℝ) x := B (t•x)*p x
  have qs (t) : ContDiff ℝ (⊤:ℕ∞) (q t) := by fun_prop
  have d (t i k x) : pd i k (q t) x=B (t•x)*pd i k p x+t*pd i k B (t•x)*p x := by
    have : HasFDerivAt (q t) _ x := ((b1.differentiable (by simp) _).hasFDerivAt.comp x ((hasFDerivAt_id (𝕜:=ℝ) x).const_smul t)).mul (h.differentiable (by simp) x).hasFDerivAt
    --> this : HasFDerivAt (q t) ((B ∘ (t • id)) x • fderiv ℝ p x + p x • fderiv ℝ B ((t • id) x) ∘SL (t • ContinuousLinearMap.id ℝ Cf)) x
    rw [pd,this.fderiv]; simp [pd]; /-> ⊢ p x * (t * (fderiv ℝ B (t • x)) (Pi.single i (ee k))) = t * (fderiv ℝ B (t • x)) (Pi.single i (ee k)) * p x -/ ring
  obtain ⟨C,c⟩ := b2.exists_bound_of_continuous cB
  --> C : ℝ;  c : ∀ (x : Cf), ‖B x‖ ≤ C
  choose D hD using fun i k => (b2.fderiv_apply ℝ (Pi.single i (ee k))).exists_bound_of_continuous (pdc i k b1)
  --> D : Fin 35 → Fin 3 → ℝ
  --> hD : ∀ (i : Fin 35) (k : Fin 3) (x : Cf), ‖(fderiv ℝ B x) (Pi.single i (ee k))‖ ≤ D i k
  have c2 (x) : B x^2≤C^2 := by rw [← sq_abs]; gcongr; /-> ⊢ |B x| ≤ C -/ exact c x
  have l1 : ContinuousAt (fun t => ∫ x,q t x^2) 0 := continuousAt_of_dominated (.of_forall fun t => by fun_prop) (.of_forall fun t => .of_forall fun x => by
    --> t : ℝ;  x : Cf  ⊢ ‖q t x ^ 2‖ ≤ C ^ 2 * p x ^ 2
    rw [Real.norm_of_nonneg (sq_nonneg _),mul_pow]; grw [c2]) (hN.1.const_mul (C^2)) (.of_forall fun x => by fun_prop)
  have mV : Measurable Mo.potential := by rw [funext pot]; unfold vn; /-> ⊢ Measurable fun x => 1 / 2 * ∑ i, ∑ j, 1 / ‖x i - x j‖ - ∑ i, (19 * (1 / ‖x i - A0‖) + 16 * (1 / ‖x i - A1‖)) + 304 / 5.327 -/ fun_prop
  have l2 : ContinuousAt (fun t => Mo.energy (q t)) 0 := by
    refine continuousAt_of_dominated (.of_forall fun t => Measurable.aestronglyMeasurable ((Continuous.measurable (by simp only [kin,d]; fun_prop) : Measurable fun x => kinetic Mo.mass (q t) x).add (by fun_prop))) ?_ (((hT.1.const_mul (2*C^2)).add (hN.1.const_mul (∑ i,∑ k,D i k^2))).add (hV.1.norm.const_mul (C^2))) (.of_forall fun x => Continuous.continuousAt (by simp only [kin,d]; /-> x : Fin 35 → Space  ⊢ Continuous fun x_1 => 1 / 2 * ∑ x_2, ∑ x_3, (B (x_1 • x) * pd x_2 x_3 p x + x_1 * pd x_2 x_3 B (x_1 • x) * p x) ^ 2 + Mo.potential x * q x_1 x ^ 2 -/ fun_prop))
    --> ⊢ ∀ᶠ (x : ℝ) in 𝓝 0, ∀ᵐ (a : Fin 35 → Space), ‖kinetic Mo.mass (q x) a + Mo.potential a * q x a ^ 2‖ ≤ (((fun x => 2 * C ^ 2 * kinetic Mo.mass p x) + fun x => (∑ i, ∑ k, D i k ^ 2) * p x ^ 2) + fun x => C ^ 2 * ‖Mo.potential x * p x ^ 2‖) a
    filter_upwards [Metric.closedBall_mem_nhds (0:ℝ) one_pos] with t ht
    --> t : ℝ;  ht : t ∈ Metric.closedBall 0 1
    --> ⊢ ∀ᵐ (a : Fin 35 → Space), ‖kinetic Mo.mass (q t) a + Mo.potential a * q t a ^ 2‖ ≤ …
    refine .of_forall fun x => norm_add_le_of_le ?_ ?_
    --> x : Fin 35 → Space  ⊢ ‖kinetic Mo.mass (q t) x‖ ≤ … x
    · simp only [kin,Pi.add_apply]; rw [Real.norm_of_nonneg (by positivity)]
      --> ⊢ 1 / 2 * ∑ i, ∑ k, pd i k (q t) x ^ 2 ≤ 2 * C ^ 2 * (1 / 2 * ∑ i, ∑ k, pd i k p x ^ 2) + (∑ i, ∑ k, D i k ^ 2) * p x ^ 2
      simp only [mul_sum,sum_mul,← sum_add_distrib,d]; refine sum_le_sum fun i _ => sum_le_sum fun k _ => ?_
      --> i : Fin 35;  x✝¹ : i ∈ univ;  k : Fin 3;  x✝ : k ∈ univ
      --> ⊢ 1 / 2 * (B (t • x) * pd i k p x + t * pd i k B (t • x) * p x) ^ 2 ≤ 2 * C ^ 2 * (1 / 2 * pd i k p x ^ 2) + D i k ^ 2 * p x ^ 2
      have : (t*pd i k B (t•x))^2≤(1*D i k)^2 := by rw [← sq_abs,abs_mul]; gcongr; simpa using ht; /-> ⊢ |pd i k B (t • x)| ≤ D i k -/ exact hD ..
      linear_combination p x^2*this+pd i k p x^2*c2 (t•x)+sq_nonneg (B (t•x)*pd i k p x-t*pd i k B (t•x)*p x)/2
    --> x : Fin 35 → Space  ⊢ ‖Mo.potential x * q t x ^ 2‖ ≤ (fun x => C ^ 2 * ‖Mo.potential x * p x ^ 2‖) x
    dsimp only [q]; rw [mul_pow,mul_left_comm,norm_mul,Real.norm_of_nonneg (sq_nonneg _)]; /-> ⊢ B (t • x) ^ 2 * ‖Mo.potential x * p x ^ 2‖ ≤ C ^ 2 * ‖Mo.potential x * p x ^ 2‖ -/ grw [c2]
  have q0 : q 0=p := by simp [q,b3]
  obtain ⟨t,⟨a,b⟩,t0⟩ := ((((l1.eventually (lt_mem_nhds (a:=0) (by simpa only [q0,hN.2]))).and (l2.eventually_lt (l1.const_mul E) (by simpa only [q0,hN.2,Particles.energy,(hT.add hV).2]))).filter_mono (nhdsWithin_le_nhds (s:={0}ᶜ))).and self_mem_nhdsWithin).exists
  --> t : ℝ;  t0 : t ∉ {0};  a : 0 < ∫ (x : Cf), q t x ^ 2;  b : Mo.energy (q t) < E * ∫ (x : Cf), q t x ^ 2
  obtain ⟨s,hs⟩ : ∃ s:ℝ,s^2=(∫ x,q t x^2)⁻¹ := ⟨_,Real.sq_sqrt (by positivity)⟩
  refine ⟨fun x => s*q t x,⟨contDiff_const.mul (qs t),(b2.comp_smul t0).mul_right.mul_left,fun i j e f x => ?_,?_⟩,?_⟩
  --> i j : Fin 35;  e : i ≠ j;  f : ↑i < 18 ↔ ↑j < 18;  x : Fin 35 → Space
  --> ⊢ (fun x => s * q t x) (x ∘ ⇑(swap i j)) = -(fun x => s * q t x) x
  · simp only [q,P i j e f,show t•(x∘swap i j)=(t•x)∘swap i j from rfl,b4]; /-> ⊢ s * (B (t • x) * -p x) = -(s * (B (t • x) * p x)) -/ ring
  --> ⊢ ∫ (x : Fin 35 → Space), (fun x => s * q t x) x ^ 2 = 1
  · simp only [mul_pow,integral_const_mul,hs]; /-> ⊢ (∫ (x : Cf), q t x ^ 2)⁻¹ * ∫ (a : Fin 35 → Space), q t a ^ 2 = 1 -/ exact inv_mul_cancel₀ a.ne'
  --> ⊢ (Mo.energy fun x => s * q t x) < E
  rw [← inv_mul_lt_iff₀' a,← hs,Particles.energy,← integral_const_mul] at b
  --> b : ∫ (a : Fin 35 → Space), s ^ 2 * (kinetic Mo.mass (q t) a + Mo.potential a * q t a ^ 2) < E
  refine lt_of_eq_of_lt (ic fun x => ?_) b
  --> x : Fin 35 → Space
  --> ⊢ kinetic Mo.mass (fun x => s * q t x) x + Mo.potential x * (fun x => s * q t x) x ^ 2 = s ^ 2 * (kinetic Mo.mass (q t) x + Mo.potential x * q t x ^ 2)
  simp only [kin,pd,fderiv_const_mul ((qs t).differentiable (by simp) x),ContinuousLinearMap.smul_apply,smul_eq_mul,mul_pow,← mul_sum]; /-> ⊢ 1 / 2 * (s ^ 2 * ∑ i, ∑ i_1, (fderiv ℝ (q t) x) (Pi.single i (ee i_1)) ^ 2) + Mo.potential x * (s ^ 2 * q t x ^ 2) = s ^ 2 * (1 / 2 * ∑ i, ∑ k, (fderiv ℝ (q t) x) (Pi.single i (ee k)) ^ 2 + Mo.potential x * q t x ^ 2) -/ ring
section
variable {ι : Type} [Fintype ι] [DecidableEq ι] (c : ι → Prop)
open Classical in
def SG : Finset (Perm ι) := {s | ∀ i,c (s i) ↔ c i}
lemma mSG {s} : s∈SG c ↔ ∀ i,c (s i) ↔ c i := by simp [SG]
def sg (s:Perm ι) : ℝ := (Perm.sign s:ℤ)
lemma sg2 (s:Perm ι) : sg s*sg s=1 := by unfold sg; rcases Int.units_eq_one_or (Perm.sign s) with h|h <;> simp [h]
lemma sgs (s:Perm ι) {i j} (h:i≠j) : sg (s*swap i j)= -sg s := by simp [sg,h]
lemma SGs {s} (h:s∈SG c) (i j) : s*swap i j∈SG c ↔ (c i ↔ c j) := by
  rw [mSG] at *; simp only [Perm.mul_apply,h]
  --> h : ∀ (i : ι), c (s i) ↔ c i  ⊢ (∀ (i_1 : ι), c ((swap i j) i_1) ↔ c i_1) ↔ (c i ↔ c j)
  exact ⟨fun h => by simpa using h j,fun h k => by rw [swap_apply_def]; /-> h : c i ↔ c j;  k : ι  ⊢ c (if k = i then j else if k = j then i else k) ↔ c k -/ grind⟩
lemma p1 (s t:Perm ι) (i) : (∀ k∈univ.erase i,s k=t k) ↔ s=t := by
  refine ⟨fun h => ?_,by simp +contextual⟩
  --> h : ∀ k ∈ univ.erase i, s k = t k  ⊢ s = t
  obtain ⟨k,e⟩ := t.surjective (s i); have := s.injective
  --> k : ι;  e : t k = s i;  this : Function.Injective ⇑s
  have a : k=i := by by_contra n; /-> n : ¬k = i  ⊢ False -/ exact n (this ((h k (by simpa)).trans e))
  simp at h; ext l; /-> h : ∀ (k : ι), ¬k = i → s k = t k;  l : ι  ⊢ s l = t l -/ grind
lemma p2 (s t:Perm ι) (i j) : (∀ k∈(univ.erase i).erase j,s k=t k) ↔ s=t ∨ s*swap i j=t := by
  refine ⟨fun h => ?_,by rintro (rfl|rfl) <;> simp +contextual [swap_apply_def]⟩
  --> h : ∀ k ∈ (univ.erase i).erase j, s k = t k  ⊢ s = t ∨ s * swap i j = t
  obtain ⟨k,e⟩ := t.surjective (s i); have := s.injective
  --> k : ι;  e : t k = s i;  this : Function.Injective ⇑s
  have a : k=i ∨ k=j := by by_contra! n; /-> n : k ≠ i ∧ k ≠ j  ⊢ False -/ exact n.1 (this ((h k (by simp [n])).trans e))
  rw [← p1 _ _ j,← p1 _ _ i]; simp [swap_apply_def] at h ⊢; /-> h : ∀ (k : ι), ¬k = j → ¬k = i → s k = t k  ⊢ (∀ (k : ι), ¬k = j → s k = t k) ∨ ∀ (k : ι), ¬k = i → s (if k = i then j else if k = j then i else k) = t k -/ grind
lemma s2 [DecidablePred c] {s} (h:s∈SG c) {i j} (e:i≠j) (F:Perm ι → ℝ) : ∑ t∈SG c,sg s*sg t*(F t*∏ k∈(univ.erase i).erase j,if s k=t k then 1 else 0)=F s-if c i ↔ c j then F (s*swap i j) else 0 := by
  have : s*swap i j≠s := by simpa using e
  rw [sc (g:=fun t => (if s=t then F t else 0)-if s*swap i j=t then F t else 0)]
  --> ⊢ ∑ x ∈ SG c, ((if s = x then F x else 0) - if s * swap i j = x then F x else 0) = …
  · simp [h,SGs c h]
  --> ⊢ ∀ x ∈ SG c, sg s * sg x * (F x * ∏ k ∈ (univ.erase i).erase j, if s k = x k then 1 else 0) = (if s = x then F x else 0) - if s * swap i j = x then F x else 0
  intro t _; simp only [prod_boole,p2]
  --> t : Perm ι;  a✝ : t ∈ SG c
  --> ⊢ sg s * sg t * (F t * if s = t ∨ s * swap i j = t then 1 else 0) = (if s = t then F t else 0) - if s * swap i j = t then F t else 0
  by_cases a:s=t
  --> a : s = t
  · subst a; /-> ⊢ sg s * sg s * (F s * if s = s ∨ s * swap i j = s then 1 else 0) = (if s = s then F s else 0) - if s * swap i j = s then F s else 0 -/ simp [this,sg2]
  --> a : ¬s = t
  by_cases b:s*swap i j=t
  --> b : s * swap i j = t
  · subst b; /-> a✝ : s * swap i j ∈ SG c;  a : ¬s = s * swap i j  ⊢ sg s * sg (s * swap i j) * (F (s * swap i j) * if s = s * swap i j ∨ s * swap i j = s * swap i j then 1 else 0) = (if s = s * swap i j then F (s * swap i j) else 0) - if s * swap i j = s * swap i j then F (s * swap i j) else 0 -/ simp [this.symm,sgs s e,sg2]
  --> b : ¬s * swap i j = t
  simp [a,b]
end
def eri (f g:Space → ℝ) := ∫ z,(∫ y,1/‖y-z‖*f y)*g z
lemma slater (o:Fin 35 → Space → ℝ) (sm:∀ i,ContDiff ℝ (⊤:ℕ∞) (o i)) (bi:∀ i,BI (o i))
    (on:∀ i j:Fin 35,(i.1<18 ↔ j.1<18) → ∫ y,o i y*o j y=if i=j then 1 else 0) (T V:Fin 35 → Fin 35 → ℝ)
    (hT:∀ i j,HI (fun y => ∑ k,fderiv ℝ (o i) y (ee k)*fderiv ℝ (o j) y (ee k)) (T i j)) (hV:∀ i j,HI (fun y => vn y*(o i y*o j y)) (V i j)) {E:ℝ}
    (hE:1/2*∑ i,T i i-∑ i,V i i+1/2*∑ i:Fin 35,∑ j:Fin 35,(eri (o i*o i) (o j*o j)-if i.1<18 ↔ j.1<18 then eri (o i*o j) (o j*o i) else 0)+304/5.327<E) : ∃ q,Mo.IsState q ∧ Mo.energy q<E := by
  let c (i:Fin 35) := i.1<18
  obtain ⟨S,hS⟩ : ∃ S,S=SG c := ⟨_,rfl⟩
  have mS {s} : s∈S ↔ _ := hS ▸ mSG c (s:=s)
  --> mS : ∀ {s : Perm (Fin 35)}, s ∈ S ↔ ∀ (i : Fin 35), c (s i) ↔ c i
  let p (x:Cf) := ∑ s∈S,sg s*∏ i,o (s i) (x i)
  have ps : ContDiff ℝ (⊤:ℕ∞) p := ContDiff.sum fun s _ => contDiff_const.mul (contDiff_prod fun i _ => by fun_prop)
  have b2 (i j) : BI fun y => o i y*o j y := ⟨(bi i).1.mul (bi j).1,(bi i).1.int (bi j).2⟩
  have ov {s t} (a:s∈S) (b:t∈S) (k) : HI (fun y => o (s k) y*o (t k) y) (if s k=t k then 1 else 0) := ⟨(b2 ..).2,on _ _ ((mS.1 a k).trans (mS.1 b k).symm)⟩
  have e (w x) : w*p x^2=∑ s∈S,∑ t∈S,sg s*sg t*(w*∏ k,o (s k) (x k)*o (t k) (x k)) := by rw [sq,sum_mul_sum]; simp only [mul_sum,prod_mul_distrib]; /-> ⊢ ∑ x_1 ∈ S, ∑ i ∈ S, w * ((sg x_1 * ∏ i, o (x_1 i) (x i)) * (sg i * ∏ i_1, o (i i_1) (x i_1))) = ∑ x_1 ∈ S, ∑ x_2 ∈ S, sg x_1 * sg x_2 * (w * ((∏ x_3, o (x_1 x_3) (x x_3)) * ∏ x_3, o (x_2 x_3) (x x_3))) -/ srng
  have s1 (F:Fin 35 → Fin 35 → ℝ) : S.card*∑ i,F i i=∑ i,∑ s∈S,∑ t∈S,sg s*sg t*(F (s i) (t i)*∏ k∈univ.erase i,if s k=t k then 1 else 0) := by
    rw [sum_comm,← nsmul_eq_mul,← sum_const]; refine sc fun s h => ?_
    --> s : Perm (Fin 35);  h : s ∈ S
    --> ⊢ ∑ i, F i i = ∑ x, ∑ t ∈ S, sg s * sg t * (F (s x) (t x) * ∏ k ∈ univ.erase x, if s k = t k then 1 else 0)
    rw [← Equiv.sum_comp s]; simp only [prod_boole,p1]; /-> ⊢ ∑ i, F (s i) (s i) = ∑ x, ∑ x_1 ∈ S, sg s * sg x_1 * (F (s x) (x_1 x) * if s = x_1 then 1 else 0) -/ simp [h,sg2]
  have hN : HI (fun x => p x^2) S.card := (HI.sum S fun s a => HI.sum S fun t b => (HI.prod (ov a b)).mul (sg s*sg t)).cg (fun x => by simpa using e 1 x) (by
    --> ⊢ ↑(#S) = ∑ i ∈ S, ∑ i_1 ∈ S, sg i * sg i_1 * ∏ i_2, if i i_2 = i_1 i_2 then 1 else 0
    simp [prod_boole,← Equiv.ext_iff,sg2])
  have hv : HI (fun x => (∑ i,vn (x i))*p x^2) _ := (HI.sum univ fun i _ => HI.sum S fun s a => HI.sum S fun t b => (pr1' i vn (ov a b) (hV ..)).mul (sg s*sg t)).cg (fun x => by rw [sum_mul]; simp only [e]) (s1 V)
  --> hv : HI (fun x => (∑ i, vn (x i)) * p x ^ 2) (↑(#S) * ∑ i, V i i)
  have d (i k x) : pd i k p x=∑ s∈S,(sg s*∏ j∈univ.erase i,o (s j) (x j))*fderiv ℝ (o (s i)) (x i) (ee k) := by
    have := pdu (ps.differentiable (by simp)) i k x (x i)
    --> this : (fderiv ℝ (fun y => p (Function.update x i y)) (x i)) (ee k) = pd i k p (Function.update x i (x i))
    have u (y) : p (Function.update x i y)=∑ s∈S,(sg s*∏ j∈univ.erase i,o (s j) (x j))*o (s i) y := sc fun s _ => by
      --> y : Space;  s : Perm (Fin 35);  x✝ : s ∈ S
      --> ⊢ sg s * ∏ i_1, o (s i_1) (Function.update x i y i_1) = (sg s * ∏ j ∈ univ.erase i, o (s j) (x j)) * o (s i) y
      rw [← prod_erase_mul _ _ (mem_univ i),mul_assoc,Function.update_self,prod_congr rfl fun j h => by rw [Function.update_of_ne (ne_of_mem_erase h)]]
    simp only [u,Function.update_eq_self] at this
    --> this : (fderiv ℝ (fun y => ∑ s ∈ S, (sg s * ∏ j ∈ univ.erase i, o (s j) (x j)) * o (s i) y) (x i)) (ee k) = pd i k p x
    rw [← this,(HasFDerivAt.fun_sum fun (s:Perm (Fin 35)) _ => ((sm (s i)).differentiable (by simp) _).hasFDerivAt.const_mul _).fderiv]; /-> ⊢ (∑ i_1 ∈ S, (sg i_1 * ∏ j ∈ univ.erase i, o (i_1 j) (x j)) • fderiv ℝ (o (i_1 i)) (x i)) (ee k) = … -/ simp
  have ht : HI (fun x => ∑ i,∑ k,pd i k p x^2) _ := (HI.sum univ fun i _ => HI.sum S fun s a => HI.sum S fun t b => (pr1 i (ov a b) (hT (s i) (t i))).mul (sg s*sg t)).cg (fun x => sc fun i _ => by
    --> x : Fin 35 → Space;  i : Fin 35;  x✝ : i ∈ univ
    --> ⊢ ∑ k, pd i k p x ^ 2 = ∑ i_1 ∈ S, ∑ i_2 ∈ S, sg i_1 * sg i_2 * ((∑ k, (fderiv ℝ (o (i_1 i)) (x i)) (ee k) * (fderiv ℝ (o (i_2 i)) (x i)) (ee k)) * ∏ k ∈ univ.erase i, o (i_1 k) (x k) * o (i_2 k) (x k))
    simp only [d,sq,sum_mul_sum,Fin.sum_univ_three,← sum_add_distrib,prod_mul_distrib]; srng) (s1 T)
  --> ht : HI (fun x => ∑ i, ∑ k, pd i k p x ^ 2) (↑(#S) * ∑ i, T i i)
  let X i j := eri (o i*o i) (o j*o j)-if c i ↔ c j then eri (o i*o j) (o j*o i) else 0
  have hx (i j) : HI (fun x => 1/‖x i-x j‖*p x^2) (∑ s∈S,X (s i) (s j)) := by
    by_cases h:i=j
    --> h : i = j
    · simp [h,X,HI]
    --> h : ¬i = j
    refine (HI.sum S fun s a => HI.sum S fun t b => (pr2 h fun k => b2 (s k) (t k)).mul (sg s*sg t)).cg (fun x => e _ x) (sc fun s a => ?_)
    --> s : Perm (Fin 35);  a : s ∈ S
    --> ⊢ X (s i) (s j) = ∑ i_1 ∈ S, sg s * sg i_1 * ((∫ (z : Space), (∫ (y : Space), 1 / ‖y - z‖ * (o (s i) y * o (i_1 i) y)) * (o (s j) z * o (i_1 j) z)) * ∏ k ∈ (univ.erase i).erase j, ∫ (y : Space), o (s k) y * o (i_1 k) y)
    rw [sc fun t b => by rw [prod_congr rfl fun k _ => (ov a b k).2],hS,s2 c (hS ▸ a) h]
    --> ⊢ X (s i) (s j) = (∫ (z : Space), (∫ (y : Space), 1 / ‖y - z‖ * (o (s i) y * o (s i) y)) * (o (s j) z * o (s j) z)) - if c i ↔ c j then ∫ (z : Space), (∫ (y : Space), 1 / ‖y - z‖ * (o (s i) y * o ((s * swap i j) i) y)) * (o (s j) z * o ((s * swap i j) j) z) else 0
    simp only [X,mS.1 a,eri,Perm.mul_apply,swap_apply_left,swap_apply_right,Pi.mul_apply]
  have hw : HI _ (S.card*∑ i,∑ j,X i j) := (HI.sum univ fun i _ => HI.sum univ fun j _ => hx i j).cg (fun _ => rfl) (by
    --> ⊢ ↑(#S) * ∑ i, ∑ j, X i j = ∑ i, ∑ i_1, ∑ s ∈ S, X (s i) (s i_1)
    simp only [sum_comm (t:=S)]; rw [← nsmul_eq_mul,← sum_const]; refine sc fun s _ => ?_
    --> s : Perm (Fin 35);  x✝ : s ∈ S  ⊢ ∑ i, ∑ j, X i j = ∑ x, ∑ x_1, X (s x) (s x_1)
    rw [← Equiv.sum_comp s]; /-> ⊢ ∑ i, ∑ j, X (s i) j = ∑ x, ∑ x_1, X (s x) (s x_1) -/ exact sc fun i _ => (Equiv.sum_comp s _).symm)
  --> hw : HI (fun x => ∑ i, ∑ i_1, 1 / ‖x i - x i_1‖ * p x ^ 2) (↑(#S) * ∑ i, ∑ j, X i j)
  have n0 : (0:ℝ)<S.card := Nat.cast_pos.2 (card_pos.2 ⟨1,mS.2 (by simp)⟩)
  refine cutoff ps (fun i j h k x => ?_) hN ((ht.mul (1/2)).cg (kin p) rfl) ((((hw.mul (1/2)).sub hv).add (hN.mul (304/5.327))).cg (fun x => by simp only [pot,← sum_mul]; ring) rfl) n0 (by linear_combination (S.card:ℝ)*hE)
  --> i j : Fin 35;  h : i ≠ j;  k : ↑i < 18 ↔ ↑j < 18;  x : Fin 35 → Space  ⊢ p (x ∘ ⇑(swap i j)) = -p x
  simp only [p,← sum_neg_distrib]
  --> ⊢ ∑ s ∈ S, sg s * ∏ i_1, o (s i_1) ((x ∘ ⇑(swap i j)) i_1) = ∑ x_1 ∈ S, -(sg x_1 * ∏ i, o (x_1 i) (x i))
  have m (s) (a:s∈S) : s*swap i j∈S := by rw [hS] at a ⊢; /-> a : s ∈ SG c  ⊢ s * swap i j ∈ SG c -/ exact (SGs c a i j).2 k
  refine sum_nbij' (·*swap i j) (·*swap i j) m m (by simp) (by simp) fun s _ => ?_
  --> s : Perm (Fin 35);  x✝ : s ∈ S
  --> ⊢ sg s * ∏ i_1, o (s i_1) ((x ∘ ⇑(swap i j)) i_1) = -(sg (s * swap i j) * ∏ i_1, o ((s * swap i j) i_1) (x i_1))
  rw [sgs s h,← Equiv.prod_comp (swap i j)]; /-> ⊢ sg s * ∏ i_1, o (s ((swap i j) i_1)) ((x ∘ ⇑(swap i j)) ((swap i j) i_1)) = -(-sg s * …) -/ simp
lemma gram {V} [AddCommGroup V] [Module ℝ V] (B:V →ₗ[ℝ] V →ₗ[ℝ] ℝ) (sy:∀ a b,B a b=B b a) (c Q:ℕ → V) (r:ℕ → ℝ) (n)
    (hr:∀ k,r k=B (c k) (c k)-∑ j∈range k,B (c k) (Q j)^2) (p:∀ k<n,0<r k) (h:∀ k,Q k=(√(r k))⁻¹•(c k-∑ j∈range k,B (c k) (Q j)•Q j)) : ∀ i<n,∀ j<n,B (Q i) (Q j)=if i=j then 1 else 0 := by
  induction n with
  --> p : ∀ k < 0, 0 < r k  ⊢ ∀ i < 0, ∀ j < 0, (B (Q i)) (Q j) = if i = j then 1 else 0
  | zero => simp
  | succ n ih =>
    --> ih : (∀ k < n, 0 < r k) → ∀ i < n, ∀ j < n, (B (Q i)) (Q j) = if i = j then 1 else 0
    --> p : ∀ k < n + 1, 0 < r k  ⊢ ∀ i < n + 1, ∀ j < n + 1, (B (Q i)) (Q j) = if i = j then 1 else 0
    have ih := ih fun k h => p k (by omega)
    --> ih : ∀ i < n, ∀ j < n, (B (Q i)) (Q j) = if i = j then 1 else 0
    have a (j) (hj:j<n) : B (Q n) (Q j)=0 := by
      rw [h n]; simp; right
      --> ⊢ (B (c n)) (Q j) - ∑ x ∈ range n, (B (c n)) (Q x) * (B (Q x)) (Q j) = 0
      rw [sc fun i hi => by rw [ih i (mem_range.1 hi) j hj]]; /-> ⊢ ((B (c n)) (Q j) - ∑ x ∈ range n, (B (c n)) (Q x) * if x = j then 1 else 0) = 0 -/ simp [hj]
    have b : B (Q n) (Q n)=1 := by
      nth_rw 2 [h n]; simp
      --> ⊢ (√(r n))⁻¹ * ((B (Q n)) (c n) - ∑ x ∈ range n, (B (c n)) (Q x) * (B (Q n)) (Q x)) = 1
      rw [sum_eq_zero fun j hj => by rw [a j (mem_range.1 hj),mul_zero],sy,h n]; simp [← sq,← hr]
      --> ⊢ (√(r n))⁻¹ * ((√(r n))⁻¹ * r n) = 1
      have := p n (by omega); field_simp; /-> this : 0 < r n  ⊢ r n = √(r n) ^ 2 -/ exact (Real.sq_sqrt this.le).symm
    intro i hi j hj
    --> i : ℕ;  hi : i < n + 1;  j : ℕ;  hj : j < n + 1
    rcases Nat.lt_succ_iff_lt_or_eq.1 hi with i1|i1 <;> rcases Nat.lt_succ_iff_lt_or_eq.1 hj with j1|j1
    --> i1 : i < n;  j1 : j < n
    · exact ih i i1 j j1
    --> i1 : i < n;  j1 : j = n
    · rw [j1,sy,a i i1,if_neg i1.ne]
    --> i1 : i = n;  j1 : j < n
    · rw [i1,a j j1,if_neg j1.ne']
    --> i1 : i = n;  j1 : j = n
    · simp [i1,j1,b]
structure Bas where
  n : ℕ
  s : ℕ → ℝ
  A : ℕ → Space
  p : ∀ i,0<s i
namespace Bas
variable (B:Bas)
def o (c:ℕ → ℝ) (x:Space) := ∑ p∈range B.n,c p*gs (B.s p) (B.A p) x
def S (p q:ℕ) := rho (B.s p+B.s q) (‖B.A p-B.A q‖^2)
def w (p q:ℕ) := B.s p*B.s q/(B.s p+B.s q)
def P (p q:ℕ) := cen (B.s p) (B.s q) (B.A p) (B.A q)
def T (p q:ℕ) := B.S p q*(6/(B.s p+B.s q)-4*‖B.A p-B.A q‖^2/(B.s p+B.s q)^2)
def V (p q:ℕ) := B.S p q*(19*Ph (B.w p q) (‖B.P p q-A0‖^2)+16*Ph (B.w p q) (‖B.P p q-A1‖^2))
def X (p q r s:ℕ) := Ph (B.w p q+B.w r s) (‖B.P p q-B.P r s‖^2)
def F (M:ℕ → ℕ → ℝ) (c d:ℕ → ℝ) := ∑ p∈range B.n,∑ q∈range B.n,c p*d q*M p q
def FL : (ℕ → ℝ) →ₗ[ℝ] (ℕ → ℝ) →ₗ[ℝ] ℝ := LinearMap.mk₂ ℝ (B.F B.S) (by simp [F,add_mul,sum_add_distrib]) (by simp [F,mul_sum,mul_assoc]) (by simp [F,add_mul,mul_add,sum_add_distrib]) (by intros; simp [F,mul_sum]; /-> c✝ : ℝ;  m✝ n✝ : ℕ → ℝ  ⊢ ∑ x ∈ range B.n, ∑ x_1 ∈ range B.n, m✝ x * (c✝ * n✝ x_1) * B.S x x_1 = ∑ x ∈ range B.n, ∑ i ∈ range B.n, c✝ * (m✝ x * n✝ i * B.S x i) -/ srng)
lemma FLs (a b) : B.FL a b=B.FL b a := by
  change B.F _ _ _=B.F _ _ _; rw [F,F,sum_comm]; /-> ⊢ ∑ y ∈ range B.n, ∑ x ∈ range B.n, a x * b y * B.S x y = ∑ p ∈ range B.n, ∑ q ∈ range B.n, b p * a q * B.S p q -/ exact (sc fun p _ => sc fun q _ => by rw [S,S,add_comm,norm_sub_rev,mul_comm (a _)])
lemma w0 (p q) : 0<B.w p q := by have := B.p p; have := B.p q; unfold w; /-> this✝ : 0 < B.s p;  this : 0 < B.s q  ⊢ 0 < B.s p * B.s q / (B.s p + B.s q) -/ positivity
lemma oo (f:Space → ℝ) {M:ℕ → ℕ → ℝ} (h:∀ p q,HI (fun x => f x*gs (B.w p q) (B.P p q) x) (M p q)) (c d) : HI (fun x => f x*(B.o c x*B.o d x)) (B.F (fun p q => B.S p q*M p q) c d) := by
  refine (HI.sum _ fun p _ => HI.sum _ fun q _ => ((h p q).mul (B.S p q)).mul (c p*d q)).cg (fun x => ?_) rfl
  --> x : Space
  --> ⊢ f x * (B.o c x * B.o d x) = ∑ i ∈ range B.n, ∑ i_1 ∈ range B.n, c i * d i_1 * (B.S i i_1 * (f x * gs (B.w i i_1) (B.P i i_1) x))
  rw [o,o,sum_mul_sum]; simp only [mul_sum,S,w,P]; refine sc fun p _ => sc fun q _ => ?_
  --> p : ℕ;  x✝¹ : p ∈ range B.n;  q : ℕ;  x✝ : q ∈ range B.n
  --> ⊢ f x * (c p * gs (B.s p) (B.A p) x * (d q * gs (B.s q) (B.A q) x)) = c p * d q * (rho (B.s p + B.s q) (‖B.A p - B.A q‖ ^ 2) * (f x * gs (B.s p * B.s q / (B.s p + B.s q)) (cen (B.s p) (B.s q) (B.A p) (B.A q)) x))
  linear_combination f x*c p*d q*gmul (B.p p) (B.p q) (B.A p) (B.A q) x
lemma er (a b c d) : eri (B.o a*B.o b) (B.o c*B.o d)=B.F (fun p q => B.S p q*B.F (fun r s => B.S r s*B.X p q r s) a b) c d := by
  simp only [eri,Pi.mul_apply,fun z => (B.oo _ (fun p q => gcou (B.w0 p q) _ z) a b).2]
  --> ⊢ ∫ (z : Space), B.F (fun p q => B.S p q * Ph (B.w p q) (‖B.P p q - z‖ ^ 2)) a b * (B.o c z * B.o d z) = …
  refine (B.oo _ (fun p q => ?_) c d).2
  --> p q : ℕ
  --> ⊢ HI (fun x => B.F (fun p q => B.S p q * Ph (B.w p q) (‖B.P p q - x‖ ^ 2)) a b * gs (B.w p q) (B.P p q) x) (B.F (fun r s => B.S r s * B.X p q r s) a b)
  exact (HI.sum _ fun r _ => HI.sum _ fun s _ => ((gPh (B.w0 p q) (B.w0 r s) (B.P p q) (B.P r s)).mul (B.S r s)).mul (a r*b s)).cg (fun x => by simp only [F,sum_mul,mul_assoc]) rfl
def DM (Q:ℕ → ℕ → ℝ) (n p q:ℕ) := ∑ k∈range n,Q k p*Q k q
def E (Q:ℕ → ℕ → ℝ) := ∑ p∈range B.n,∑ q∈range B.n,((DM Q 18 p q+DM Q 17 p q)*(B.T p q/2-B.V p q)+B.S p q/2*∑ r∈range B.n,∑ s∈range B.n,B.S r s*B.X p q r s*((DM Q 18 p q+DM Q 17 p q)*(DM Q 18 r s+DM Q 17 r s)-DM Q 18 p s*DM Q 18 q r-DM Q 17 p s*DM Q 17 q r))+304/5.327
lemma ub (Q:ℕ → ℕ → ℝ) (h:∀ i<18,∀ j<18,B.FL (Q i) (Q j)=if i=j then 1 else 0) {E} (hE:B.E Q<E) : ∃ q,Mo.IsState q ∧ Mo.energy q<E := by
  let C (i:Fin 35) := Q (i.1%18)
  refine slater (fun i => B.o (C i)) (fun i => by unfold o; fun_prop) (fun i => ⟨Bd.sum _ fun p _ => (Bd.const _).mul (gsb (B.p p) _),(HI.sum _ fun p _ => (gsi (B.p p) _).mul _).1⟩) (fun i j e => ?_) (fun i j => B.F B.T (C i) (C j)) (fun i j => B.F B.V (C i) (C j)) (fun i j => ?_) (fun i j => ?_) (lt_of_eq_of_lt ?_ hE)
  --> i j : Fin 35;  e : ↑i < 18 ↔ ↑j < 18
  --> ⊢ ∫ (y : Space), B.o (C i) y * B.o (C j) y = if i = j then 1 else 0
  · have := (B.oo (fun _ => 1) (M:=fun _ _ => 1) (fun p q => by simpa using gsi (B.w0 p q) _) (C i) (C j)).2
    --> this : ∫ (x : Space), (fun x => 1 * (B.o (C i) x * B.o (C j) x)) x = B.F (fun p q => B.S p q * 1) (C i) (C j)
    simp only [one_mul,mul_one] at this
    --> this : ∫ (x : Space), B.o (C i) x * B.o (C j) x = B.F (fun p q => B.S p q) (C i) (C j)
    exact this.trans ((h (i.1%18) (by omega) (j.1%18) (by omega)).trans (if_congr (by omega) rfl rfl))
  --> i j : Fin 35
  --> ⊢ HI (fun y => ∑ k, (fderiv ℝ (B.o (C i)) y) (ee k) * (fderiv ℝ (B.o (C j)) y) (ee k)) (B.F B.T (C i) (C j))
  · have d (c x k) : fderiv ℝ (B.o c) x (ee k)=∑ p∈range B.n,c p*fderiv ℝ (gs (B.s p) (B.A p)) x (ee k) := by
      unfold o; rw [(HasFDerivAt.fun_sum fun p _ => (C1.d (gsd (B.s p) (B.A p) 1) x).hasFDerivAt.const_mul (c p)).fderiv]; /-> ⊢ (∑ i ∈ range B.n, c i • fderiv ℝ (gs (B.s i) (B.A i)) x) (ee k) = … -/ simp
    refine (HI.sum _ fun p _ => HI.sum _ fun q _ => (gkin (B.p p) (B.p q) (B.A p) (B.A q)).mul (C i p*C j q)).cg (fun x => ?_) rfl
    --> x : Space
    --> ⊢ ∑ k, (fderiv ℝ (B.o (C i)) x) (ee k) * (fderiv ℝ (B.o (C j)) x) (ee k) = ∑ i_1 ∈ range B.n, ∑ i_2 ∈ range B.n, C i i_1 * C j i_2 * ∑ k, (fderiv ℝ (gs (B.s i_1) (B.A i_1)) x) (ee k) * (fderiv ℝ (gs (B.s i_2) (B.A i_2)) x) (ee k)
    simp only [d,sum_mul_sum,Fin.sum_univ_three,← sum_add_distrib]; srng
  --> i j : Fin 35  ⊢ HI (fun y => vn y * (B.o (C i) y * B.o (C j) y)) (B.F B.V (C i) (C j))
  · exact B.oo vn (fun p q => (((gcou (B.w0 p q) (B.P p q) A0).mul 19).add ((gcou (B.w0 p q) (B.P p q) A1).mul 16)).cg (fun x => by unfold vn; ring) rfl) _ _
  --> ⊢ 1 / 2 * ∑ i, B.F B.T (C i) (C i) - ∑ i, B.F B.V (C i) (C i) + 1 / 2 * ∑ i, ∑ j, (eri (B.o (C i) * B.o (C i)) (B.o (C j) * B.o (C j)) - if ↑i < 18 ↔ ↑j < 18 then eri (B.o (C i) * B.o (C j)) (B.o (C j) * B.o (C i)) else 0) + 304 / 5.327 = B.E Q
  have a (p q) : DM Q 18 p q=∑ i:Fin 35,if i.1<18 then C i p*C i q else 0 := by
    rw [← sum_range fun i => if i<18 then Q (i%18) p*Q (i%18) q else 0]; /-> ⊢ DM Q 18 p q = ∑ i ∈ range 35, if i < 18 then Q (i % 18) p * Q (i % 18) q else 0 -/ simp [DM,sum_range_succ]
  have b (p q) : DM Q 17 p q=∑ i:Fin 35,if i.1<18 then 0 else C i p*C i q := by
    rw [← sum_range fun i => if i<18 then 0 else Q (i%18) p*Q (i%18) q]; /-> ⊢ DM Q 17 p q = ∑ i ∈ range 35, if i < 18 then 0 else Q (i % 18) p * Q (i % 18) q -/ simp [DM,sum_range_succ]
  have c (p q) : DM Q 18 p q+DM Q 17 p q=∑ i,C i p*C i q := by rw [a,b,← sum_add_distrib]; refine sc fun _ _ => ?_; /-> x✝¹ : Fin 35;  x✝ : x✝¹ ∈ univ  ⊢ ((if ↑x✝¹ < 18 then C x✝¹ p * C x✝¹ q else 0) + if ↑x✝¹ < 18 then 0 else C x✝¹ p * C x✝¹ q) = C x✝¹ p * C x✝¹ q -/ split_ifs <;> simp
  clear_value C
  simp only [Bas.E,c,sum_add_distrib]; congr 2
  --> ⊢ … = ∑ x ∈ range B.n, ∑ x_1 ∈ range B.n, (∑ i, C i x * C i x_1) * (B.T x x_1 / 2 - B.V x x_1)
  · simp only [F,mul_sum,sum_mul,← sum_sub_distrib,sum_comm (t:=range B.n) (s:=univ)]; /-> ⊢ ∑ x ∈ range B.n, ∑ x_1 ∈ range B.n, ∑ x_2, (1 / 2 * (C x_2 x * C x_2 x_1 * B.T x x_1) - C x_2 x * C x_2 x_1 * B.V x x_1) = ∑ x ∈ range B.n, ∑ x_1 ∈ range B.n, ∑ i, C i x * C i x_1 * (B.T x x_1 / 2 - B.V x x_1) -/ srng
  --> ⊢ … = ∑ x ∈ range B.n, ∑ x_1 ∈ range B.n, B.S x x_1 / 2 * ∑ x_2 ∈ range B.n, ∑ x_3 ∈ range B.n, B.S x_2 x_3 * B.X x x_1 x_2 x_3 * ((∑ i, C i x * C i x_1) * ∑ i, C i x_2 * C i x_3 - DM Q 18 x x_3 * DM Q 18 x_1 x_2 - DM Q 17 x x_3 * DM Q 17 x_1 x_2)
  simp only [a,b,er,sum_mul_sum,← sum_sub_distrib]; simp only [mul_sum,sum_comm (s:=range B.n) (t:=univ)]
  rw [sum_comm]; refine sc fun i _ => sc fun j _ => ?_
  --> i : Fin 35;  x✝¹ : i ∈ univ;  j : Fin 35;  x✝ : j ∈ univ  ⊢ (long)
  by_cases x:i.1<18 <;> by_cases y:j.1<18 <;> simp only [x,y,if_true,if_false,iff_true,iff_false,not_true,not_false_iff,sub_zero,F,mul_sum,← sum_sub_distrib] <;> srng
end Bas
end
end
section
open MeasureTheory Finset Real
noncomputable section
lemma cii {f:ℝ → ℝ} (h:Continuous f) {a b} : IntervalIntegrable f volume a b := h.intervalIntegrable _ _
lemma radd {f g:ℝ → ℝ} {a b} (h:Continuous f) (k:Continuous g) : ∫ z in a..b,(f z+g z)=(∫ z in a..b,f z)+∫ z in a..b,g z := intervalIntegral.integral_add (cii h) (cii k)
lemma rsum {ι} {s:Finset ι} {f:ι → ℝ → ℝ} {a b} (h:∀ i,Continuous (f i)) : ∫ z in a..b,∑ i∈s,f i z=∑ i∈s,∫ z in a..b,f i z := intervalIntegral.integral_finset_sum fun i _ => cii (h i)
macro "rlin" l:(Lean.Parser.Tactic.location)? : tactic => `(tactic| simp (disch := (intros; fun_prop)) only [radd,rsum,intervalIntegral.integral_const_mul] $(l)?)
lemma rc' {f g:ℝ → ℝ} {a b} (h:∀ x,f x=g x) : ∫ z in a..b,f z=∫ z in a..b,g z := by simp only [h]
lemma area_eq : area=4*π := by
  rw [area,Measure.toSphere_real_apply_univ,Measure.real,EuclideanSpace.volume_ball_fin_three,ENNReal.toReal_mul,ENNReal.toReal_ofReal (by positivity)]; simp; /-> ⊢ 3 * (π * 4 / 3) = 4 * π -/ ring
@[fun_prop] lemma gsc (s A) : Continuous (gs s A) := (gsd s A 1).continuous
lemma midp {N:ℝ → ℝ} (i:IntegrableOn N (Set.Ioi 0)) (p:∀ t>0,0≤N t) (c:∀ a>0,∀ b>0,2*N ((a+b)/2)≤N a+N b) (t:Sq) (t0:∀ k,0≤t k) (m:∀ k,t k≤t (k+1)) (n) :
    ∑ k∈range n,(t (k+1)-t k)*N ((t k+t (k+1))/2)≤∫ t in Set.Ioi 0,N t := by
  have I (k) : IntervalIntegrable N volume (t k) (t (k+1)) := (intervalIntegrable_iff_integrableOn_Ioc_of_le (m k)).2 (i.mono_set fun x h => (t0 k).trans_lt h.1)
  trans ∫ x in t 0..t n,N x
  --> ⊢ ∑ k ∈ range n, (t (k + 1) - t k) * N ((t k + t (k + 1)) / 2) ≤ ∫ (x : ℝ) in t 0..t n, N x
  · rw [← intervalIntegral.sum_integral_adjacent_intervals fun k _ => I k]
    --> ⊢ ∑ k ∈ range n, (t (k + 1) - t k) * N ((t k + t (k + 1)) / 2) ≤ ∑ k ∈ range n, ∫ (x : ℝ) in t k..t (k + 1), N x
    refine sum_le_sum fun k _ => ?_
    --> k : ℕ;  x✝ : k ∈ range n
    --> ⊢ (t (k + 1) - t k) * N ((t k + t (k + 1)) / 2) ≤ ∫ (x : ℝ) in t k..t (k + 1), N x
    have J : IntervalIntegrable (fun x => N (t k+t (k+1)-x)) volume (t k) (t (k+1)) := by simpa using ((I k).comp_sub_left (t k+t (k+1))).symm
    have := intervalIntegral.integral_mono_on_of_le_Ioo (m k) (intervalIntegrable_const (c:=2*N ((t k+t (k+1))/2))) ((I k).add J) fun x h => by
      --> x : ℝ;  h : x ∈ Set.Ioo (t k) (t (k + 1))
      --> ⊢ 2 * N ((t k + t (k + 1)) / 2) ≤ N x + N (t k + t (k + 1) - x)
      simpa using c x ((t0 k).trans_lt h.1) (t k+t (k+1)-x) (by linarith [h.2,t0 k])
    --> this : ∫ (u : ℝ) in t k..t (k + 1), 2 * N ((t k + t (k + 1)) / 2) ≤ ∫ (u : ℝ) in t k..t (k + 1), N u + N (t k + t (k + 1) - u)
    rw [intervalIntegral.integral_add (I k) J] at this; simp at this; /-> this : 2 * ((t (k + 1) - t k) * N ((t k + t (k + 1)) / 2)) ≤ (∫ (x : ℝ) in t k..t (k + 1), N x) + ∫ (x : ℝ) in t k..t (k + 1), N x -/ linarith
  --> ⊢ ∫ (x : ℝ) in t 0..t n, N x ≤ ∫ (t : ℝ) in Set.Ioi 0, N t
  rw [intervalIntegral.integral_of_le (monotone_nat_of_le_succ m n.zero_le)]
  --> ⊢ ∫ (x : ℝ) in Set.Ioc (t 0) (t n), N x ∂volume ≤ ∫ (t : ℝ) in Set.Ioi 0, N t
  exact setIntegral_mono_set i ((ae_restrict_mem measurableSet_Ioi).mono p) (.of_forall fun x h => (t0 0).trans_lt h.1)
lemma heat {ι} [Fintype ι] (q s:ι → ℝ) (A:ι → Space) (h:∀ i,0<s i) (t:Sq) (t0:∀ k,0≤t k) (m:∀ k,t k≤t (k+1)) (n) :
    ∃ e:Sq,(∀ k,HI (fun z => (∑ i,q i*gs (s i+(t k+t (k+1))/2/2) (A i) z)^2) (e k)) ∧ ∑ k∈range n,π*(t (k+1)-t k)*e k≤∑ i,∑ j,q i*q j*Ph (s i+s j) (‖A i-A j‖^2) := by
  let N t := ∑ i,∑ j,q i*q j*rho (s i+s j+t) (‖A i-A j‖^2)
  let f t z := ∑ i,q i*gs (s i+t/2) (A i) z
  have H {a b} (ha:0≤a) (hb:0≤b) : HI (fun z => f a z*f b z) (N ((a+b)/2)) := (HI.sum univ fun i _ => HI.sum univ fun j _ => (gov (s:=s i+a/2) (t:=s j+b/2) (by linarith [h i]) (by linarith [h j]) (A i) (A j)).mul (q i*q j)).cg (fun z => by rw [sum_mul_sum]; srng) (sc fun _ _ => sc fun _ _ => by ring_nf)
  have H2 {a} (ha:0≤a) : HI (fun z => f a z^2) (N a) := by simpa [sq] using H ha ha
  have nn {g:Space → ℝ} {c} (h:HI g c) (k:∀ z,0≤g z) : 0≤c := h.2 ▸ integral_nonneg k
  refine ⟨_,fun k => H2 (by linarith [t0 k,t0 (k+1)]),?_⟩
  --> ⊢ ∑ k ∈ range n, π * (t (k + 1) - t k) * N ((t k + t (k + 1)) / 2) ≤ …
  have P i j := Phi (add_pos (h i) (h j)) (‖A i-A j‖^2)
  --> P : ∀ (i j : ι), IntegrableOn (fun t => π * rho (s i + s j + t) (‖A i - A j‖ ^ 2)) (Set.Ioi 0) volume ∧ ∫ (t : ℝ) in Set.Ioi 0, π * rho (s i + s j + t) (‖A i - A j‖ ^ 2) = Ph (s i + s j) (‖A i - A j‖ ^ 2)
  have e (t) : π*N t=∑ p:ι×ι,q p.1*q p.2*(π*rho (s p.1+s p.2+t) (‖A p.1-A p.2‖^2)) := by simp only [N,mul_sum,Fintype.sum_prod_type]; /-> ⊢ ∑ x, ∑ i, π * (q x * q i * rho (s x + s i + t) (‖A x - A i‖ ^ 2)) = ∑ x, ∑ x_1, q x * q x_1 * (π * rho (s x + s x_1 + t) (‖A x - A x_1‖ ^ 2)) -/ srng
  refine le_trans (le_of_eq (by srng)) ((midp (N:=fun t => π*N t) ?_ (fun t h => mul_nonneg pi_pos.le (nn (H2 h.le) fun _ => sq_nonneg _)) (fun a ha b hb => ?_) t t0 m n).trans_eq ?_)
  --> ⊢ IntegrableOn (fun t => π * N t) (Set.Ioi 0) volume
  · simp only [e]; /-> ⊢ IntegrableOn (fun t => ∑ p, q p.1 * q p.2 * (π * rho (s p.1 + s p.2 + t) (‖A p.1 - A p.2‖ ^ 2))) (Set.Ioi 0) volume -/ exact integrable_finset_sum _ fun _ _ => (P _ _).1.const_mul _
  --> a : ℝ;  ha : a > 0;  b : ℝ;  hb : b > 0  ⊢ 2 * (π * N ((a + b) / 2)) ≤ π * N a + π * N b
  · linear_combination π*nn (((H2 ha.le).add (H2 hb.le)).sub ((H ha.le hb.le).mul 2)) fun z => by linarith [sq_nonneg (f a z-f b z)]
  --> ⊢ ∫ (t : ℝ) in Set.Ioi 0, π * N t = ∑ i, ∑ j, q i * q j * Ph (s i + s j) (‖A i - A j‖ ^ 2)
  simp only [e]; rw [integral_finset_sum _ fun _ _ => (P _ _).1.const_mul _]
  --> ⊢ ∑ i, ∫ (a : ℝ) in Set.Ioi 0, q i.1 * q i.2 * (π * rho (s i.1 + s i.2 + a) (‖A i.1 - A i.2‖ ^ 2)) = …
  simp only [integral_const_mul (q _*_),(P _ _).2,Fintype.sum_prod_type]
lemma FM (c:ℕ → Sq) (hc:∀ n l:ℕ,c n l=if n<l then 0 else if n=0 then 1 else ((l+1)*c (n-1) (l+1)+l*c (n-1) (l-1))/(2*l+1)) (n) : FH (fun x z => dot x z^n) (c n) ∧ ∀ l,(n+l)%2=1 → c n l=0 := by
  have r (n l:ℕ) : c (n+1) l=((l+1)*c n (l+1)+l*c n (l-1))/(2*l+1) := by
    rw [hc]; by_cases h:n+1<l
    --> h : n + 1 < l
    --> ⊢ (if n + 1 < l then 0 else if n + 1 = 0 then 1 else ((↑l + 1) * c (n + 1 - 1) (l + 1) + ↑l * c (n + 1 - 1) (l - 1)) / (2 * ↑l + 1)) = …
    · rw [hc n,hc n,if_pos h,if_pos (by omega),if_pos (by omega)]; /-> ⊢ 0 = ((↑l + 1) * 0 + ↑l * 0) / (2 * ↑l + 1) -/ simp
    --> h : ¬n + 1 < l
    --> ⊢ (if n + 1 < l then 0 else if n + 1 = 0 then 1 else ((↑l + 1) * c (n + 1 - 1) (l + 1) + ↑l * c (n + 1 - 1) (l - 1)) / (2 * ↑l + 1)) = …
    simp [h]
  constructor
  swap
  --> ⊢ ∀ (l : ℕ), (n + l) % 2 = 1 → c n l = 0
  · induction n with
    --> ⊢ ∀ (l : ℕ), (0 + l) % 2 = 1 → c 0 l = 0
    | zero => intro l h; /-> l : ℕ;  h : (0 + l) % 2 = 1 -/ rw [hc,if_pos (by omega)]
    --> ih : ∀ (l : ℕ), (n + l) % 2 = 1 → c n l = 0  ⊢ ∀ (l : ℕ), (n + 1 + l) % 2 = 1 → c (n + 1) l = 0
    | succ n ih => intro l h; rw [r,ih _ (by omega)]; by_cases e:l=0; simp [e]; rw [ih _ (by omega)]; /-> l : ℕ;  h : (n + 1 + l) % 2 = 1;  e : ¬l = 0  ⊢ ((↑l + 1) * 0 + ↑l * 0) / (2 * ↑l + 1) = 0 -/ simp
  --> ⊢ FH (fun x z => dot x z ^ n) (c n)
  have a (l) (x y:Sp) (p) : ∫ z:Sp,zo p x z*zo (Lg l) y z ∂σ=(∫ z:Sp,zo p x z*zo (Lg l) x z ∂σ)*zo (Lg l) x y := by
    obtain ⟨d,hd⟩ := Finsupp.mem_span_range_iff_exists_finsupp.1 (Lsp p)
    --> d : ℕ →₀ ℝ;  hd : (d.sum fun i a => a • Lg i) = p
    have e (x y) : zo p x y=∑ m∈d.support,d m*zo (Lg m) x y := by simp [← hd,zo,Finsupp.sum,Polynomial.eval_finset_sum]
    simp only [e,sum_mul,mul_assoc]; slin; rw [sum_mul]; refine sc fun m _ => ?_
    --> m : ℕ;  x✝ : m ∈ d.support
    --> ⊢ d m * ∫ (a : ↑Sp), zo (Lg m) ↑x ↑a * zo (Lg l) ↑y ↑a ∂σ = (d m * ∫ (a : ↑Sp), zo (Lg m) ↑x ↑a * zo (Lg l) ↑x ↑a ∂σ) * zo (Lg l) ↑x ↑y
    by_cases h:m=l
    --> h : m = l
    · subst h; rw [← Lrep m x y]; /-> ⊢ d m * ∫ (a : ↑Sp), zo (Lg m) ↑x ↑a * zo (Lg m) ↑y ↑a ∂σ = (d m * ∫ (a : ↑Sp), zo (Lg m) ↑x ↑a * zo (Lg m) ↑x ↑a ∂σ) * ((2 * ↑m + 1) * ∫ (z : ↑Sp), zo (Lg m) ↑x ↑z * zo (Lg m) ↑y ↑z ∂σ) -/ linear_combination -d m*(∫ z:Sp,zo (Lg m) x z*zo (Lg m) y z ∂σ)*Ln m x
    --> h : ¬m = l
    simp [Lo h]
  have b (l) (x:Sp) : ∫ z:Sp,dot x z^n*zo (Lg l) x z ∂σ=c n l := by
    induction n generalizing l with
    --> ⊢ ∫ (z : ↑Sp), dot ↑x ↑z ^ 0 * zo (Lg l) ↑x ↑z ∂σ = c 0 l
    | zero => rw [hc]; rcases l with _|l; simp [zo,Lg]; /-> ⊢ ∫ (z : ↑Sp), dot ↑x ↑z ^ 0 * zo (Lg (l + 1)) ↑x ↑z ∂σ = if 0 < l + 1 then 0 else if 0 = 0 then 1 else ((↑(l + 1) + 1) * c (0 - 1) (l + 1 + 1) + ↑(l + 1) * c (0 - 1) (l + 1 - 1)) / (2 * ↑(l + 1) + 1) -/ simpa [zo,Lg] using Lo (Nat.succ_ne_zero l).symm x x
    | succ n ih =>
      --> ih : ∀ (l : ℕ), ∫ (z : ↑Sp), dot ↑x ↑z ^ n * zo (Lg l) ↑x ↑z ∂σ = c n l
      --> ⊢ ∫ (z : ↑Sp), dot ↑x ↑z ^ (n + 1) * zo (Lg l) ↑x ↑z ∂σ = c (n + 1) l
      rw [r,ic (g:=fun z:Sp => ((l+1)*(dot x z^n*zo (Lg (l+1)) x z)+l*(dot x z^n*zo (Lg (l-1)) x z))/(2*l+1)) fun z => by rw [eq_div_iff (by positivity)]; /-> z : ↑Sp  ⊢ … * (2 * ↑l + 1) = (↑l + 1) * (dot ↑x ↑z ^ n * zo (Lg (l + 1)) ↑x ↑z) + ↑l * (dot ↑x ↑z ^ n * zo (Lg (l - 1)) ↑x ↑z) -/ linear_combination dot x z^n*Lz l x z]
      --> ⊢ ∫ (x_1 : ↑Sp), ((↑l + 1) * (dot ↑x ↑x_1 ^ n * zo (Lg (l + 1)) ↑x ↑x_1) + ↑l * (dot ↑x ↑x_1 ^ n * zo (Lg (l - 1)) ↑x ↑x_1)) / (2 * ↑l + 1) ∂σ = ((↑l + 1) * c n (l + 1) + ↑l * c n (l - 1)) / (2 * ↑l + 1)
      slin; /-> ⊢ ((↑l + 1) * ∫ (a : ↑Sp), dot ↑x ↑a ^ n * zo (Lg (l + 1)) ↑x ↑a ∂σ + ↑l * ∫ (a : ↑Sp), dot ↑x ↑a ^ n * zo (Lg (l - 1)) ↑x ↑a ∂σ) / (2 * ↑l + 1) = … -/ simp only [ih]
  intro l m h x
  --> l m : ℕ;  h : m ∈ ms l;  x : ↑Sp
  --> ⊢ ∫ (z : ↑Sp), (fun x z => dot x z ^ n) ↑x ↑z * Y l m ↑z ∂σ = c n l * Y l m ↑x
  have e (x y) : zo (Polynomial.X^n) x y=dot x y^n := by simp [zo]
  have z (x:Sp) : ∫ y:Sp,Zk l x y*Y l m y ∂σ=Y l m x := by simpa using FZ l l m h x
  rw [ic fun y:Sp => congrArg (dot x y^n*·) (z y).symm,← z x]; simp only [← integral_const_mul]
  --> ⊢ ∫ (x_1 : ↑Sp), ∫ (a : ↑Sp), dot ↑x ↑x_1 ^ n * (Zk l ↑x_1 ↑a * Y l m ↑a) ∂σ ∂σ = ∫ (a : ↑Sp), c n l * (Zk l ↑x ↑a * Y l m ↑a) ∂σ
  rw [sswap (by fun_prop)]; refine ic fun y => ?_
  --> y : ↑Sp
  --> ⊢ ∫ (x_1 : ↑Sp), dot ↑x ↑x_1 ^ n * (Zk l ↑x_1 ↑y * Y l m ↑y) ∂σ = c n l * (Zk l ↑x ↑y * Y l m ↑y)
  have := a l x y (Polynomial.X^n); simp only [e,b] at this
  --> this : ∫ (z : ↑Sp), dot ↑x ↑z ^ n * zo (Lg l) ↑y ↑z ∂σ = c n l * zo (Lg l) ↑x ↑y
  rw [ic (g:=fun z:Sp => (2*l+1)*Y l m y*(dot x z^n*zo (Lg l) y z)) fun z => by rw [Zk,zo_comm]; ring,integral_const_mul,this,Zk]; /-> ⊢ (2 * ↑l + 1) * Y l m ↑y * (c n l * zo (Lg l) ↑x ↑y) = c n l * ((2 * ↑l + 1) * zo (Lg l) ↑x ↑y * Y l m ↑y) -/ ring
def tg (N:ℕ) (s r t c:ℝ) := ∑ n∈range N,rho s (r^2)*r^n*((2/s)^n/n.factorial)*(t^n*exp (-t^2/s))*c^n
def terr (N:ℕ) (s R:ℝ) := 1/√(π*s)^3*((2/s*(R*R))^N/N.factorial*2)
lemma tge {N:ℕ} {s r t c R:ℝ} (hs:0<s) (r0:0≤r) (t0:0≤t) (r1:r≤R) (t1:t≤R) (hc:|c|≤1) (h:2/s*(R*R)/(N+1)≤1/2) : |rho s (r*r+t*t-2*(r*t)*c)-tg N s r t c|≤terr N s R := by
  have R0 := r0.trans r1
  --> R0 : 0 ≤ R
  have b : |2/s*(r*t)*c|≤2/s*(R*R) := by rw [abs_mul,abs_of_nonneg (by positivity)]; /-> ⊢ 2 / s * (r * t) * |c| ≤ 2 / s * (R * R) -/ grw [hc,mul_one,r1,t1]
  have E (x:ℝ) (h:|x|/(N+1)≤1/2) : |exp x-∑ n∈range N,x^n/n.factorial|≤|x|^N/N.factorial*2 := by
    exact_mod_cast Complex.exp_bound' (x:=x) (n:=N) (by simpa using h)
  have : rho s (r*r+t*t-2*(r*t)*c)-tg N s r t c=exp (-r^2/s)*exp (-t^2/s)/√(π*s)^3*(exp (2/s*(r*t)*c)-∑ n∈range N,(2/s*(r*t)*c)^n/n.factorial) := by
    rw [mul_sub,mul_sum]; congr 1
    --> ⊢ … = … * rexp (2 / s * (r * t) * c)
    · rw [rho,div_mul_eq_mul_div,← exp_add,← exp_add]; congr 2; /-> ⊢ -(r * r + t * t - 2 * (r * t) * c) / s = -r ^ 2 / s + -t ^ 2 / s + 2 / s * (r * t) * c -/ ring
    --> ⊢ tg N s r t c = ∑ i ∈ range N, … * ((2 / s * (r * t) * c) ^ i / ↑i.factorial)
    simp only [tg,rho,mul_pow]; /-> ⊢ ∑ n ∈ range N, rexp (-r ^ 2 / s) / √(π * s) ^ 3 * r ^ n * ((2 / s) ^ n / ↑n.factorial) * (t ^ n * rexp (-t ^ 2 / s)) * c ^ n = ∑ x ∈ range N, … * ((2 / s) ^ x * (r ^ x * t ^ x) * c ^ x / ↑x.factorial) -/ srng
  rw [this,abs_mul,abs_of_nonneg (by positivity),terr]; grw [E _ (by grw [b,h]),b]; gcongr
  --> ⊢ rexp (-r ^ 2 / s) * rexp (-t ^ 2 / s) ≤ 1
  rw [← exp_add,exp_le_one_iff]; /-> ⊢ -r ^ 2 / s + -t ^ 2 / s ≤ 0 -/ linarith [show 0≤r^2/s+t^2/s by positivity,neg_div s (r^2),neg_div s (t^2)]
def bi (R:ℝ) (f:ℝ → Sp → ℝ) := ∫ t in (0:ℝ)..R,∫ z,t^2*f t z ∂σ
abbrev C2 (f:ℝ → Sp → ℝ) := Continuous fun p:ℝ×Sp => f p.1 p.2
lemma bim {R f g} (h:0≤R) (a:C2 f) (b:C2 g) (l:∀ t z,0≤t → t≤R → f t z≤g t z) : bi R f≤bi R g :=
  intervalIntegral.integral_mono_on h (cii (scont (Continuous.mul (by fun_prop) a))) (cii (scont (Continuous.mul (by fun_prop) b))) fun t h => integral_mono ((ci (a.comp (Continuous.prodMk_right t))).const_mul _) ((ci (b.comp (Continuous.prodMk_right t))).const_mul _) fun z => mul_le_mul_of_nonneg_left (l t z h.1 h.2) (sq_nonneg _)
lemma bia {R} {f g:ℝ → Sp → ℝ} (a:Continuous fun p:ℝ×Sp => f p.1 p.2) (b:Continuous fun p:ℝ×Sp => g p.1 p.2) : bi R (fun t z => f t z+g t z)=bi R f+bi R g := by
  rw [bi,bi,bi,← radd (scont (Continuous.mul (by fun_prop) a)) (scont (Continuous.mul (by fun_prop) b))]
  --> ⊢ ∫ (t : ℝ) in 0..R, ∫ (z : ↑Sp), t ^ 2 * (f t z + g t z) ∂σ = ∫ (z : ℝ) in 0..R, ∫ (z_1 : ↑Sp), z ^ 2 * f z z_1 ∂σ + ∫ (z_1 : ↑Sp), z ^ 2 * g z z_1 ∂σ
  simp only [integral_const_mul,← mul_add]; /-> ⊢ ∫ (t : ℝ) in 0..R, t ^ 2 * ∫ (a : ↑Sp), f t a + g t a ∂σ = ∫ (z : ℝ) in 0..R, z ^ 2 * (∫ (a : ↑Sp), f z a ∂σ + ∫ (a : ↑Sp), g z a ∂σ) -/ exact rc' fun t => congrArg _ (sadd (a.comp (Continuous.prodMk_right t)) (b.comp (Continuous.prodMk_right t)))
lemma bic (R c) (f:ℝ → Sp → ℝ) : bi R (fun t z => c*f t z)=c*bi R f := by simp only [bi,mul_left_comm _ c,integral_const_mul,intervalIntegral.integral_const_mul]
lemma bis {R ι} (s:Finset ι) {f:ι → ℝ → Sp → ℝ} (a:∀ i,Continuous fun p:ℝ×Sp => f i p.1 p.2) : bi R (fun t z => ∑ i∈s,f i t z)=∑ i∈s,bi R (f i) := by
  induction s using Finset.cons_induction with
  --> ⊢ (bi R fun t z => ∑ i ∈ ∅, f i t z) = ∑ i ∈ ∅, bi R (f i)
  | empty => simp [bi]
  --> i : ι;  h : i ∉ s;  ih : (bi R fun t z => ∑ i ∈ s, f i t z) = ∑ i ∈ s, bi R (f i)
  --> ⊢ (bi R fun t z => ∑ i ∈ cons i s h, f i t z) = ∑ i ∈ cons i s h, bi R (f i)
  | cons i s h ih => simp only [sum_cons]; /-> ⊢ (bi R fun t z => f i t z + ∑ i ∈ s, f i t z) = bi R (f i) + ∑ i ∈ s, bi R (f i) -/ rw [bia (a i) (continuous_finset_sum _ fun i _ => a i),ih]
lemma bie {R f g} (h:∀ t z,f t z=g t z) : bi R f=bi R g := by simp only [bi,h]
lemma bib {R} (h:0<R) (A:Space) {f:Space → ℝ} (i:Integrable f) : 4*π*bi R (fun t z => f (A+t•z.1))=∫ x in Metric.closedBall A R\{A},f x := by
  let G : Grid := ⟨1,fun i => i*R,by simp,by simpa,one_pos,A⟩
  have m : MeasurableSet (Metric.closedBall A R\{A}) := measurableSet_closedBall.diff (.singleton _)
  rw [← integral_indicator m,G.pol (i.indicator m) (fun _ t => ∫ z:Sp,area*(t^2*f (A+t•z.1)) ∂σ)]
  --> ⊢ … = ∑ i ∈ range G.n, ∫ (t : ℝ) in G.r i..G.r (i + 1), ∫ (z : ↑Sp), area * (t ^ 2 * f (A + t • ↑z)) ∂σ
  · simp [G,bi,integral_const_mul,area_eq]
  --> ⊢ ∀ (x : Space), G.out ‖x - G.A‖ → (Metric.closedBall A R \ {A}).indicator f x = 0
  · intro x h; apply Set.indicator_of_notMem; simp [G,Grid.out,sub_eq_zero,dist_eq_norm] at h ⊢; /-> x : Space;  h : x = A ∨ R < ‖x - A‖  ⊢ ‖x - A‖ ≤ R → x = A -/ exact fun k => h.resolve_right k.not_gt
  --> ⊢ ∀ (i : ℕ) (t : ℝ), G.cell i t → ∫ (z : ↑Sp), area * t ^ 2 * (Metric.closedBall A R \ {A}).indicator f (G.A + t • ↑z) ∂σ = ∫ (z : ↑Sp), area * (t ^ 2 * f (A + t • ↑z)) ∂σ
  intro i t c; refine ic fun z => ?_
  --> i : ℕ;  t : ℝ;  c : G.cell i t;  z : ↑Sp
  --> ⊢ area * t ^ 2 * (Metric.closedBall A R \ {A}).indicator f (G.A + t • ↑z) = area * (t ^ 2 * f (A + t • ↑z))
  have a := G.cpos c; have b : t≤R := by simpa [G] using G.cle c
  --> a : 0 < t
  rw [Set.indicator_of_mem (by simp [G,nsm z a.le,b,a.ne',ne_zero_of_mem_unit_sphere z]),mul_assoc]
lemma d2s (x y:Sp) (a b:ℝ) : ‖a•x.1-b•y.1‖^2=a*a+b*b-2*(a*b)*dot x y := by
  have p := dsp x; have q := dsp y
  --> p : dot ↑x ↑x = 1;  q : dot ↑y ↑y = 1
  simp [nsq,dot] at p q ⊢; linear_combination a^2*p+b^2*q
lemma dot_le' (x y:Sp) : |dot x y|≤1 := by simpa [dot,PiLp.inner_apply,Fin.sum_univ_three,mul_comm] using abs_real_inner_le_norm x.1 y.1
namespace Grid
variable (G:Grid)
def R := G.r G.n
lemma R0 : 0<G.R := (G.z ▸ G.m 0 G.np : 0<G.r 1).trans_le (G.le G.np le_rfl)
def md (i:ℕ) := (G.r i+G.r (i+1))/2
open Classical in
def ka (N:ℕ) (s:ℝ) (x:Space) (t:ℝ) (z:Sp) := if G.out ‖x-G.A‖ then gs s x (G.A+t•z.1) else tg N s (G.pc G.md ‖x-G.A‖) t (dot (dir (x-G.A)) z)
@[fun_prop] lemma kac (N s x) {X} [TopologicalSpace X] {f:X → ℝ} {g:X → Sp} (a:Continuous f) (b:Continuous g) : Continuous fun p => G.ka N s x (f p) (g p) := by
  unfold ka tg; generalize dir _=d; /-> d : ↑Sp  ⊢ Continuous fun p => if G.out ‖x - G.A‖ then gs s x (G.A + f p • ↑(g p)) else ∑ n ∈ range N, rho s (G.pc G.md ‖x - G.A‖ ^ 2) * G.pc G.md ‖x - G.A‖ ^ n * ((2 / s) ^ n / ↑n.factorial) * (f p ^ n * rexp (-f p ^ 2 / s)) * dot ↑d ↑(g p) ^ n -/ split_ifs <;> fun_prop
lemma kai {x i} (h:G.cell i ‖x-G.A‖) (N s t z) : G.ka N s x t z=tg N s (G.md i) t (dot (dir (x-G.A)) z) := by
  rw [ka,if_neg (by rintro (k|k) <;> linarith [G.cpos h,G.cle h]),G.pcc h]
def er (N:ℕ) (s d:ℝ) := 1.01*(2*(rho (s+s) 0-rho (s+s) (d^2))/(4*π))+101*(terr N s G.R^2*(G.R^3/3))
lemma kae {N:ℕ} {s d} (hs:0<s) (hd:∀ i<G.n,G.h i≤2*d) (h:2/s*(G.R*G.R)/(N+1)≤1/2) (x) : bi G.R (fun t z => (G.ka N s x t z-gs s x (G.A+t•z.1))^2)≤G.er N s d := by
  have R0 := G.R0
  --> R0 : 0 < G.R
  have mo {u v} (h:u≤v) : rho (s+s) v≤rho (s+s) u := by unfold rho; /-> ⊢ rexp (-v / (s + s)) / √(π * (s + s)) ^ 3 ≤ rexp (-u / (s + s)) / √(π * (s + s)) ^ 3 -/ gcongr
  obtain c|⟨i,c⟩ := G.cs ‖x-G.A‖
  --> c : G.out ‖x - G.A‖
  · have := sub_nonneg.2 (mo (sq_nonneg d)); simp [ka,c,bi]; unfold er; /-> this : 0 ≤ rho (s + s) 0 - rho (s + s) (d ^ 2)  ⊢ 0 ≤ 1.01 * (2 * (rho (s + s) 0 - rho (s + s) (d ^ 2)) / (4 * π)) + 101 * (terr N s G.R ^ 2 * (G.R ^ 3 / 3)) -/ positivity
  --> i : ℕ;  c : G.cell i ‖x - G.A‖
  obtain ⟨y,hy⟩ : ∃ y,y=G.A+G.md i•(dir (x-G.A)).1 := ⟨_,rfl⟩
  have H := ((((gov hs hs x x).add (gov hs hs y y)).sub ((gov hs hs x y).mul 2))).cg (g:=fun z => (gs s y z-gs s x z)^2) (fun _ => by ring) rfl
  --> H : HI (fun z => (gs s y z - gs s x z) ^ 2) (rho (s + s) (‖x - x‖ ^ 2) + rho (s + s) (‖y - y‖ ^ 2) - 2 * rho (s + s) (‖x - y‖ ^ 2))
  have B := (bib R0 G.A H.1).trans_le ((setIntegral_le_integral H.1 (.of_forall fun _ => sq_nonneg _)).trans_eq H.2)
  --> B : (4 * π * bi G.R fun t z => (gs s y (G.A + t • ↑z) - gs s x (G.A + t • ↑z)) ^ 2) ≤ rho (s + s) (‖x - x‖ ^ 2) + rho (s + s) (‖y - y‖ ^ 2) - 2 * rho (s + s) (‖x - y‖ ^ 2)
  have D : ‖x-y‖^2≤d^2 := by
    gcongr
    --> ⊢ ‖x - y‖ ≤ d
    rw [show x-y=(‖x-G.A‖-G.md i)•(dir (x-G.A)).1 by rw [sub_smul,sdir,hy]; abel,norm_smul,nsp,mul_one,norm_eq_abs,abs_le,md]
    --> ⊢ -d ≤ ‖x - G.A‖ - (G.r i + G.r (i + 1)) / 2 ∧ ‖x - G.A‖ - (G.r i + G.r (i + 1)) / 2 ≤ d
    have := hd i c.1; unfold Grid.h at this; /-> this : G.r (i + 1) - G.r i ≤ 2 * d -/ constructor <;> linarith [c.2.1,c.2.2]
  refine (bim (g:=fun t z => 1.01*(gs s y (G.A+t•z.1)-gs s x (G.A+t•z.1))^2+101*terr N s G.R^2) R0.le (by unfold C2; fun_prop) (by unfold C2; fun_prop) fun t z a b => ?_).trans ?_
  --> t : ℝ;  z : ↑Sp;  a : 0 ≤ t;  b : t ≤ G.R
  --> ⊢ … ≤ 1.01 * (gs s y (G.A + t • ↑z) - gs s x (G.A + t • ↑z)) ^ 2 + 101 * terr N s G.R ^ 2
  · have e := tge hs (r:=G.md i) (by unfold md; linarith [G.nn c.1,G.nn c.1.le]) a (by unfold md R; linarith [G.le (i:=i+1) c.1 le_rfl,G.m i c.1]) b (dot_le' (dir (x-G.A)) z) h
    --> e : |rho s (G.md i * G.md i + t * t - 2 * (G.md i * t) * dot ↑(dir (x - G.A)) ↑z) - tg N s (G.md i) t (dot ↑(dir (x - G.A)) ↑z)| ≤ terr N s G.R
    rw [← d2s,← G.kai c,← add_sub_add_left_eq_sub _ _ G.A,← hy,norm_sub_rev,← gs] at e
    --> e : |gs s y (G.A + t • ↑z) - G.ka N s x t z| ≤ terr N s G.R
    have := pow_le_pow_left₀ (abs_nonneg _) e 2; rw [sq_abs] at this
    --> this : (gs s y (G.A + t • ↑z) - G.ka N s x t z) ^ 2 ≤ terr N s G.R ^ 2
    generalize gs s y _=u at *
    --> u : ℝ;  e : |u - G.ka N s x t z| ≤ terr N s G.R;  this : (u - G.ka N s x t z) ^ 2 ≤ terr N s G.R ^ 2
    --> ⊢ (G.ka N s x t z - gs s x (G.A + t • ↑z)) ^ 2 ≤ 1.01 * (u - gs s x (G.A + t • ↑z)) ^ 2 + 101 * terr N s G.R ^ 2
    linarith [sq_nonneg ((u-gs s x (G.A+t•z.1))/10+10*(u-G.ka N s x t z))]
  --> ⊢ (bi G.R fun t z => 1.01 * (gs s y (G.A + t • ↑z) - gs s x (G.A + t • ↑z)) ^ 2 + 101 * terr N s G.R ^ 2) ≤ G.er N s d
  rw [bia (by fun_prop) (by fun_prop),bic,bic,er]; gcongr
  --> ⊢ (bi G.R fun t z => …) ≤ 2 * (rho (s + s) 0 - rho (s + s) (d ^ 2)) / (4 * π)
  · rw [le_div_iff₀ (by positivity)]; simp only [sub_self,norm_zero,zero_pow two_ne_zero] at B; /-> B : … ≤ rho (s + s) 0 + rho (s + s) 0 - 2 * rho (s + s) (‖x - y‖ ^ 2)  ⊢ (bi G.R fun t z => (gs s y (G.A + t • ↑z) - gs s x (G.A + t • ↑z)) ^ 2) * (4 * π) ≤ 2 * (rho (s + s) 0 - rho (s + s) (d ^ 2)) -/ linarith [mo D]
  --> ⊢ (bi G.R fun t z => terr N s G.R ^ 2) ≤ terr N s G.R ^ 2 * (G.R ^ 3 / 3)
  simp [bi]; /-> ⊢ G.R ^ 3 / (2 + 1) * terr N s G.R ^ 2 ≤ terr N s G.R ^ 2 * (G.R ^ 3 / 3) -/ linarith
lemma kas {N:ℕ} {s d} (hs:0<s) (hd:∀ i<G.n,G.h i≤2*d) (h:2/s*(G.R*G.R)/(N+1)≤1/2) (x:Cf) {m:Space → ℝ} (hm:Continuous m) :
    bi G.R (fun t z => (∑ i,G.ka N s (x i) t z+m (G.A+t•z.1))^2)≤1.01*bi G.R (fun t z => (∑ i,gs s (x i) (G.A+t•z.1)+m (G.A+t•z.1))^2)+123725*G.er N s d := by
  refine (bim (g:=fun t z => 1.01*(∑ i,gs s (x i) (G.A+t•z.1)+m (G.A+t•z.1))^2+3535*∑ i,(G.ka N s (x i) t z-gs s (x i) (G.A+t•z.1))^2) G.R0.le (by unfold C2; fun_prop) (by unfold C2; fun_prop) fun t z a b => ?_).trans ?_
  --> t : ℝ;  z : ↑Sp;  a : 0 ≤ t;  b : t ≤ G.R
  --> ⊢ … ≤ 1.01 * … + 3535 * ∑ i, (G.ka N s (x i) t z - gs s (x i) (G.A + t • ↑z)) ^ 2
  · have := sq_sum_le_card_mul_sum_sq (s:=univ) (f:=fun i => G.ka N s (x i) t z-gs s (x i) (G.A+t•z.1))
    --> this : (∑ i, (G.ka N s (x i) t z - gs s (x i) (G.A + t • ↑z))) ^ 2 ≤ ↑(#univ) * ∑ i, (G.ka N s (x i) t z - gs s (x i) (G.A + t • ↑z)) ^ 2
    simp at this
    --> this : (∑ x_1, G.ka N s (x x_1) t z - ∑ x_1, gs s (x x_1) (G.A + t • ↑z)) ^ 2 ≤ 35 * …
    linarith [sq_nonneg ((∑ i,gs s (x i) (G.A+t•z.1)+m (G.A+t•z.1))/10-10*(∑ i,G.ka N s (x i) t z-∑ i,gs s (x i) (G.A+t•z.1)))]
  --> ⊢ (bi G.R fun t z => 1.01 * … + 3535 * ∑ i, (G.ka N s (x i) t z - gs s (x i) (G.A + t • ↑z)) ^ 2) ≤ (1.01 * bi G.R fun t z => (∑ i, gs s (x i) (G.A + t • ↑z) + m (G.A + t • ↑z)) ^ 2) + 123725 * G.er N s d
  rw [bia (by fun_prop) (by fun_prop),bic,bic,bis _ (by intro; /-> i✝ : Fin 35  ⊢ Continuous fun p => (G.ka N s (x i✝) p.1 p.2 - gs s (x i✝) (G.A + p.1 • ↑p.2)) ^ 2 -/ fun_prop)]
  --> ⊢ (… + 3535 * ∑ i, bi G.R fun t z => (G.ka N s (x i) t z - gs s (x i) (G.A + t • ↑z)) ^ 2) ≤ (1.01 * bi G.R fun t z => (∑ i, gs s (x i) (G.A + t • ↑z) + m (G.A + t • ↑z)) ^ 2) + 123725 * G.er N s d
  have := sum_le_sum (s:=univ) fun i _ => G.kae hs hd h (x i); simp at this; /-> this : (∑ i, bi G.R fun t z => (G.ka N s (x i) t z - gs s (x i) (G.A + t • ↑z)) ^ 2) ≤ 35 * G.er N s d -/ linarith
end Grid
lemma bib2 {R S} (h:0<R) (k:0<S) (d:R+S<5.327) {f:Space → ℝ} {e} (i:HI (fun z => f z^2) e) : 4*π*bi R (fun t z => f (A0+t•z.1)^2)+4*π*bi S (fun t z => f (A1+t•z.1)^2)≤e := by
  rw [bib h A0 i.1,bib k A1 i.1,← setIntegral_union ((Metric.closedBall_disjoint_closedBall (by rwa [dist_eq_norm,dA])).mono Set.diff_subset Set.diff_subset) (measurableSet_closedBall.diff (.singleton _)) i.1.integrableOn i.1.integrableOn,← i.2]
  --> ⊢ ∫ (x : Space) in Metric.closedBall A0 R \ {A0} ∪ Metric.closedBall A1 S \ {A1}, f x ^ 2 ≤ ∫ (x : Space), (fun z => f z ^ 2) x
  exact setIntegral_le_integral i.1 (.of_forall fun _ => sq_nonneg _)
lemma bes2 {n K} {R:ℝ} (R0:0≤R) (w:Sq) (w0:∀ k,0≤w k) (h:ℕ → ℕ → ℝ → ℝ) (f:ℕ → ℝ → ℝ) (ch:∀ a k,Continuous (h a k)) (cf:∀ k,Continuous (f k))
    (H:PSD n fun a b => (if a=b then 1 else 0)-∑ k∈range K,w k*∫ t in (0:ℝ)..R,t^2*(h a k t*h b k t)) :
    ∑ a∈range n,(∑ k∈range K,w k*∫ t in (0:ℝ)..R,t^2*(h a k t*f k t))^2≤∑ k∈range K,w k*∫ t in (0:ℝ)..R,t^2*f k t^2 := by
  obtain ⟨y,hy⟩ : ∃ y:Sq,∀ a,∑ k∈range K,w k*∫ t in (0:ℝ)..R,t^2*(h a k t*f k t)=y a := ⟨_,fun _ => rfl⟩
  have e (k) : 0≤∫ t in (0:ℝ)..R,(t^2*f k t^2+(-2)*∑ a∈range n,y a*(t^2*(h a k t*f k t))+∑ a∈range n,∑ b∈range n,y a*(y b*(t^2*(h a k t*h b k t)))) := intervalIntegral.integral_nonneg R0 fun t _ => by
    --> k : ℕ;  t : ℝ;  x✝ : t ∈ Set.Icc 0 R
    --> ⊢ 0 ≤ t ^ 2 * f k t ^ 2 + -2 * ∑ a ∈ range n, y a * (t ^ 2 * (h a k t * f k t)) + ∑ a ∈ range n, ∑ b ∈ range n, y a * (y b * (t ^ 2 * (h a k t * h b k t)))
    refine (sq_nonneg (t*f k t-∑ a∈range n,y a*t*h a k t)).trans_eq ?_
    --> ⊢ (t * f k t - ∑ a ∈ range n, y a * t * h a k t) ^ 2 = …
    rw [sub_sq,sq (∑ _∈_,_),sum_mul_sum,sub_eq_add_neg,mul_pow,← neg_mul,mul_sum,mul_sum]; congr 1; congr 1; srng; /-> x✝² : x✝³ ∈ range n;  x✝ : x✝¹ ∈ range n  ⊢ y x✝³ * t * h x✝³ k t * (y x✝¹ * t * h x✝¹ k t) = y x✝³ * (y x✝¹ * (t ^ 2 * (h x✝³ k t * h x✝¹ k t))) -/ srng
  rlin at e
  --> e : ∀ (k : ℕ), 0 ≤ ((∫ (z : ℝ) in 0..R, z ^ 2 * f k z ^ 2) + -2 * ∑ x ∈ range n, y x * ∫ (x_1 : ℝ) in 0..R, x_1 ^ 2 * (h x k x_1 * f k x_1)) + ∑ x ∈ range n, ∑ x_1 ∈ range n, y x * (y x_1 * ∫ (x_2 : ℝ) in 0..R, x_2 ^ 2 * (h x k x_2 * h x_1 k x_2))
  have e := sum_nonneg (s:=range K) fun k _ => mul_nonneg (w0 k) (e k)
  --> e : 0 ≤ ∑ i ∈ range K, w i * (((∫ (z : ℝ) in 0..R, z ^ 2 * f i z ^ 2) + -2 * ∑ x ∈ range n, y x * ∫ (x_1 : ℝ) in 0..R, x_1 ^ 2 * (h x i x_1 * f i x_1)) + ∑ x ∈ range n, ∑ x_1 ∈ range n, y x * (y x_1 * ∫ (x_2 : ℝ) in 0..R, x_2 ^ 2 * (h x i x_2 * h x_1 i x_2)))
  simp only [mul_add,sum_add_distrib,mul_sum,mul_left_comm (w _),sum_comm (s:=range K) (t:=range n)] at e
  --> e : 0 ≤ (∑ x ∈ range K, w x * ∫ (z : ℝ) in 0..R, z ^ 2 * f x z ^ 2) + ∑ y_1 ∈ range n, ∑ x ∈ range K, -2 * (y y_1 * (w x * ∫ (x_1 : ℝ) in 0..R, x_1 ^ 2 * (h y_1 x x_1 * f x x_1))) + ∑ x ∈ range n, ∑ y_1 ∈ range n, ∑ x_1 ∈ range K, y x * (y y_1 * (w x_1 * ∫ (x_2 : ℝ) in 0..R, x_2 ^ 2 * (h x x_1 x_2 * h y_1 x_1 x_2)))
  simp only [← mul_sum,hy] at e
  --> e : 0 ≤ … + -2 * ∑ i ∈ range n, y i * y i + ∑ x ∈ range n, y x * ∑ i ∈ range n, y i * ∑ i_1 ∈ range K, w i_1 * ∫ (x_1 : ℝ) in 0..R, x_1 ^ 2 * (h x i_1 x_1 * h i i_1 x_1)
  have H := H y
  simp only [mul_right_comm (y _) (_-_)] at H
  --> H : 0 ≤ ∑ x ∈ range n, ∑ x_1 ∈ range n, y x * y x_1 * ((if x = x_1 then 1 else 0) - ∑ k ∈ range K, w k * ∫ (t : ℝ) in 0..R, t ^ 2 * (h x k t * h x_1 k t))
  simp only [mul_sub,sum_sub_distrib,mul_ite,mul_one,mul_zero,sum_ite_eq,sum_ite_mem,inter_self,mul_assoc,← mul_sum] at H
  --> H : 0 ≤ ∑ x ∈ range n, y x * y x - ∑ x ∈ range n, y x * ∑ i ∈ range n, y i * ∑ k ∈ range K, w k * ∫ (t : ℝ) in 0..R, t ^ 2 * (h x k t * h i k t)
  simp only [hy,sq (y _)]; /-> ⊢ ∑ x ∈ range n, y x * y x ≤ ∑ k ∈ range K, w k * ∫ (t : ℝ) in 0..R, t ^ 2 * f k t ^ 2 -/ linarith
lemma mom (R s:ℝ) (m:ℕ) : ∫ t in (0:ℝ)..R,t^(2*m)*exp (-t^2/s)=R^(2*m+1)*∫ t in (0:ℝ)..1,t^(2*m)*exp (-(R^2/s)*t^2) := by
  have := intervalIntegral.smul_integral_comp_mul_left (a:=0) (b:=1) (fun t => t^(2*m)*exp (-t^2/s)) R
  --> this : R • ∫ (x : ℝ) in 0..1, (R * x) ^ (2 * m) * rexp (-(R * x) ^ 2 / s) = ∫ (x : ℝ) in R * 0..R * 1, x ^ (2 * m) * rexp (-x ^ 2 / s)
  rw [mul_zero,mul_one] at this; rw [← this]; simp only [smul_eq_mul,← intervalIntegral.integral_const_mul]; /-> this : … = ∫ (x : ℝ) in 0..R, x ^ (2 * m) * rexp (-x ^ 2 / s)  ⊢ ∫ (x : ℝ) in 0..1, R * ((R * x) ^ (2 * m) * rexp (-(R * x) ^ 2 / s)) = ∫ (x : ℝ) in 0..1, R ^ (2 * m + 1) * (x ^ (2 * m) * rexp (-(R ^ 2 / s) * x ^ 2)) -/ exact rc' fun t => by ring_nf
structure Xt where
  (K J N : ℕ)
  (s w : Sq)
  mu : ℕ → Sq
  C : ℕ → ℕ → ℕ → Sq
  s0 : ∀ k,0<s k
  w0 : ∀ k,0≤w k
  fm : ∀ n,FH (fun x z => dot x z^n) (mu n) ∧ ∀ l,(n+l)%2=1 → mu n l=0
namespace Xt
variable (T:Xt) (G:Grid)
def h (L a k:ℕ) (t:ℝ) := ∑ j∈range T.J,T.C L a k j*t^(L+2*j)
@[fun_prop] lemma hc (L a k) : Continuous (T.h L a k) := by unfold h; /-> ⊢ Continuous fun t => ∑ j ∈ range T.J, T.C L a k j * t ^ (L + 2 * j) -/ fun_prop
def F (L a M:ℕ) (f:ℕ → ℝ → Sp → ℝ) := ∑ k∈range T.K,T.w k*bi G.R fun t z => T.h L a k t*(Y L M z*f k t z)
def Gr (L a b:ℕ) := ∑ k∈range T.K,T.w k*∑ i∈range T.J,∑ j∈range T.J,T.C L a k i*T.C L b k j*(G.R^(2*(L+i+j+1)+1)/(2*(L+i+j+1)+1:ℕ))
def Mo (k m:ℕ) := G.R^(2*m+1)*∫ t in (0:ℝ)..1,t^(2*m)*exp (-(G.R^2/T.s k)*t^2)
def g (L a:ℕ) : Sq := fun i => ∑ k∈range T.K,T.w k*∑ n∈range T.N,rho (T.s k) (G.md i^2)*G.md i^n*((2/T.s k)^n/n.factorial)*(T.mu n L*∑ j∈range T.J,T.C L a k j*T.Mo G k ((n+L)/2+j+1))
lemma bes {NL n} (H:∀ L<NL,PSD n fun a b => (if a=b then 1 else 0)-T.Gr G L a b) (f:ℕ → ℝ → Sp → ℝ) (c:∀ k,C2 (f k)) :
    ∑ L∈range NL,∑ a∈range n,∑ M∈ms L,T.F G L a M f^2≤∑ k∈range T.K,T.w k*bi G.R fun t z => f k t z^2 := by
  obtain ⟨u,hu⟩ : ∃ u:Ix → ℕ → ℝ → ℝ,∀ a k t,u a k t=co a (f k t) := ⟨_,fun _ _ _ => rfl⟩
  have cu (a k) : Continuous (u a k) := by rw [funext (hu a k)]; /-> ⊢ Continuous fun x => co a (f k x) -/ exact scont (Continuous.mul (by fun_prop) (c k))
  trans ∑ a∈ix NL,∑ k∈range T.K,T.w k*∫ t in (0:ℝ)..G.R,t^2*u a k t^2
  --> ⊢ … ≤ ∑ a ∈ ix NL, ∑ k ∈ range T.K, T.w k * ∫ (t : ℝ) in 0..G.R, t ^ 2 * u a k t ^ 2
  · rw [six]; refine sum_le_sum fun L hL => ?_
    --> L : ℕ;  hL : L ∈ range NL
    --> ⊢ … ≤ ∑ m ∈ ms L, ∑ k ∈ range T.K, T.w k * ∫ (t : ℝ) in 0..G.R, t ^ 2 * u ⟨L, m⟩ k t ^ 2
    rw [sum_comm]; refine sum_le_sum fun M _ => le_trans (by simp only [F,bi,integral_const_mul,hu,co,le_refl]) (bes2 (n:=n) G.R0.le T.w T.w0 (T.h L) _ (T.hc L) (cu ⟨L,M⟩) ?_)
    --> M : ℕ;  x✝ : M ∈ ms L
    --> ⊢ PSD n fun a b => (if a = b then 1 else 0) - ∑ k ∈ range T.K, T.w k * ∫ (t : ℝ) in 0..G.R, t ^ 2 * (T.h L a k t * T.h L b k t)
    convert H L (mem_range.1 hL) using 4 with a b
    --> a b : ℕ
    --> ⊢ ∑ k ∈ range T.K, T.w k * ∫ (t : ℝ) in 0..G.R, t ^ 2 * (T.h L a k t * T.h L b k t) = T.Gr G L a b
    refine sc fun k _ => congrArg _ ?_
    --> k : ℕ;  x✝ : k ∈ range T.K
    --> ⊢ … = ∑ i ∈ range T.J, ∑ j ∈ range T.J, T.C L a k i * T.C L b k j * (G.R ^ (2 * (L + i + j + 1) + 1) / ↑(2 * (L + i + j + 1) + 1))
    rw [rc' (g:=fun t => ∑ i∈range T.J,∑ j∈range T.J,T.C L a k i*T.C L b k j*t^(2*(L+i+j+1))) fun t => by rw [h,h,sum_mul_sum]; simp only [mul_sum]; /-> t : ℝ  ⊢ ∑ x ∈ range T.J, ∑ i ∈ range T.J, t ^ 2 * (T.C L a k x * t ^ (L + 2 * x) * (T.C L b k i * t ^ (L + 2 * i))) = ∑ i ∈ range T.J, ∑ j ∈ range T.J, T.C L a k i * T.C L b k j * t ^ (2 * (L + i + j + 1)) -/ srng]
    --> ⊢ ∫ (z : ℝ) in 0..G.R, ∑ i ∈ range T.J, ∑ j ∈ range T.J, T.C L a k i * T.C L b k j * z ^ (2 * (L + i + j + 1)) = …
    rlin; /-> ⊢ ∑ x ∈ range T.J, ∑ x_1 ∈ range T.J, T.C L a k x * T.C L b k x_1 * ∫ (x_2 : ℝ) in 0..G.R, x_2 ^ (2 * (L + x + x_1 + 1)) = … -/ simp
  --> ⊢ ∑ a ∈ ix NL, ∑ k ∈ range T.K, T.w k * ∫ (t : ℝ) in 0..G.R, t ^ 2 * u a k t ^ 2 ≤ …
  rw [sum_comm]; refine sum_le_sum fun k _ => ?_
  --> k : ℕ;  x✝ : k ∈ range T.K
  --> ⊢ ∑ x ∈ ix NL, T.w k * ∫ (t : ℝ) in 0..G.R, t ^ 2 * u x k t ^ 2 ≤ T.w k * bi G.R fun t z => f k t z ^ 2
  rw [← mul_sum,← rsum (by intro; /-> i✝ : Ix  ⊢ Continuous fun t => t ^ 2 * u i✝ k t ^ 2 -/ fun_prop)]
  --> ⊢ T.w k * ∫ (z : ℝ) in 0..G.R, ∑ i ∈ ix NL, z ^ 2 * u i k z ^ 2 ≤ T.w k * bi G.R fun t z => f k t z ^ 2
  refine mul_le_mul_of_nonneg_left (intervalIntegral.integral_mono G.R0.le (cii (by fun_prop)) (cii (scont (Continuous.mul (by fun_prop) ((c k).pow 2)))) fun t => ?_) (T.w0 k)
  --> t : ℝ  ⊢ ∑ i ∈ ix NL, t ^ 2 * u i k t ^ 2 ≤ ∫ (z : ↑Sp), t ^ 2 * (fun t z => f k t z ^ 2) t z ∂σ
  simp only [← mul_sum,integral_const_mul,hu]; /-> ⊢ t ^ 2 * ∑ i ∈ ix NL, co i (f k t) ^ 2 ≤ t ^ 2 * ∫ (a : ↑Sp), f k t a ^ 2 ∂σ -/ exact mul_le_mul_of_nonneg_left (bessel ((c k).comp (Continuous.prodMk_right t)) _) (sq_nonneg _)
lemma Fc {L M x i} (hM:M∈ms L) (c:G.cell i ‖x-G.A‖) (a) : T.F G L a M (fun k => G.ka T.N (T.s k) x)=G.gf ⟨L,M⟩ (T.g G L a) x := by
  simp only [F,Grid.gf,G.pcc c,G.kai c]; generalize dir _=d
  --> d : ↑Sp
  --> ⊢ (∑ x ∈ range T.K, T.w x * bi G.R fun t z => T.h L a x t * (Y L M ↑z * tg T.N (T.s x) (G.md i) t (dot ↑d ↑z))) = T.g G L a i * Y L M ↑d
  rw [g,sum_mul]; refine sc fun k _ => ?_
  --> k : ℕ;  x✝ : k ∈ range T.K
  --> ⊢ (T.w k * bi G.R fun t z => T.h L a k t * (Y L M ↑z * tg T.N (T.s k) (G.md i) t (dot ↑d ↑z))) = (T.w k * ∑ n ∈ range T.N, rho (T.s k) (G.md i ^ 2) * G.md i ^ n * ((2 / T.s k) ^ n / ↑n.factorial) * (T.mu n L * ∑ j ∈ range T.J, T.C L a k j * T.Mo G k ((n + L) / 2 + j + 1))) * Y L M ↑d
  rw [mul_assoc,sum_mul]; congr 1
  --> ⊢ (bi G.R …) = ∑ i_1 ∈ range T.N, rho (T.s k) (G.md i ^ 2) * G.md i ^ i_1 * ((2 / T.s k) ^ i_1 / ↑i_1.factorial) * (T.mu i_1 L * ∑ j ∈ range T.J, T.C L a k j * T.Mo G k ((i_1 + L) / 2 + j + 1)) * Y L M ↑d
  simp only [tg,mul_sum (range T.N)]; rw [bis _ (by intro; fun_prop)]; refine sc fun n _ => ?_
  --> n : ℕ;  x✝ : n ∈ range T.N
  --> ⊢ (bi G.R fun t z => T.h L a k t * (Y L M ↑z * (rho (T.s k) (G.md i ^ 2) * G.md i ^ n * ((2 / T.s k) ^ n / ↑n.factorial) * (t ^ n * rexp (-t ^ 2 / T.s k)) * dot ↑d ↑z ^ n))) = rho (T.s k) (G.md i ^ 2) * G.md i ^ n * ((2 / T.s k) ^ n / ↑n.factorial) * (T.mu n L * ∑ j ∈ range T.J, T.C L a k j * T.Mo G k ((n + L) / 2 + j + 1)) * Y L M ↑d
  generalize rho _ _*_*_=q
  --> q : ℝ
  --> ⊢ (bi G.R fun t z => T.h L a k t * (Y L M ↑z * (q * (t ^ n * rexp (-t ^ 2 / T.s k)) * dot ↑d ↑z ^ n))) = q * … * Y L M ↑d
  rw [bi,rc' (g:=fun t => (q*Y L M d*T.mu n L)*(T.h L a k t*(t^(n+2)*exp (-t^2/T.s k)))) fun t => by
    --> t : ℝ
    --> ⊢ ∫ (z : ↑Sp), t ^ 2 * (T.h L a k t * …) ∂σ = q * Y L M ↑d * T.mu n L * (T.h L a k t * (t ^ (n + 2) * rexp (-t ^ 2 / T.s k)))
    rw [ic (g:=fun z:Sp => (q*(T.h L a k t*(t^(n+2)*exp (-t^2/T.s k))))*(dot d z^n*Y L M z)) fun z => by ring,integral_const_mul,(T.fm n).1 L M hM]; /-> ⊢ q * … * (T.mu n L * Y L M ↑d) = q * Y L M ↑d * T.mu n L * (T.h L a k t * (t ^ (n + 2) * rexp (-t ^ 2 / T.s k))) -/ ring]
  --> ⊢ ∫ (z : ℝ) in 0..G.R, q * Y L M ↑d * T.mu n L * (T.h L a k z * (z ^ (n + 2) * rexp (-z ^ 2 / T.s k))) = …
  by_cases e:(n+L)%2=1
  --> e : (n + L) % 2 = 1
  · simp [(T.fm n).2 L e]
  --> e : ¬(n + L) % 2 = 1
  simp only [Mo,← mom,h,sum_mul,mul_assoc (T.C _ _ _ _)]; rlin
  --> ⊢ q * Y L M ↑d * T.mu n L * ∑ x ∈ range T.J, T.C L a k x * ∫ (x_1 : ℝ) in 0..G.R, x_1 ^ (L + 2 * x) * (x_1 ^ (n + 2) * rexp (-x_1 ^ 2 / T.s k)) = q * (T.mu n L * ∑ x ∈ range T.J, T.C L a k x * ∫ (t : ℝ) in 0..G.R, t ^ (2 * ((n + L) / 2 + x + 1)) * rexp (-t ^ 2 / T.s k)) * Y L M ↑d
  simp only [← mul_assoc,← pow_add,show ∀ j,L+2*j+(n+2)=2*((n+L)/2+j+1) by omega]; /-> ⊢ q * Y L M ↑d * T.mu n L * ∑ x ∈ range T.J, T.C L a k x * ∫ (x_1 : ℝ) in 0..G.R, x_1 ^ (2 * ((n + L) / 2 + x + 1)) * rexp (-x_1 ^ 2 / T.s k) = (q * T.mu n L * …) * Y L M ↑d -/ ring
lemma Fb (L a M) : Bd fun x => T.F G L a M fun k t z => gs (T.s k) x (G.A+t•z.1) := Bd.sum _ fun k _ => (Bd.const _).mul (by
  --> ⊢ Bd fun x => bi G.R fun t z => T.h L a k t * (Y L M ↑z * (fun k t z => gs (T.s k) x (G.A + t • ↑z)) k t z)
  obtain ⟨C,c⟩ := (gsb (T.s0 k) 0).2
  --> C : ℝ;  c : ∀ (x : Space), |gs (T.s k) 0 x| ≤ C
  have c (x y) : |gs (T.s k) x y|≤C := by simpa [gs] using c (y-x)
  refine ⟨Continuous.measurable ?_,bi G.R fun t z => |T.h L a k t| *(|Y L M z| *C),fun x => ?_⟩
  --> ⊢ Continuous …
  · refine intervalIntegral.continuous_parametric_intervalIntegral_of_continuous' ?_ _ _
    --> ⊢ Continuous (Function.uncurry fun x t => ∫ (z : ↑Sp), t ^ 2 * (fun t z => …) t z ∂σ)
    simpa [Function.uncurry_def] using continuous_parametric_integral_of_continuous (μ:=σ) (f:=fun (p:Space×ℝ) (z:Sp) => p.2^2*(T.h L a k p.2*(Y L M z*gs (T.s k) p.1 (G.A+p.2•z.1)))) (by unfold Function.uncurry gs rho; fun_prop) isCompact_univ
  --> x : Space  ⊢ |(fun x => …) x| ≤ bi G.R fun t z => |T.h L a k t| * (|Y L M ↑z| * C)
  dsimp only; rw [abs_le',← neg_one_mul,← bic]
  --> ⊢ ((bi G.R fun t z => T.h L a k t * (Y L M ↑z * gs (T.s k) x (G.A + t • ↑z))) ≤ …) ∧ (bi G.R fun t z => -1 * (T.h L a k t * (Y L M ↑z * gs (T.s k) x (G.A + t • ↑z)))) ≤ bi G.R fun t z => |T.h L a k t| * (|Y L M ↑z| * C)
  constructor <;> refine bim G.R0.le (by unfold C2; fun_prop) (by unfold C2; fun_prop) fun t z _ _ => (le_abs_self _).trans ?_ <;> simp only [abs_mul,abs_neg,abs_one,one_mul] <;> grw [c])
def Bnd (NL n:ℕ) (g:ℕ → ℕ → Sq) (Q:Cf → ℝ) := ∃ F:∀ L a M,G.Ft (g L a) ⟨L,M⟩,∀ x,∑ L∈range NL,∑ a∈range n,∑ M∈ms L,(∑ i,(F L a M).f (x i)+(F L a M).c)^2≤Q x
def Q (d:ℝ) (m:ℕ → Space → ℝ) (x:Cf) := 1.01*∑ k∈range T.K,T.w k*bi G.R (fun t z => (∑ i,gs (T.s k) (x i) (G.A+t•z.1)+m k (G.A+t•z.1))^2)+123725*∑ k∈range T.K,T.w k*G.er T.N (T.s k) d
lemma bnd {NL n d} (H:∀ L<NL,PSD n fun a b => (if a=b then 1 else 0)-T.Gr G L a b) (hd:∀ i<G.n,G.h i≤2*d) (hN:∀ k<T.K,2/T.s k*(G.R*G.R)/(T.N+1)≤1/2) (m:ℕ → Space → ℝ) (hm:∀ k,Continuous (m k)) : Bnd G NL n (T.g G) (T.Q G d m) := by
  refine ⟨fun L a M => ⟨_,(G.gb ⟨L,M⟩ (T.g G L a)).add (((Bd.const 1).add ((Bd.const (-1)).mul (G.pcb 1))).mul (T.Fb G L a M)),T.F G L a M fun k t z => m k (G.A+t•z.1),fun _ x i c => by simp [G.pcc c]⟩,fun x => ?_⟩
  --> x : Cf  ⊢ (long)
  refine le_trans (le_of_eq (sc fun L _ => sc fun a _ => sc fun M hM => congrArg (·^2) ?_)) ((T.bes G H (fun k t z => ∑ i,G.ka T.N (T.s k) (x i) t z+m k (G.A+t•z.1)) fun k => by unfold C2; fun_prop).trans ?_)
  --> L : ℕ;  x✝¹ : L ∈ range NL;  a : ℕ;  x✝ : a ∈ range n;  M : ℕ;  hM : M ∈ ms L  ⊢ (long)
  · dsimp only
    --> ⊢ (∑ i, (G.gf ⟨L, M⟩ (T.g G L a) (x i) + (1 + -1 * G.pc 1 ‖x i - G.A‖) * T.F G L a M fun k t z => gs (T.s k) (x i) (G.A + t • ↑z)) + T.F G L a M fun k t z => m k (G.A + t • ↑z)) = T.F G L a M fun k t z => ∑ i, G.ka T.N (T.s k) (x i) t z + m k (G.A + t • ↑z)
    rw [sc (g:=fun i => T.F G L a M fun k => G.ka T.N (T.s k) (x i))]
    --> ⊢ ((∑ x_1, T.F G L a M fun k => G.ka T.N (T.s k) (x x_1)) + …) = …
    · simp only [F]; rw [sum_comm,← sum_add_distrib]; refine sc fun k _ => ?_
      --> k : ℕ;  x✝ : k ∈ range T.K
      --> ⊢ ((∑ x_1, T.w k * bi G.R fun t z => T.h L a k t * (Y L M ↑z * G.ka T.N (T.s k) (x x_1) t z)) + T.w k * bi G.R fun t z => T.h L a k t * (Y L M ↑z * m k (G.A + t • ↑z))) = T.w k * bi G.R fun t z => T.h L a k t * (Y L M ↑z * (∑ i, G.ka T.N (T.s k) (x i) t z + m k (G.A + t • ↑z)))
      simp only [mul_add,mul_sum]; /-> ⊢ … = T.w k * bi G.R fun t z => ∑ i, T.h L a k t * (Y L M ↑z * G.ka T.N (T.s k) (x i) t z) + T.h L a k t * (Y L M ↑z * m k (G.A + t • ↑z)) -/ rw [bia (by fun_prop) (by fun_prop),bis _ (by intro; fun_prop),mul_add,mul_sum]
    --> ⊢ ∀ x_1 ∈ univ, (G.gf ⟨L, M⟩ (T.g G L a) (x x_1) + (1 + -1 * G.pc 1 ‖x x_1 - G.A‖) * T.F G L a M fun k t z => gs (T.s k) (x x_1) (G.A + t • ↑z)) = T.F G L a M fun k => G.ka T.N (T.s k) (x x_1)
    intro i _; obtain c|⟨j,c⟩ := G.cs ‖x i-G.A‖
    --> i : Fin 35;  a✝ : i ∈ univ;  c : G.out ‖x i - G.A‖
    --> ⊢ (G.gf ⟨L, M⟩ (T.g G L a) (x i) + (1 + -1 * G.pc 1 ‖x i - G.A‖) * T.F G L a M fun k t z => gs (T.s k) (x i) (G.A + t • ↑z)) = T.F G L a M fun k => G.ka T.N (T.s k) (x i)
    · simp [Grid.gf,G.pco c,F,Grid.ka,c]
    --> i : Fin 35;  a✝ : i ∈ univ;  j : ℕ;  c : G.cell j ‖x i - G.A‖
    --> ⊢ (G.gf ⟨L, M⟩ (T.g G L a) (x i) + (1 + -1 * G.pc 1 ‖x i - G.A‖) * T.F G L a M fun k t z => gs (T.s k) (x i) (G.A + t • ↑z)) = T.F G L a M fun k => G.ka T.N (T.s k) (x i)
    simp [G.pcc c,T.Fc G hM c]
  --> ⊢ (∑ k ∈ range T.K, T.w k * bi G.R fun t z => (∑ i, G.ka T.N (T.s k) (x i) t z + m k (G.A + t • ↑z)) ^ 2) ≤ T.Q G d m x
  simp only [Q,mul_sum,← sum_add_distrib]; refine sum_le_sum fun k hk => ?_
  --> k : ℕ;  hk : k ∈ range T.K
  --> ⊢ (T.w k * …) ≤ 1.01 * (T.w k * bi G.R fun t z => (∑ i, gs (T.s k) (x i) (G.A + t • ↑z) + m k (G.A + t • ↑z)) ^ 2) + 123725 * (T.w k * G.er T.N (T.s k) d)
  linear_combination mul_le_mul_of_nonneg_left (G.kas (T.s0 k) hd (hN k (mem_range.1 hk)) x (hm k)) (T.w0 k)
end Xt
end
end
section
open MeasureTheory Finset
noncomputable section
structure Wf where
  f : Cf → ℝ
  h : Mo.IsState f
namespace Wf
variable (w:Wf)
def p : NN := ⟨w.f,nice_of w.h.1.continuous w.h.2.1⟩
lemma st : St w.p := ⟨by rw [ipd]; simpa only [sq,p] using w.h.2.2.2,univ.filter (fun i:Fin 35 => i.1<18),
  fun i a j b e => w.h.2.2.1 i j e (by simp at a b; omega),fun i a j b e => w.h.2.2.1 i j e (by simp at a b; /-> a : 18 ≤ ↑i;  b : 18 ≤ ↑j  ⊢ ↑i < 18 ↔ ↑j < 18 -/ omega)⟩
lemma n2 : Nice fun x => w.f x^2 := by simpa only [sq,p] using (nn w.p).mul (nn w.p).1
lemma nm : HI (fun x => w.f x^2) 1 := ⟨w.n2.int,w.h.2.2.2⟩
def T (i:Fin 35) (x:Cf) := ∑ k,pd i k w.f x^2
lemma Ti (i) : Integrable (w.T i) := integrable_finset_sum _ fun k _ => ((nice_of (pdc i k w.h.1) (w.h.2.1.fderiv_apply ℝ _)).lp 2).integrable_sq
lemma dom (v:Cf → ℝ) (h:∀ g,BI g → Integrable fun x => v x*∏ k,g (x k)) : Integrable fun x => v x*w.f x^2 := by
  obtain ⟨R,r⟩ := w.n2.2
  --> R : ℝ;  r : ∀ (x : Cf), (fun x => w.f x ^ 2) x ≠ 0 → ‖x‖ ≤ R
  have : Nice fun y:Space => if ‖y‖≤R then (1:ℝ) else 0 := ⟨⟨Measurable.ite (measurableSet_le (by fun_prop) (by fun_prop)) (by fun_prop) (by fun_prop),1,fun x => by dsimp only; split_ifs <;> simp⟩,R,by simp⟩
  refine (w.n2.1.int (h _ ⟨this.1,this.int⟩)).congr (.of_forall fun x => ?_)
  --> x : Cf
  --> ⊢ (fun x => w.f x ^ 2 * (v x * ∏ k, if ‖x k‖ ≤ R then 1 else 0)) x = (fun x => v x * w.f x ^ 2) x
  by_cases e:w.f x^2=0
  --> e : w.f x ^ 2 = 0
  · simp only [e]; /-> ⊢ 0 * (v x * ∏ k, if ‖x k‖ ≤ R then 1 else 0) = v x * 0 -/ simp
  --> e : ¬w.f x ^ 2 = 0
  simp [fun k => (norm_le_pi_norm x k).trans (r x e),mul_comm]
lemma i1 (i A) : Integrable fun x:Cf => 1/‖x i-A‖*w.f x^2 := w.dom _ fun g h => (pr1' i (fun y => 1/‖y-A‖) (fun _ => ⟨h.2,rfl⟩) ⟨(h.cou.choose_spec A).1,rfl⟩).1
lemma i2 (i j) : Integrable fun x:Cf => 1/‖x i-x j‖*w.f x^2 := by
  by_cases e:i=j
  --> e : i = j
  · simp [e]
  --> e : ¬i = j
  exact w.dom _ fun g h => (pr2 e fun _ => h).1
lemma ei : Integrable fun x => kinetic Mo.mass w.f x+Mo.potential x*w.f x^2 := by
  refine ((((integrable_finset_sum univ fun i _ => w.Ti i).const_mul (1/2)).fun_add (((integrable_finset_sum univ fun i _ => integrable_finset_sum univ fun j _ => w.i2 i j).const_mul (1/2)).sub (integrable_finset_sum univ fun i _ => ((w.i1 i A0).const_mul 19).fun_add ((w.i1 i A1).const_mul 16)))).fun_add (w.nm.1.const_mul (304/5.327))).congr (.of_forall fun x => ?_)
  --> x : Cf
  --> ⊢ (fun i => 1 / 2 * ∑ i_1, w.T i_1 i + ((fun x => 1 / 2 * ∑ i, ∑ i_1, 1 / ‖x i - x i_1‖ * w.f x ^ 2) - fun a => ∑ i, (19 * (1 / ‖a i - A0‖ * w.f a ^ 2) + 16 * (1 / ‖a i - A1‖ * w.f a ^ 2))) i + 304 / 5.327 * w.f i ^ 2) x = … x
  simp only [kin,pot,vn,T,Pi.sub_apply,← mul_assoc,← add_mul,← sum_mul]; /-> ⊢ 1 / 2 * ∑ i, ∑ k, pd i k w.f x ^ 2 + ((1 / 2 * ∑ i, ∑ i_1, 1 / ‖x i - x i_1‖) * w.f x ^ 2 - (∑ i, (19 * (1 / ‖x i - A0‖) + 16 * (1 / ‖x i - A1‖))) * w.f x ^ 2) + 304 / 5.327 * w.f x ^ 2 = 1 / 2 * ∑ i, ∑ k, pd i k w.f x ^ 2 + (1 / 2 * ∑ i, ∑ j, 1 / ‖x i - x j‖ - ∑ i, (19 * (1 / ‖x i - A0‖) + 16 * (1 / ‖x i - A1‖)) + 304 / 5.327) * w.f x ^ 2 -/ ring
def s (i:Fin 35) (x:Cr) (y:Space) := w.f (ins i x y)
lemma su (i x) : w.s i x=fun y => w.f (Function.update (ins i x 0) i y) := by simp only [ins_u]; /-> ⊢ w.s i x = fun y => w.f (ins i x y) -/ rfl
lemma s1 (i x) : ContDiff ℝ 1 (w.s i x) := by rw [su]; /-> ⊢ ContDiff ℝ 1 fun y => w.f (Function.update (ins i x 0) i y) -/ exact (w.h.1.of_le (by simp)).comp (contDiff_update _ _ _)
lemma sb (i x) : Bd (w.s i x) := by rw [su]; /-> ⊢ Bd fun y => w.f (Function.update (ins i x 0) i y) -/ exact (nn w.p).1.comp (measurable_update _)
lemma gh (u v:N1) : HI (fun x => ∑ i,(∫ y,u.1 y*w.s i x y)*∫ y,v.1 y*w.s i x y) (ga w.p u v) := by
  rw [gad,Ed,map_sum]; /-> ⊢ HI … (∑ x, (ip w.p) ((((RR x) u) v) w.p)) -/ exact HI.sum _ fun i _ => ⟨(Rs i u v w.p w.p).1,(Rs i u v w.p w.p).2.symm⟩
def lc (G:Grid) (Z:ℝ) (V:Sq) (i:Fin 35) (x:Cf) := G.pc 1 ‖x i-G.A‖*(w.T i x/2-Z*(1/‖x i-G.A‖*w.f x^2))+G.pc V ‖x i-G.A‖*w.f x^2
lemma lci (G Z V i) : Integrable (w.lc G Z V i) := (((G.pcb 1).comp (measurable_pi_apply i)).int (((w.Ti i).div_const 2).sub ((w.i1 i G.A).const_mul Z))).add (((G.pcb V).comp (measurable_pi_apply i)).int w.nm.1)
lemma lift (G:Grid) {Z V} (n:ℕ) (p q:ℕ → Sq) (H : ∀ l<n,G.PQ (l*(l+1)/2) Z V (p l) (q l)) (T : ∀ i t,G.cell i t → 0≤n*(n+1)/2-Z*t+V i*t^2)
    (m:ℕ → ℕ) (a b:ℕ → ℕ → Sq) (h:∀ l<n,∀ x,0≤tri G.n G.kk (G.DD (p l) (q l)) x+∑ j∈range (m l),G.rd (a l j) x*G.rd (b l j) x) :
    0≤∑ i,(∫ x,w.lc G Z V i x)+∑ l∈range n,∑ j∈range (m l),G.Ga w.p l (a l j) (b l j) := by
  have e (i x y) : w.lc G Z V i (ins i x y)=G.loc Z V (w.s i x) y := by
    simp only [lc,Grid.loc,gsq,su,pdu (w.h.1.differentiable (by simp))]; /-> ⊢ G.pc 1 ‖ins i x y i - G.A‖ * (w.T i (ins i x y) / 2 - Z * (1 / ‖ins i x y i - G.A‖ * w.f (ins i x y) ^ 2)) + G.pc V ‖ins i x y i - G.A‖ * w.f (ins i x y) ^ 2 = G.pc 1 ‖y - G.A‖ * ((∑ x_1, pd i x_1 w.f (Function.update (ins i x 0) i y) ^ 2) / 2 - Z * (1 / ‖y - G.A‖ * w.f (Function.update (ins i x 0) i y) ^ 2)) + G.pc V ‖y - G.A‖ * w.f (Function.update (ins i x 0) i y) ^ 2 -/ simp only [ins_i,ins_u,Wf.T]
  have I (i) : HI _ _ := ⟨(slice i (w.lci G Z V i)).1,(slice i (w.lci G Z V i)).2.symm⟩
  --> I : ∀ (i : Fin (34 + 1)), HI (fun x => ∫ (y : Space), w.lc G Z V i (ins i x y)) (∫ (x : Fin (34 + 1) → Space), w.lc G Z V i x)
  have J := (HI.sum univ fun i _ => I i).add (HI.sum (ix n) fun c _ => HI.sum (range (m c.1)) fun j _ => w.gh (G.W c (a c.1 j)) (G.W c (b c.1 j)))
  --> J : HI (fun x => (∑ i, ∫ (y : Space), w.lc G Z V i (ins i x y)) + ∑ i ∈ ix n, ∑ i_1 ∈ range (m i.fst), ∑ i_2, (∫ (y : Space), ↑((G.W i) (a i.fst i_1)) y * w.s i_2 x y) * ∫ (y : Space), ↑((G.W i) (b i.fst i_1)) y * w.s i_2 x y) ((∑ i, ∫ (x : Fin (34 + 1) → Space), w.lc G Z V i x) + ∑ i ∈ ix n, ∑ i_1 ∈ range (m i.fst), ((ga w.p) ((G.W i) (a i.fst i_1))) ((G.W i) (b i.fst i_1)))
  refine (integral_nonneg_of_ae ?_).trans_eq (J.2.trans ?_)
  --> ⊢ 0 ≤ᵐ[volume] fun x => (∑ i, ∫ (y : Space), w.lc G Z V i (ins i x y)) + ∑ i ∈ ix n, ∑ i_1 ∈ range (m i.fst), ∑ i_2, (∫ (y : Space), ↑((G.W i) (a i.fst i_1)) y * w.s i_2 x y) * ∫ (y : Space), ↑((G.W i) (b i.fst i_1)) y * w.s i_2 x y
  · filter_upwards [ae_all_iff.2 fun i => ((insP i _).1.2 (w.lci G Z V i)).prod_left_ae] with x hx
    --> x : Fin 34 → Space
    --> hx : ∀ (i : Fin (34 + 1)), Integrable (fun x_1 => w.lc G Z V i (ins i x x_1)) volume
    --> ⊢ 0 x ≤ (∑ i, ∫ (y : Space), w.lc G Z V i (ins i x y)) + ∑ i ∈ ix n, ∑ i_1 ∈ range (m i.fst), ∑ i_2, (∫ (y : Space), ↑((G.W i) (a i.fst i_1)) y * w.s i_2 x y) * ∫ (y : Space), ↑((G.W i) (b i.fst i_1)) y * w.s i_2 x y
    simp only [e,sum_comm (t:=univ),← sum_add_distrib,Pi.zero_apply] at hx ⊢
    --> hx : ∀ (i : Fin (34 + 1)), Integrable (fun x_1 => G.loc Z V (w.s i x) x_1) volume
    --> ⊢ 0 ≤ ∑ x_1, ((∫ (y : Space), G.loc Z V (w.s x_1 x) y) + ∑ x_2 ∈ ix n, ∑ x_3 ∈ range (m x_2.fst), (∫ (y : Space), ↑((G.W x_2) (a x_2.fst x_3)) y * w.s x_1 x y) * ∫ (y : Space), ↑((G.W x_2) (b x_2.fst x_3)) y * w.s x_1 x y)
    refine sum_nonneg fun i _ => ?_
    --> i : Fin (34 + 1);  x✝ : i ∈ univ
    --> ⊢ 0 ≤ (∫ (y : Space), G.loc Z V (w.s i x) y) + ∑ x_1 ∈ ix n, ∑ x_2 ∈ range (m x_1.fst), (∫ (y : Space), ↑((G.W x_1) (a x_1.fst x_2)) y * w.s i x y) * ∫ (y : Space), ↑((G.W x_1) (b x_1.fst x_2)) y * w.s i x y
    obtain ⟨X,c,d⟩ := G.one (w.s1 i x) (w.sb i x) (hx i) n p q H T
    --> X : Ix → Sq;  c : ∀ (a : Ix) (u : Sq), ∫ (y : Space), ↑((G.W a) u) y * w.s i x y = G.rd u (X a)
    --> d : ∑ a ∈ ix n, tri G.n G.kk (G.DD (p a.fst) (q a.fst)) (X a) ≤ ∫ (y : Space), G.loc Z V (w.s i x) y
    simp only [c]; grw [← d,← sum_add_distrib]
    --> ⊢ 0 ≤ ∑ x ∈ ix n, (tri G.n G.kk (G.DD (p x.fst) (q x.fst)) (X x) + ∑ x_1 ∈ range (m x.fst), G.rd (a x.fst x_1) (X x) * G.rd (b x.fst x_1) (X x))
    exact sum_nonneg fun c hc => h _ (mix.1 hc).1 _
  --> ⊢ (∑ i, ∫ (x : Fin (34 + 1) → Space), w.lc G Z V i x) + ∑ i ∈ ix n, ∑ i_1 ∈ range (m i.fst), ((ga w.p) ((G.W i) (a i.fst i_1))) ((G.W i) (b i.fst i_1)) = …
  simp only [six,Grid.Gad]; congr 1; /-> ⊢ ∑ x ∈ range n, ∑ x_1 ∈ ms x, ∑ x_2 ∈ range (m x), ((ga w.p) ((G.W ⟨x, x_1⟩) (a x x_2))) ((G.W ⟨x, x_1⟩) (b x x_2)) = ∑ x ∈ range n, ∑ x_1 ∈ range (m x), ∑ m ∈ ms x, ((ga w.p) ((G.W ⟨x, m⟩) (a x x_1))) ((G.W ⟨x, m⟩) (b x x_1)) -/ exact sc fun _ _ => sum_comm
end Wf
def offd (K:Space → Space → ℝ) (x:Cf) := ∑ i,∑ j,K (x i) (x j)-∑ i,K (x i) (x i)
lemma cat (n m) (f g:ℕ → ℝ) : ∑ j∈range (n+m),(if j<n then f j else g (j-n))=∑ j∈range n,f j+∑ j∈range m,g j := by
  rw [sum_range_add]; congr 1; exact sc fun j h => if_pos (mem_range.1 h); simp
def app {α} (n:ℕ) (f g:ℕ → α) (j:ℕ) := if j<n then f j else g (j-n)
lemma cat2 (F:Sq → Sq → ℝ) (n m a b c d) : ∑ j∈range (n+m),F (app n a b j) (app n c d j)=∑ j∈range n,F (a j) (c j)+∑ j∈range m,F (b j) (d j) := by
  rw [← cat]; refine sc fun j _ => ?_; unfold app; /-> j : ℕ;  x✝ : j ∈ range (n + m)  ⊢ F (if j < n then a j else b (j - n)) (if j < n then c j else d (j - n)) = if j < n then F (a j) (c j) else F (b (j - n)) (d (j - n)) -/ split_ifs <;> rfl
structure Atm where
  G : Grid
  P : Rp
  na : ℕ
  (g u v f : ℕ → ℕ → Sq)
  (th c V0 : Sq)
  nf : ℕ → ℕ
  Z : ℝ
  n : ℕ
namespace Atm
variable (A:Atm)
def K (x y:Space) := ∑ L∈range A.P.NL,∑ a∈range A.na,∑ M∈ms L,A.G.gf ⟨L,M⟩ (A.g L a) x*A.G.gf ⟨L,M⟩ (A.g L a) y
def V : Sq := fun i => A.V0 i+∑ a∈range A.na,A.c a*A.g 0 a i-(∑ L∈range A.P.NL,∑ a∈range A.na,A.g L a i*A.g L a i*(2*L+1))/2
def UU (k:ℕ) := A.G.tt 2 (A.u k) (A.u k)
def UV (k:ℕ) := A.G.tt 2 (A.u k) (A.v k)
def VV (k:ℕ) := A.G.tt A.n (A.v k) (A.v k)
def t2 (k:ℕ) := A.th k*(1+A.P.t k^2)
def yv (l k:ℕ) : Sq := fun i => 1/2*A.P.Y A.G 2 A.u A.v k l i-(1-A.t2 k)*A.UU k*A.v k l i
def yu (l k:ℕ) : Sq := fun i => (A.t2 k-A.P.t k^2)*A.VV k*A.u k l i-2*(A.t2 k-A.P.t k)*A.UV k*A.v k l i-1/2*A.P.Y A.G A.n A.v A.u k l i
def nu (l:ℕ) := if l<2 then A.P.nk else 0
def m (l:ℕ) := A.P.nk+(A.nu l+A.nf l)
def a (l:ℕ) := app A.P.nk (A.v · l) (app (A.nu l) (A.u · l) (A.f l))
def b (l:ℕ) := app A.P.nk (A.yv l) (app (A.nu l) (A.yu l) (A.f l))
def C := (∑ a∈range A.na,A.c a^2)/2+2*∑ k∈range A.P.nk,A.t2 k*(A.UU k*A.VV k-A.UV k^2)+2*∑ l∈range A.n,∑ j∈range (A.nf l),(2*l+1)*A.G.rd (A.f l j) (A.f l j)
lemma Ko {x y} (h:A.G.out ‖x-A.G.A‖ ∨ A.G.out ‖y-A.G.A‖) : A.K x y=0 := by rcases h with h|h <;> simp [K,Grid.gf,A.G.pco h]
lemma Kc {x y i j} (h:A.G.cell i ‖x-A.G.A‖) (k:A.G.cell j ‖y-A.G.A‖) : A.K x y=∑ L∈range A.P.NL,∑ a∈range A.na,A.g L a i*A.g L a j*Zk L (dir (x-A.G.A)) (dir (y-A.G.A)) := by
  simp only [K,Grid.gf,A.G.pcc h,A.G.pcc k,← Yadd,mul_sum]; /-> ⊢ ∑ x_1 ∈ range A.P.NL, ∑ x_2 ∈ range A.na, ∑ x_3 ∈ ms x_1, A.g x_1 x_2 i * Y x_1 x_3 ↑(dir (x - A.G.A)) * (A.g x_1 x_2 j * Y x_1 x_3 ↑(dir (y - A.G.A))) = ∑ x_1 ∈ range A.P.NL, ∑ x_2 ∈ range A.na, ∑ i_1 ∈ ms x_1, A.g x_1 x_2 i * A.g x_1 x_2 j * (Y x_1 i_1 ↑(dir (x - A.G.A)) * Y x_1 i_1 ↑(dir (y - A.G.A))) -/ srng
def Good (Q:Cf → ℝ) (w:Wf) := ∃ S:Cf → ℝ,(∀ x,S x≤Q x) ∧ ∃ e,-A.C≤e ∧ HI (fun x => ∑ i,w.lc A.G A.Z A.V0 i x+offd A.K x/2*w.f x^2+S x/2*w.f x^2) e
lemma good {ne ge Q} (B:Xt.Bnd A.G A.P.NL ne ge Q) (hn:A.P.na=A.na+ne) (hg:∀ L a,A.P.g L a=if a<A.na then A.g L a else ge L (a-A.na)) (w:Wf) (ok:A.P.ok) (n2:2≤A.n) (n0:0<A.P.NL) (hk:∀ k<A.P.nk,0<A.UU k ∧ A.UV k^2<A.UU k*A.VV k ∧ 0≤A.th k ∧ A.th k≤1)
    (H:0≤∑ i,(∫ x,w.lc A.G A.Z A.V i x)+∑ l∈range A.n,∑ j∈range (A.m l),A.G.Ga w.p l (A.a l j) (A.b l j)) : A.Good Q w := by
  obtain ⟨FE,hE⟩ := B
  --> FE : (L a M : ℕ) → A.G.Ft (ge L a) ⟨L, M⟩
  --> hE : ∀ (x : Cf), ∑ L ∈ range A.P.NL, ∑ a ∈ range ne, ∑ M ∈ ms L, (∑ i, (FE L a M).f (x i) + (FE L a M).c) ^ 2 ≤ Q x
  let c (L a:ℕ) := if L=0 then -A.c a*Y 0 0 pole else 0
  have ex (L a M) : ∃ F:A.G.Ft (A.P.g L a) ⟨L,M⟩,F.v w.p=if a<A.na then GG w.p _ (A.G.gb ⟨L,M⟩ (A.g L a)) (c L a) else (FE L (a-A.na) M).v w.p := by
    rw [hg]; by_cases h:a<A.na
    --> h : a < A.na
    · rw [if_pos h]; exact ⟨⟨_,A.G.gb _ _,c L a,fun _ _ _ _ => rfl⟩,by rw [if_pos h]; /-> ⊢ { f := A.G.gf ⟨L, M⟩ (A.g L a), b := ⋯, c := c L a, e := ⋯ }.v w.p = … -/ rfl⟩
    --> h : ¬a < A.na
    rw [if_neg h]; exact ⟨FE _ _ _,by rw [if_neg h]⟩
  --> ex : ∀ (L a M : ℕ), ∃ F, F.v w.p = if a < A.na then GG w.p (A.G.gf ⟨L, M⟩ (A.g L a)) ⋯ (c L a) else (FE L (a - A.na) M).v w.p
  choose FF hF using ex
  --> FF : (L a M : ℕ) → A.G.Ft (A.P.g L a) ⟨L, M⟩
  --> hF : ∀ (L a M : ℕ), (FF L a M).v w.p = if a < A.na then GG w.p (A.G.gf ⟨L, M⟩ (A.g L a)) ⋯ (c L a) else (FE L (a - A.na) M).v w.p
  have R := (A.P.rpa A.G ok w.p 2 A.n A.u A.v FF).trans_eq (sc fun L _ => show _=∑ a∈range A.na,∑ M∈ms L,ip (GG w.p _ (A.G.gb ⟨L,M⟩ (A.g L a)) (c L a)) (GG w.p _ (A.G.gb ⟨L,M⟩ (A.g L a)) (c L a))+∑ a∈range ne,∑ M∈ms L,ip ((FE L a M).v w.p) ((FE L a M).v w.p) by
    rw [hn,← cat]; refine sc fun a _ => ?_; simp only [hF]; /-> a : ℕ;  x✝ : a ∈ range (A.na + ne)  ⊢ ∑ x ∈ ms L, (ip (if a < A.na then GG w.p (A.G.gf ⟨L, x⟩ (A.g L a)) ⋯ (c L a) else (FE L (a - A.na) x).v w.p)) (if a < A.na then GG w.p (A.G.gf ⟨L, x⟩ (A.g L a)) ⋯ (c L a) else (FE L (a - A.na) x).v w.p) = if a < A.na then … else ∑ M ∈ ms L, (ip ((FE L (a - A.na) M).v w.p)) ((FE L (a - A.na) M).v w.p) -/ split_ifs <;> rfl)
  rw [sum_add_distrib] at R
  have I (f:NN) : HI (fun x => f.1 x*f.1 x) (ip f f) := ⟨ni f f,(ipd f f).symm⟩
  have IE := ((HI.sum (range A.P.NL) fun L _ => HI.sum (range ne) fun a _ => HI.sum (ms L) fun M _ => I ((FE L a M).v w.p)).mul (1/2)).cg (g:=fun x => (∑ L∈range A.P.NL,∑ a∈range ne,∑ M∈ms L,(∑ i,(FE L a M).f (x i)+(FE L a M).c)^2)/2*w.f x^2) (fun x => by
    --> x : Cf
    --> ⊢ (∑ L ∈ range A.P.NL, ∑ a ∈ range ne, ∑ M ∈ ms L, (∑ i, (FE L a M).f (x i) + (FE L a M).c) ^ 2) / 2 * w.f x ^ 2 = 1 / 2 * ∑ i ∈ range A.P.NL, ∑ i_1 ∈ range ne, ∑ i_2 ∈ ms i, ↑((FE i i_1 i_2).v w.p) x * ↑((FE i i_1 i_2).v w.p) x
    simp only [Grid.Ft.v,GG,Wf.p,sum_div,sum_mul,mul_sum]; srng) rfl
  --> IE : HI (fun x => (∑ L ∈ range A.P.NL, ∑ a ∈ range ne, ∑ M ∈ ms L, (∑ i, (FE L a M).f (x i) + (FE L a M).c) ^ 2) / 2 * w.f x ^ 2) (1 / 2 * ∑ i ∈ range A.P.NL, ∑ i_1 ∈ range ne, ∑ i_2 ∈ ms i, (ip ((FE i i_1 i_2).v w.p)) ((FE i i_1 i_2).v w.p))
  refine ⟨_,hE,_,?_,HI.add ((((HI.sum univ fun i _ => ⟨w.lci A.G A.Z A.V i,rfl⟩).add ((HI.sum (range A.P.NL) fun L _ => HI.sum (range A.na) fun a _ => HI.sum (ms L) fun M _ => I (GG w.p _ (A.G.gb ⟨L,M⟩ (A.g L a)) (c L a))).mul (1/2))).sub (w.nm.mul ((∑ a∈range A.na,A.c a^2)/2))).cg (fun x => ?_) rfl) IE⟩
  --> ⊢ -A.C ≤ (∑ i, ∫ (x : Cf), w.lc A.G A.Z A.V i x) + 1 / 2 * ∑ i ∈ range A.P.NL, ∑ i_1 ∈ range A.na, ∑ i_2 ∈ ms i, (ip (GG w.p (A.G.gf ⟨i, i_2⟩ (A.g i i_1)) ⋯ (c i i_1))) (GG w.p (A.G.gf ⟨i, i_2⟩ (A.g i i_1)) ⋯ (c i i_1)) - (∑ a ∈ range A.na, A.c a ^ 2) / 2 * 1 + 1 / 2 * ∑ i ∈ range A.P.NL, ∑ i_1 ∈ range ne, ∑ i_2 ∈ ms i, (ip ((FE i i_1 i_2).v w.p)) ((FE i i_1 i_2).v w.p)
  · have F : ∑ l∈range A.n,∑ j∈range (A.nf l),A.G.Ga w.p l (A.f l j) (A.f l j)≤2*∑ l∈range A.n,∑ j∈range (A.nf l),(2*l+1)*A.G.rd (A.f l j) (A.f l j) := by
      simp only [mul_sum,Grid.Gad]; refine sum_le_sum fun l hl => sum_le_sum fun j _ => ?_
      --> l : ℕ;  hl : l ∈ range A.n;  j : ℕ;  x✝ : j ∈ range (A.nf l)
      --> ⊢ ∑ m ∈ ms l, ((ga w.p) ((A.G.W ⟨l, m⟩) (A.f l j))) ((A.G.W ⟨l, m⟩) (A.f l j)) ≤ 2 * ((2 * ↑l + 1) * A.G.rd (A.f l j) (A.f l j))
      refine (sum_le_sum (g:=fun _ => 2*A.G.rd (A.f l j) (A.f l j)) fun m hm => (pauli w.st _).trans_eq ?_).trans_eq (by simp; /-> ⊢ (2 * ↑l + 1) * (2 * A.G.rd (A.f l j) (A.f l j)) = 2 * ((2 * ↑l + 1) * A.G.rd (A.f l j) (A.f l j)) -/ ring)
      --> m : ℕ;  hm : m ∈ ms l
      --> ⊢ 2 * (ip ((A.G.W ⟨l, m⟩) (A.f l j))) ((A.G.W ⟨l, m⟩) (A.f l j)) = 2 * A.G.rd (A.f l j) (A.f l j)
      have : (⟨l,m⟩:Ix)∈ix A.n := mix.2 ⟨mem_range.1 hl,hm⟩
      rw [A.G.Wi this this,if_pos rfl]
    simp only [m,a,b,fun l => cat2 (fun u v => A.G.Ga w.p l u v),sum_add_distrib] at H
    --> H : 0 ≤ … + (∑ x ∈ range A.n, ∑ j ∈ range A.P.nk, ((A.G.Ga w.p x) (A.v j x)) (A.yv x j) + (∑ x ∈ range A.n, ∑ j ∈ range (A.nu x), ((A.G.Ga w.p x) (A.u j x)) (A.yu x j) + ∑ x ∈ range A.n, ∑ j ∈ range (A.nf x), ((A.G.Ga w.p x) (A.f x j)) (A.f x j)))
    have e (F:ℕ → ℕ → ℝ) : ∑ l∈range A.n,∑ j∈range (A.nu l),F l j=∑ j∈range A.P.nk,∑ l∈range 2,F l j := by
      rw [← sum_subset (range_mono n2) fun l _ h => by rw [nu,if_neg (by simpa using h)]; rfl]; /-> ⊢ ∑ x ∈ range 2, ∑ j ∈ range (A.nu x), F x j = ∑ j ∈ range A.P.nk, ∑ l ∈ range 2, F l j -/ simp [sum_range_succ,nu,sum_add_distrib]
    rw [e,sum_comm (s:=range A.n)] at H
    --> H : 0 ≤ … + (∑ y ∈ range A.P.nk, ∑ x ∈ range A.n, ((A.G.Ga w.p x) (A.v y x)) (A.yv x y) + (∑ j ∈ range A.P.nk, ∑ l ∈ range 2, ((A.G.Ga w.p l) (A.u j l)) (A.yu l j) + …))
    have S : ∑ k∈range A.P.nk,(∑ c∈ix A.P.NL,ip (A.G.bt w.p 2 A.n (A.u k) (A.v k) (A.P.t k) c) (A.G.bt w.p 2 A.n (A.u k) (A.v k) (A.P.t k) c)+2*(∑ l∈range A.n,A.G.Ga w.p l (A.v k l) (A.yv l k)+∑ l∈range 2,A.G.Ga w.p l (A.u k l) (A.yu l k)))≤∑ k∈range A.P.nk,(∑ l∈range A.n,A.G.Ga w.p l (A.v k l) (A.P.Y A.G 2 A.u A.v k l)-∑ l∈range 2,A.G.Ga w.p l (A.u k l) (A.P.Y A.G A.n A.v A.u k l)+4*(A.t2 k*(A.UU k*A.VV k-A.UV k^2))) := by
      refine sum_le_sum fun k h => ?_
      --> k : ℕ;  h : k ∈ range A.P.nk  ⊢ (long)
      obtain ⟨a,b,c,d⟩ := hk k (mem_range.1 h)
      --> hF : ∀ (L a M : ℕ), (FF L a M).v w.p = if a < A.na then GG w.p (A.G.gf ⟨L, M⟩ (A.g L a)) ⋯ (c✝ L a) else (FE L (a - A.na) M).v w.p
      --> a : 0 < A.UU k;  b : A.UV k ^ 2 < A.UU k * A.VV k;  c : 0 ≤ A.th k;  d : A.th k ≤ 1  ⊢ (long)
      have := A.G.c3 w.st n2 A.P.NL _ _ a b c d (A.P.t k)
      have e1 (l) : A.yv l k=(1/2:ℝ)•A.P.Y A.G 2 A.u A.v k l-((1-A.t2 k)*A.UU k)•A.v k l := rfl
      have e2 (l) : A.yu l k=((A.t2 k-A.P.t k^2)*A.VV k)•A.u k l-(2*(A.t2 k-A.P.t k)*A.UV k)•A.v k l-(1/2:ℝ)•A.P.Y A.G A.n A.v A.u k l := rfl
      simp only [e1,e2,map_sub,map_smul,smul_eq_mul,sum_sub_distrib,← mul_sum,UU,UV,VV,t2]
      linear_combination this
    simp only [sum_add_distrib,sum_sub_distrib,← mul_sum] at S
    unfold C; /-> ⊢ -((∑ a ∈ range A.na, A.c a ^ 2) / 2 + 2 * ∑ k ∈ range A.P.nk, A.t2 k * (A.UU k * A.VV k - A.UV k ^ 2) + 2 * ∑ l ∈ range A.n, ∑ j ∈ range (A.nf l), (2 * ↑l + 1) * A.G.rd (A.f l j) (A.f l j)) ≤ … -/ linear_combination H+F+R/2+S/2
  --> x : Cf
  --> ⊢ ∑ i, w.lc A.G A.Z A.V0 i x + offd A.K x / 2 * w.f x ^ 2 = ∑ i, w.lc A.G A.Z A.V i x + 1 / 2 * ∑ i ∈ range A.P.NL, ∑ i_1 ∈ range A.na, ∑ i_2 ∈ ms i, ↑(GG w.p (A.G.gf ⟨i, i_2⟩ (A.g i i_1)) ⋯ (c i i_1)) x * ↑(GG w.p (A.G.gf ⟨i, i_2⟩ (A.g i i_1)) ⋯ (c i i_1)) x - (∑ a ∈ range A.na, A.c a ^ 2) / 2 * w.f x ^ 2
  let l y := ∑ L∈range A.P.NL,∑ a∈range A.na,∑ M∈ms L,c L a*A.G.gf ⟨L,M⟩ (A.g L a) y
  have e1 (y) : A.G.pc A.V ‖y-A.G.A‖=A.G.pc A.V0 ‖y-A.G.A‖-l y-A.K y y/2 := by
    obtain h|⟨i,h⟩ := A.G.cs ‖y-A.G.A‖
    --> h : A.G.out ‖y - A.G.A‖
    · simp [l,K,Grid.gf,A.G.pco h]
    --> i : ℕ;  h : A.G.cell i ‖y - A.G.A‖
    simp only [A.Kc h h,A.G.pcc h,Zd,V,l,Grid.gf]; congr 1
    --> ⊢ A.V0 i + ∑ a ∈ range A.na, A.c a * A.g 0 a i = A.V0 i - ∑ x ∈ range A.P.NL, ∑ x_1 ∈ range A.na, ∑ x_2 ∈ ms x, c x x_1 * (A.g x x_1 i * Y x x_2 ↑(dir (y - A.G.A)))
    rw [sum_eq_single_of_mem 0 (mem_range.2 n0) fun _ _ h => by simp [c,h]]
    --> ⊢ … = A.V0 i - ∑ x ∈ range A.na, ∑ x_1 ∈ ms 0, c 0 x * (A.g 0 x i * Y 0 x_1 ↑(dir (y - A.G.A)))
    simp [c,ms,mul_mul_mul_comm _ (Y 0 0 pole),Y0]
  have e2 : ∑ a∈range A.na,A.c a^2=∑ L∈range A.P.NL,∑ a∈range A.na,∑ M∈ms L,c L a^2 := by
    rw [sum_eq_single_of_mem 0 (mem_range.2 n0) fun _ _ h => by simp [c,h]]
    --> ⊢ ∑ a ∈ range A.na, A.c a ^ 2 = ∑ a ∈ range A.na, ∑ M ∈ ms 0, c 0 a ^ 2
    simp [c,ms,mul_pow,sq (Y _ _ _),Y0]
  have e3 (i) : w.lc A.G A.Z A.V i x=w.lc A.G A.Z A.V0 i x-(l (x i)+A.K (x i) (x i)/2)*w.f x^2 := by simp only [Wf.lc,e1]; /-> ⊢ A.G.pc 1 ‖x i - A.G.A‖ * (w.T i x / 2 - A.Z * (1 / ‖x i - A.G.A‖ * w.f x ^ 2)) + (A.G.pc A.V0 ‖x i - A.G.A‖ - l (x i) - A.K (x i) (x i) / 2) * w.f x ^ 2 = A.G.pc 1 ‖x i - A.G.A‖ * (w.T i x / 2 - A.Z * (1 / ‖x i - A.G.A‖ * w.f x ^ 2)) + A.G.pc A.V0 ‖x i - A.G.A‖ * w.f x ^ 2 - … -/ ring
  have e4 : ∑ L∈range A.P.NL,∑ a∈range A.na,∑ M∈ms L,(GG w.p _ (A.G.gb ⟨L,M⟩ (A.g L a)) (c L a)).1 x*(GG w.p _ (A.G.gb ⟨L,M⟩ (A.g L a)) (c L a)).1 x=(∑ i,∑ j,A.K (x i) (x j)+2*∑ i,l (x i)+∑ a∈range A.na,A.c a^2)*w.f x^2 := by
    simp only [e2,K,l,sum_comm (s:=univ) (t:=range _)]
    --> ⊢ … = (∑ x_1 ∈ range A.P.NL, ∑ x_2 ∈ range A.na, ∑ y ∈ range (2 * x_1 + 1), ∑ x_3, ∑ x_4, A.G.gf ⟨x_1, y⟩ (A.g x_1 x_2) (x x_3) * A.G.gf ⟨x_1, y⟩ (A.g x_1 x_2) (x x_4) + 2 * ∑ x_1 ∈ range A.P.NL, ∑ x_2 ∈ range A.na, ∑ y ∈ range (2 * x_1 + 1), ∑ x_3, c x_1 x_2 * A.G.gf ⟨x_1, y⟩ (A.g x_1 x_2) (x x_3) + ∑ L ∈ range A.P.NL, ∑ a ∈ range A.na, ∑ M ∈ ms L, c L a ^ 2) * w.f x ^ 2
    simp only [mul_sum (range _),← sum_add_distrib,sum_mul (range _)]
    --> ⊢ … = ∑ x_1 ∈ range A.P.NL, ∑ x_2 ∈ range A.na, ∑ i ∈ range (2 * x_1 + 1), (∑ x_3, ∑ x_4, A.G.gf ⟨x_1, i⟩ (A.g x_1 x_2) (x x_3) * A.G.gf ⟨x_1, i⟩ (A.g x_1 x_2) (x x_4) + 2 * ∑ x_3, c x_1 x_2 * A.G.gf ⟨x_1, i⟩ (A.g x_1 x_2) (x x_3) + c x_1 x_2 ^ 2) * w.f x ^ 2
    refine sc fun _ _ => sc fun _ _ => sc fun _ _ => ?_
    --> x✝⁴ : x✝⁵ ∈ range A.P.NL;  x✝² : x✝³ ∈ range A.na;  x✝ : x✝¹ ∈ ms x✝⁵
    --> ⊢ ↑(GG w.p (A.G.gf ⟨x✝⁵, x✝¹⟩ (A.g x✝⁵ x✝³)) ⋯ (c x✝⁵ x✝³)) x * ↑(GG w.p (A.G.gf ⟨x✝⁵, x✝¹⟩ (A.g x✝⁵ x✝³)) ⋯ (c x✝⁵ x✝³)) x = (∑ x_1, ∑ x_2, A.G.gf ⟨x✝⁵, x✝¹⟩ (A.g x✝⁵ x✝³) (x x_1) * A.G.gf ⟨x✝⁵, x✝¹⟩ (A.g x✝⁵ x✝³) (x x_2) + 2 * ∑ x_1, c x✝⁵ x✝³ * A.G.gf ⟨x✝⁵, x✝¹⟩ (A.g x✝⁵ x✝³) (x x_1) + c x✝⁵ x✝³ ^ 2) * w.f x ^ 2
    simp only [GG,Wf.p,← mul_sum,← sum_mul]; /-> ⊢ (∑ i, A.G.gf ⟨x✝⁵, x✝¹⟩ (A.g x✝⁵ x✝³) (x i) + c x✝⁵ x✝³) * w.f x * ((∑ i, A.G.gf ⟨x✝⁵, x✝¹⟩ (A.g x✝⁵ x✝³) (x i) + c x✝⁵ x✝³) * w.f x) = ((∑ i, A.G.gf ⟨x✝⁵, x✝¹⟩ (A.g x✝⁵ x✝³) (x i)) * ∑ i, A.G.gf ⟨x✝⁵, x✝¹⟩ (A.g x✝⁵ x✝³) (x i) + 2 * (c x✝⁵ x✝³ * ∑ i, A.G.gf ⟨x✝⁵, x✝¹⟩ (A.g x✝⁵ x✝³) (x i)) + c x✝⁵ x✝³ ^ 2) * w.f x ^ 2 -/ ring
  --> e4 : ∑ L ∈ range A.P.NL, ∑ a ∈ range A.na, ∑ M ∈ ms L, ↑(GG w.p (A.G.gf ⟨L, M⟩ (A.g L a)) ⋯ (c L a)) x * ↑(GG w.p (A.G.gf ⟨L, M⟩ (A.g L a)) ⋯ (c L a)) x = (∑ i, ∑ j, A.K (x i) (x j) + 2 * ∑ i, l (x i) + ∑ a ∈ range A.na, A.c a ^ 2) * w.f x ^ 2
  rw [e4]; simp only [e3,offd,sum_sub_distrib,← sum_mul,sum_add_distrib,← sum_div]; /-> ⊢ ∑ i, w.lc A.G A.Z A.V0 i x + (∑ i, ∑ j, A.K (x i) (x j) - ∑ i, A.K (x i) (x i)) / 2 * w.f x ^ 2 = ∑ i, w.lc A.G A.Z A.V0 i x - (∑ x_1, l (x x_1) + (∑ i, A.K (x i) (x i)) / 2) * w.f x ^ 2 + 1 / 2 * ((∑ i, ∑ j, A.K (x i) (x j) + 2 * ∑ x_1, l (x x_1) + ∑ a ∈ range A.na, A.c a ^ 2) * w.f x ^ 2) - … -/ ring
end Atm
lemma aene (i j:Fin 35) : ∀ᵐ x:Cf,i≠j → x i≠x j := by
  by_cases e:i=j
  --> e : i = j
  · simp [e]
  --> e : ¬i = j
  have := Measure.addHaar_submodule (volume : Measure Cf) (LinearMap.eqLocus (LinearMap.proj (R:=ℝ) i) (LinearMap.proj j : Cf →ₗ[ℝ] Space)) fun h => by
    --> h : (LinearMap.proj i).eqLocus (LinearMap.proj j) = ⊤  ⊢ False
    simpa [Ne.symm e,ee] using Submodule.eq_top_iff'.1 h (Pi.single i (ee 0))
  --> this : volume ↑((LinearMap.proj i).eqLocus (LinearMap.proj j)) = 0
  exact (measure_eq_zero_iff_ae_notMem.1 this).mono fun x h _ => h
def mf (n:ℕ) (s:ℝ) (w q:Sq) (t:ℝ) := ∑ j∈range n,q j*Ph (s+w j) (t^2)
def dd (n:ℕ) (w q r:Sq) (u:ℝ) := ∑ i∈range n,∑ j∈range n,q i*r j*Ph (w i+w j) u
def mfz (n:ℕ) (w q r t:Sq) (k:ℕ) (z:Space) := ∑ j:Fin n,-q j*gs (w j+(t k+t (k+1))/2/2) A0 z+∑ j:Fin n,-r j*gs (w j+(t k+t (k+1))/2/2) A1 z
def hq (K:ℕ) (s:ℝ) (t:Sq) (m:ℕ → Space → ℝ) (A:Space) (R:ℝ) (x:Cf) := ∑ k∈range K,4*Real.pi^2*(t (k+1)-t k)*bi R fun u z => (∑ i,gs (s+(t k+t (k+1))/2/2) (x i) (A+u•z.1)+m k (A+u•z.1))^2
lemma onsager {n s w} (q r) (hs:0<s) (hw:∀ j<n,0<w j) (K) (t:Sq) (t0:∀ k,0≤t k) (tm:∀ k,t k≤t (k+1)) {R S} (R0:0<R) (S0:0<S) (dj:R+S<5.327) (x:Cf) : (hq K s t (mfz n w q r t) A0 R x+hq K s t (mfz n w q r t) A1 S x)/2+∑ i,(mf n s w q ‖x i-A0‖+mf n s w r ‖x i-A1‖)-((dd n w q q 0+dd n w r r 0+dd n w q r (5.327^2)+dd n w r q (5.327^2))/2+35/2*Ph (s+s) 0)≤offd (fun x y => Ph (s+s) (‖x-y‖^2)) x/2 := by
  obtain ⟨e,he,this⟩ := heat (ι:=Fin 35⊕Fin n⊕Fin n) (Sum.elim (fun _ => 1) (Sum.elim (-q ·) (-r ·))) (Sum.elim (fun _ => s) (Sum.elim (w ·) (w ·))) (Sum.elim x (Sum.elim (fun _ => A0) fun _ => A1)) (by rintro (i|i|i); exacts [hs,hw _ i.2,hw _ i.2]) t t0 tm K
  --> e : Sq
  --> he : ∀ (k : ℕ), HI (fun z => (∑ i, Sum.elim (fun x => 1) (Sum.elim (fun x => -q ↑x) fun x => -r ↑x) i * gs (Sum.elim (fun x => s) (Sum.elim (fun x => w ↑x) fun x => w ↑x) i + (t k + t (k + 1)) / 2 / 2) (Sum.elim x (Sum.elim (fun x => A0) fun x => A1) i) z) ^ 2) (e k)
  have b : hq K s t (mfz n w q r t) A0 R x+hq K s t (mfz n w q r t) A1 S x≤∑ k∈range K,Real.pi*(t (k+1)-t k)*e k := by
    rw [hq,hq,← sum_add_distrib]; refine sum_le_sum fun k _ => ?_
    --> k : ℕ;  x✝ : k ∈ range K
    --> ⊢ ((4 * Real.pi ^ 2 * (t (k + 1) - t k) * bi R fun u z => (∑ i, gs (s + (t k + t (k + 1)) / 2 / 2) (x i) (A0 + u • ↑z) + mfz n w q r t k (A0 + u • ↑z)) ^ 2) + 4 * Real.pi ^ 2 * (t (k + 1) - t k) * bi S fun u z => (∑ i, gs (s + (t k + t (k + 1)) / 2 / 2) (x i) (A1 + u • ↑z) + mfz n w q r t k (A1 + u • ↑z)) ^ 2) ≤ Real.pi * (t (k + 1) - t k) * e k
    have b := bib2 R0 S0 dj (he k)
    simp only [Fintype.sum_sum_type,Sum.elim_inl,Sum.elim_inr,one_mul] at b
    unfold mfz; linear_combination Real.pi*mul_le_mul_of_nonneg_left b (sub_nonneg.2 (tm k))
  simp only [Fintype.sum_sum_type,Sum.elim_inl,Sum.elim_inr,sum_add_distrib,norm_sub_rev _ A0,dA] at this
  simp [sum_comm (s:=(univ:Finset (Fin n))) (t:=(univ:Finset (Fin 35))),add_comm (w _) s,norm_sub_rev A0,norm_sub_rev A1] at this
  simp [offd,mf,dd,sum_range,sum_add_distrib]; linarith
lemma offs (K x) : offd K x=∑ i,∑ j∈univ.erase i,K (x i) (x j) := by simp [offd]
lemma lower (w:Wf) (A B:Atm) {K n s wd q r} {t:Sq} {ca cb:ℝ} (t0:∀ k,0≤t k) (tm:∀ k,t k≤t (k+1)) (ga:A.Good (fun x => hq K s t (mfz n wd q r t) A0 A.G.R x+ca) w) (gb:B.Good (fun x => hq K s t (mfz n wd q r t) A1 B.G.R x+cb) w) (a0:A.G.A=A0) (b0:B.G.A=A1) (za:A.Z=19) (zb:B.Z=16)
    (dj:A.G.r A.G.n+B.G.r B.G.n<5.327) (fa fb:Sq) (m:ℝ) (hs:0<s) (hw:∀ j<n,0<wd j)
    (f0:∀ i,0≤fa i) (f1:∀ i,0≤fb i)
    (ka:∀ x y i j,x≠y → A.G.cell i ‖x-A0‖ → A.G.cell j ‖y-A0‖ → A.K x y≤ws (s+s) (‖x-y‖^2)+fa i+fa j)
    (kb:∀ x y i j,x≠y → B.G.cell i ‖x-A1‖ → B.G.cell j ‖y-A1‖ → B.K x y≤ws (s+s) (‖x-y‖^2)+fb i+fb j)
    (va:∀ i t u,A.G.cell i t → |u-5.327|≤t → A.V0 i ≤ mf n s wd q t+(mf n s wd r u-16/u)-34*fa i-m)
    (vb:∀ i t u,B.G.cell i t → |u-5.327|≤t → B.V0 i ≤ mf n s wd r t+(mf n s wd q u-19/u)-34*fb i-m)
    (vo:∀ t u,A.G.r A.G.n<t → B.G.r B.G.n<u → m≤(mf n s wd q t-19/t)+(mf n s wd r u-16/u)) :
    35*m+304/5.327-((dd n wd q q 0+dd n wd r r 0+dd n wd q r (5.327^2)+dd n wd r q (5.327^2))/2+35/2*Ph (s+s) 0)-A.C-B.C-(ca+cb)/2≤Mo.energy w.f := by
  have O := onsager q r hs hw K t t0 tm A.G.R0 B.G.R0 dj
  --> O : ∀ (x : Cf), (hq K s t (mfz n wd q r t) A0 A.G.R x + hq K s t (mfz n wd q r t) A1 B.G.R x) / 2 + ∑ i, (mf n s wd q ‖x i - A0‖ + mf n s wd r ‖x i - A1‖) - ((dd n wd q q 0 + dd n wd r r 0 + dd n wd q r (5.327 ^ 2) + dd n wd r q (5.327 ^ 2)) / 2 + 35 / 2 * Ph (s + s) 0) ≤ offd (fun x y => Ph (s + s) (‖x - y‖ ^ 2)) x / 2
  generalize (dd n wd q q 0+_+_+_)/2+35/2*Ph (s+s) 0=D at O ⊢
  --> D : ℝ;  O : ∀ (x : Cf), … - D ≤ …
  --> ⊢ 35 * m + 304 / 5.327 - D - A.C - B.C - (ca + cb) / 2 ≤ Mo.energy w.f
  obtain ⟨Sa,qa,ea,la,ha⟩ := ga; obtain ⟨Sb,qb,eb,lb,hb⟩ := gb
  --> Sa : Cf → ℝ;  qa : ∀ (x : Cf), Sa x ≤ (fun x => hq K s t (mfz n wd q r t) A0 A.G.R x + ca) x;  ea : ℝ
  --> la : -A.C ≤ ea
  --> ha : HI (fun x => ∑ i, w.lc A.G A.Z A.V0 i x + offd A.K x / 2 * w.f x ^ 2 + Sa x / 2 * w.f x ^ 2) ea
  --> Sb : Cf → ℝ;  qb : ∀ (x : Cf), Sb x ≤ (fun x => hq K s t (mfz n wd q r t) A1 B.G.R x + cb) x;  eb : ℝ
  --> lb : -B.C ≤ eb
  --> hb : HI (fun x => ∑ i, w.lc B.G B.Z B.V0 i x + offd B.K x / 2 * w.f x ^ 2 + Sb x / 2 * w.f x ^ 2) eb
  have H := (ha.add hb).add (w.nm.mul (35*m+304/5.327-D-(ca+cb)/2))
  --> H : HI (fun x => ∑ i, w.lc A.G A.Z A.V0 i x + offd A.K x / 2 * w.f x ^ 2 + Sa x / 2 * w.f x ^ 2 + (∑ i, w.lc B.G B.Z B.V0 i x + offd B.K x / 2 * w.f x ^ 2 + Sb x / 2 * w.f x ^ 2) + (35 * m + 304 / 5.327 - D - (ca + cb) / 2) * w.f x ^ 2) (ea + eb + (35 * m + 304 / 5.327 - D - (ca + cb) / 2) * 1)
  refine le_trans (by rw [H.2]; linarith) (integral_mono_ae H.1 w.ei ?_)
  --> ⊢ (fun x => ∑ i, w.lc A.G A.Z A.V0 i x + offd A.K x / 2 * w.f x ^ 2 + Sa x / 2 * w.f x ^ 2 + (∑ i, w.lc B.G B.Z B.V0 i x + offd B.K x / 2 * w.f x ^ 2 + Sb x / 2 * w.f x ^ 2) + (35 * m + 304 / 5.327 - D - (ca + cb) / 2) * w.f x ^ 2) ≤ᵐ[volume] fun x => kinetic Mo.mass w.f x + Mo.potential x * w.f x ^ 2
  have t0 (y:Space) : |‖y-A1‖-5.327|≤‖y-A0‖ := by simpa [dA] using abs_norm_sub_norm_le (y-A1) (A0-A1)
  have t1 (y:Space) : |‖y-A0‖-5.327|≤‖y-A1‖ := by simpa [norm_sub_rev A1,dA] using abs_norm_sub_norm_le (y-A0) (A1-A0)
  have d {y i} (h:A.G.cell i ‖y-A0‖) : B.G.out ‖y-A1‖ := .inr (by linarith [A.G.cle h,(abs_le.1 (t0 y)).1])
  have pp (G:Grid) {f:Sq} (h:∀ i,0≤f i) (t) : 0≤G.pc f t := sum_nonneg fun i _ => Set.indicator_nonneg (fun _ _ => h i) _
  let F y := A.G.pc fa ‖y-A0‖+B.G.pc fb ‖y-A1‖
  have K (x y) (e:x≠y) : A.K x y+B.K x y+Ph (s+s) (‖x-y‖^2)≤1/‖x-y‖+F x+F y := by
    suffices A.K x y+B.K x y≤ws (s+s) (‖x-y‖^2)+F x+F y by rw [ws,Real.sqrt_sq (norm_nonneg _)] at this; /-> this : A.K x y + B.K x y ≤ 1 / ‖x - y‖ - Ph (s + s) (‖x - y‖ ^ 2) + F x + F y -/ linarith
    have := ws0 (s+s) (pow_pos (norm_sub_pos_iff.2 e) 2)
    --> this : 0 ≤ ws (s + s) (‖x - y‖ ^ 2)
    have := pp A.G f0 ‖x-A0‖; have := pp A.G f0 ‖y-A0‖; have := pp B.G f1 ‖x-A1‖; have := pp B.G f1 ‖y-A1‖
    --> this✝² : 0 ≤ A.G.pc fa ‖x - A0‖;  this✝¹ : 0 ≤ A.G.pc fa ‖y - A0‖;  this✝ : 0 ≤ B.G.pc fb ‖x - A1‖
    --> this : 0 ≤ B.G.pc fb ‖y - A1‖
    have oa := @Atm.Ko A x y; have ob := @Atm.Ko B x y; rw [a0] at oa; rw [b0] at ob
    --> oa : A.G.out ‖x - A0‖ ∨ A.G.out ‖y - A0‖ → A.K x y = 0
    --> ob : B.G.out ‖x - A1‖ ∨ B.G.out ‖y - A1‖ → B.K x y = 0
    dsimp only [F]
    --> ⊢ A.K x y + B.K x y ≤ ws (s + s) (‖x - y‖ ^ 2) + (A.G.pc fa ‖x - A0‖ + B.G.pc fb ‖x - A1‖) + (A.G.pc fa ‖y - A0‖ + B.G.pc fb ‖y - A1‖)
    obtain h|⟨i,h⟩ := A.G.cs ‖x-A0‖
    --> h : A.G.out ‖x - A0‖
    · rw [oa (.inl h)]
      --> ⊢ 0 + B.K x y ≤ …
      obtain h|⟨i,h⟩ := B.G.cs ‖x-A1‖; /-> h : B.G.out ‖x - A1‖ -/ linarith [ob (.inl h)]
      --> i : ℕ;  h : B.G.cell i ‖x - A1‖
      obtain k|⟨j,k⟩ := B.G.cs ‖y-A1‖; /-> k : B.G.out ‖y - A1‖ -/ linarith [ob (.inr k)]
      --> j : ℕ;  k : B.G.cell j ‖y - A1‖
      linarith [kb x y i j e h k,B.G.pcc h fb,B.G.pcc k fb]
    --> i : ℕ;  h : A.G.cell i ‖x - A0‖
    rw [ob (.inl (d h))]
    --> ⊢ A.K x y + 0 ≤ …
    obtain k|⟨j,k⟩ := A.G.cs ‖y-A0‖; /-> k : A.G.out ‖y - A0‖ -/ linarith [oa (.inr k)]
    --> j : ℕ;  k : A.G.cell j ‖y - A0‖
    linarith [ka x y i j e h k,A.G.pcc h fa,A.G.pcc k fa]
  have ne (c:Space) : ∀ᵐ x:Cf,∀ i,x i≠c := ae_all_iff.2 fun i => Measure.ae_eval_ne (fun _:Fin 35 => (volume : Measure Space)) i c
  filter_upwards [ae_all_iff.2 fun i => ae_all_iff.2 (aene i),ne A0,ne A1] with x h2 h0 h1
  --> x : Fin 35 → Space;  h2 : ∀ (i i_1 : Fin 35), i ≠ i_1 → x i ≠ x i_1;  h0 : ∀ (i : Fin 35), x i ≠ A0
  --> h1 : ∀ (i : Fin 35), x i ≠ A1
  --> ⊢ ∑ i, w.lc A.G A.Z A.V0 i x + offd A.K x / 2 * w.f x ^ 2 + Sa x / 2 * w.f x ^ 2 + (∑ i, w.lc B.G B.Z B.V0 i x + offd B.K x / 2 * w.f x ^ 2 + Sb x / 2 * w.f x ^ 2) + (35 * m + 304 / 5.327 - D - (ca + cb) / 2) * w.f x ^ 2 ≤ kinetic Mo.mass w.f x + Mo.potential x * w.f x ^ 2
  have V (i) : w.lc A.G A.Z A.V0 i x+w.lc B.G B.Z B.V0 i x≤w.T i x/2+(mf n s wd q ‖x i-A0‖+mf n s wd r ‖x i-A1‖-vn (x i)-34*F (x i)-m)*w.f x^2 := by
    simp only [Wf.lc,a0,b0,za,zb,F,vn]
    --> ⊢ A.G.pc 1 ‖x i - A0‖ * (w.T i x / 2 - 19 * (1 / ‖x i - A0‖ * w.f x ^ 2)) + A.G.pc A.V0 ‖x i - A0‖ * w.f x ^ 2 + (B.G.pc 1 ‖x i - A1‖ * (w.T i x / 2 - 16 * (1 / ‖x i - A1‖ * w.f x ^ 2)) + B.G.pc B.V0 ‖x i - A1‖ * w.f x ^ 2) ≤ w.T i x / 2 + (… - (19 * (1 / ‖x i - A0‖) + 16 * (1 / ‖x i - A1‖)) - 34 * (A.G.pc fa ‖x i - A0‖ + B.G.pc fb ‖x i - A1‖) - m) * w.f x ^ 2
    obtain h|⟨j,h⟩ := A.G.cs ‖x i-A0‖
    --> h : A.G.out ‖x i - A0‖
    · obtain k|⟨j,k⟩ := B.G.cs ‖x i-A1‖
      --> k : B.G.out ‖x i - A1‖
      · simp only [A.G.pco h,B.G.pco k]
        --> ⊢ 0 * … + 0 * w.f x ^ 2 + (0 * … + 0 * w.f x ^ 2) ≤ w.T i x / 2 + (… - 34 * (0 + 0) - m) * w.f x ^ 2
        have : 0≤w.T i x := by unfold Wf.T; /-> ⊢ 0 ≤ ∑ k, pd i k w.f x ^ 2 -/ positivity
        linear_combination this/2+w.f x^2*vo _ _ (h.resolve_left (norm_sub_pos_iff.2 (h0 i)).not_ge) (k.resolve_left (norm_sub_pos_iff.2 (h1 i)).not_ge)
      --> j : ℕ;  k : B.G.cell j ‖x i - A1‖
      simp only [A.G.pco h,B.G.pcc k,Pi.one_apply]; /-> ⊢ 0 * … + 0 * w.f x ^ 2 + (1 * … + B.V0 j * w.f x ^ 2) ≤ w.T i x / 2 + (… - 34 * (0 + fb j) - m) * w.f x ^ 2 -/ linear_combination w.f x^2*vb _ _ _ k (t1 _)
    --> j : ℕ;  h : A.G.cell j ‖x i - A0‖
    simp only [A.G.pcc h,B.G.pco (d h),Pi.one_apply]; /-> ⊢ 1 * … + A.V0 j * w.f x ^ 2 + (0 * … + 0 * w.f x ^ 2) ≤ w.T i x / 2 + (… - 34 * (fa j + 0) - m) * w.f x ^ 2 -/ linear_combination w.f x^2*va _ _ _ h (t0 _)
  clear_value F
  have V := sum_le_sum (s:=univ) fun i _ => V i
  --> V : ∑ i, (w.lc A.G A.Z A.V0 i x + w.lc B.G B.Z B.V0 i x) ≤ ∑ i, (w.T i x / 2 + …)
  have K := sum_le_sum (s:=univ) fun i _ => sum_le_sum (s:=univ.erase i) fun j h => K _ _ (h2 i j (ne_of_mem_erase h).symm)
  --> O : ∀ (x : Cf), (hq K✝¹ s t (mfz n wd q r t) A0 A.G.R x + hq K✝¹ s t (mfz n wd q r t) A1 B.G.R x) / 2 + … - D ≤ …
  --> qa : ∀ (x : Cf), Sa x ≤ (fun x => hq K✝¹ s t (mfz n wd q r t) A0 A.G.R x + ca) x
  --> qb : ∀ (x : Cf), Sb x ≤ (fun x => hq K✝¹ s t (mfz n wd q r t) A1 B.G.R x + cb) x
  --> K : ∑ i, ∑ i_1 ∈ univ.erase i, (A.K (x i) (x i_1) + B.K (x i) (x i_1) + Ph (s + s) (‖x i - x i_1‖ ^ 2)) ≤ ∑ i, ∑ i_1 ∈ univ.erase i, (1 / ‖x i - x i_1‖ + F (x i) + F (x i_1))
  have O := O x
  --> O : (hq K✝¹ s t (mfz n wd q r t) A0 A.G.R x + hq K✝¹ s t (mfz n wd q r t) A1 B.G.R x) / 2 + ∑ i, (mf n s wd q ‖x i - A0‖ + mf n s wd r ‖x i - A1‖) - D ≤ offd (fun x y => Ph (s + s) (‖x - y‖ ^ 2)) x / 2
  simp only [sum_erase_eq_sub (mem_univ _),sum_add_distrib,sum_sub_distrib,← sum_mul,← mul_sum,← sum_div _ _ (2:ℝ),sum_const,card_univ,Fintype.card_fin,nsmul_eq_mul,sub_self,norm_zero,div_zero,offd,kin,pot,Wf.T,Nat.cast_ofNat] at V K O ⊢
  --> V : ∑ x_1, w.lc A.G A.Z A.V0 x_1 x + ∑ x_1, w.lc B.G B.Z B.V0 x_1 x ≤ (∑ i, ∑ k, pd i k w.f x ^ 2) / 2 + (∑ x_1, mf n s wd q ‖x x_1 - A0‖ + ∑ x_1, mf n s wd r ‖x x_1 - A1‖ - ∑ x_1, vn (x x_1) - 34 * ∑ i, F (x i) - 35 * m) * w.f x ^ 2
  --> K : ∑ x_1, ∑ x_2, A.K (x x_1) (x x_2) + ∑ x_1, ∑ x_2, B.K (x x_1) (x x_2) + ∑ x_1, ∑ x_2, Ph (s + s) (‖x x_1 - x x_2‖ ^ 2) - (∑ x_1, A.K (x x_1) (x x_1) + ∑ x_1, B.K (x x_1) (x x_1) + 35 * Ph (s + s) (0 ^ 2)) ≤ ∑ x_1, ∑ x_2, 1 / ‖x x_1 - x x_2‖ + 35 * ∑ x_1, F (x x_1) + 35 * ∑ x_1, F (x x_1) - (35 * 0 + ∑ x_1, F (x x_1) + ∑ x_1, F (x x_1))
  --> O : … + (∑ x_1, mf n s wd q ‖x x_1 - A0‖ + ∑ x_1, mf n s wd r ‖x x_1 - A1‖) - D ≤ (∑ x_1, ∑ x_2, Ph (s + s) (‖x x_1 - x x_2‖ ^ 2) - 35 * Ph (s + s) (0 ^ 2)) / 2
  --> ⊢ ∑ i, w.lc A.G A.Z A.V0 i x + (∑ i, ∑ j, A.K (x i) (x j) - ∑ i, A.K (x i) (x i)) / 2 * w.f x ^ 2 + Sa x / 2 * w.f x ^ 2 + (∑ i, w.lc B.G B.Z B.V0 i x + (∑ i, ∑ j, B.K (x i) (x j) - ∑ i, B.K (x i) (x i)) / 2 * w.f x ^ 2 + Sb x / 2 * w.f x ^ 2) + … ≤ 1 / 2 * ∑ i, ∑ k, pd i k w.f x ^ 2 + (1 / 2 * ∑ i, ∑ j, 1 / ‖x i - x j‖ - ∑ i, vn (x i) + 304 / 5.327) * w.f x ^ 2
  linear_combination V+w.f x^2*(K/2+O+qa x/2+qb x/2)
def lo (n:ℕ) (s:ℝ) (w q:Sq) (a b:ℝ) := ∑ j∈range n,q j*Ph (s+w j) ((if 0≤q j then b else a)^2)
lemma lol (n s w q) {a b t:ℝ} (h:0≤a) (k:a≤t) (l:t≤b) : lo n s w q a b ≤ mf n s w q t := sum_le_sum fun j _ => by
  --> ⊢ q j * Ph (s + w j) ((if 0 ≤ q j then b else a) ^ 2) ≤ q j * Ph (s + w j) (t ^ 2)
  have := h.trans k
  --> this : 0 ≤ t
  split_ifs with e
  --> e : 0 ≤ q j  ⊢ q j * Ph (s + w j) (b ^ 2) ≤ q j * Ph (s + w j) (t ^ 2)
  · exact mul_le_mul_of_nonneg_left (Pha _ (by gcongr)) e
  --> e : ¬0 ≤ q j  ⊢ q j * Ph (s + w j) (a ^ 2) ≤ q j * Ph (s + w j) (t ^ 2)
  exact mul_le_mul_of_nonpos_left (Pha _ (by gcongr)) (not_le.1 e).le
lemma cover (f:Sq) {t} (n) (a:f 0≤t) (b:t≤f (n+1)) : ∃ i<n+1,f i≤t ∧ t≤f (i+1) := by
  induction n with
  --> b : t ≤ f (0 + 1)  ⊢ ∃ i < 0 + 1, f i ≤ t ∧ t ≤ f (i + 1)
  | zero => exact ⟨0,by omega,a,b⟩
  --> ih : t ≤ f (n + 1) → ∃ i < n + 1, f i ≤ t ∧ t ≤ f (i + 1);  b : t ≤ f (n + 1 + 1)
  --> ⊢ ∃ i < n + 1 + 1, f i ≤ t ∧ t ≤ f (i + 1)
  | succ n ih => rcases le_total t (f (n+1)) with h|h; exact (ih h).imp fun i k => ⟨by omega,k.2⟩; /-> h : f (n + 1) ≤ t -/ exact ⟨n+1,by omega,h,b⟩
section
open Polynomial
lemma tay (t:ℝ) (c:ℕ → Sq) (hc:∀ l j:ℕ,c l j=if l=0 then (if j=0 then 1 else 0) else ((2*l-1)*(t*c (l-1) j+(if j=0 then 0 else c (l-1) (j-1)))-(l-1)*c (l-2) j)/l) (n l) (hl:l<n+2) {s h:ℝ} (hs:|s|≤h) :
    |(Lg l).eval (t+s)-c l 0-c l 1*s|≤∑ j∈range n,|c l (j+2)| *h^(j+2) := by
  have z (l) : ∀ j,l<j → c l j=0 := by
    induction' l using Nat.strong_induction_on with l ih
    --> ih : ∀ m < l, ∀ (j : ℕ), m < j → c m j = 0
    intro j h; rw [hc]; by_cases e:l=0
    --> hs : |s| ≤ h✝;  j : ℕ;  h : l < j;  e : l = 0
    --> ⊢ (if l = 0 then if j = 0 then 1 else 0 else ((2 * ↑l - 1) * (t * c (l - 1) j + if j = 0 then 0 else c (l - 1) (j - 1)) - (↑l - 1) * c (l - 2) j) / ↑l) = 0
    · simp [e]; /-> ⊢ ¬j = 0 -/ omega
    --> hs : |s| ≤ h✝;  j : ℕ;  h : l < j;  e : ¬l = 0
    --> ⊢ (if l = 0 then if j = 0 then 1 else 0 else ((2 * ↑l - 1) * (t * c (l - 1) j + if j = 0 then 0 else c (l - 1) (j - 1)) - (↑l - 1) * c (l - 2) j) / ↑l) = 0
    simp [e,ih (l-1) (by omega) j (by omega),ih (l-1) (by omega) (j-1) (by omega),ih (l-2) (by omega) j (by omega)]
  have e : ∀ n,l<n → (Lg l).eval (t+s)=∑ j∈range n,c l j*s^j := by
    clear hl
    induction' l using Nat.strong_induction_on with l ih
    --> ih : ∀ m < l, ∀ (n : ℕ), m < n → eval (t + s) (Lg m) = ∑ j ∈ range n, c m j * s ^ j
    rintro (_|n) h; /-> hs : |s| ≤ h✝;  h : l < 0  ⊢ eval (t + s) (Lg l) = ∑ j ∈ range 0, c l j * s ^ j -/ omega
    --> hs : |s| ≤ h✝;  h : l < n + 1  ⊢ eval (t + s) (Lg l) = ∑ j ∈ range (n + 1), c l j * s ^ j
    rcases l with _|l
    --> ih : ∀ m < 0, ∀ (n : ℕ), m < n → eval (t + s) (Lg m) = ∑ j ∈ range n, c m j * s ^ j;  h : 0 < n + 1
    --> ⊢ eval (t + s) (Lg 0) = ∑ j ∈ range (n + 1), c 0 j * s ^ j
    · simp [hc 0,Lg]
    --> ih : ∀ m < l + 1, ∀ (n : ℕ), m < n → eval (t + s) (Lg m) = ∑ j ∈ range n, c m j * s ^ j
    --> h : l + 1 < n + 1  ⊢ eval (t + s) (Lg (l + 1)) = ∑ j ∈ range (n + 1), c (l + 1) j * s ^ j
    have a := ih l (by omega) n (by omega); have b := ih l (by omega) (n+1) (by omega); have d := ih (l-1) (by omega) (n+1) (by omega)
    --> a : eval (t + s) (Lg l) = ∑ j ∈ range n, c l j * s ^ j
    --> b : eval (t + s) (Lg l) = ∑ j ∈ range (n + 1), c l j * s ^ j
    --> d : eval (t + s) (Lg (l - 1)) = ∑ j ∈ range (n + 1), c (l - 1) j * s ^ j
    trans ((2*l+1)*(t*(Lg l).eval (t+s)+s*(Lg l).eval (t+s))-l*(Lg (l-1)).eval (t+s))/(l+1)
    --> ⊢ eval (t + s) (Lg (l + 1)) = ((2 * ↑l + 1) * (t * eval (t + s) (Lg l) + s * eval (t + s) (Lg l)) - ↑l * eval (t + s) (Lg (l - 1))) / (↑l + 1)
    · field_simp; /-> ⊢ eval (t + s) (Lg (l + 1)) * (↑l + 1) = (t + s) * (2 * ↑l + 1) * eval (t + s) (Lg l) - ↑l * eval (t + s) (Lg (l - 1)) -/ linarith [Lt l (t+s)]
    --> ⊢ ((2 * ↑l + 1) * (t * eval (t + s) (Lg l) + s * eval (t + s) (Lg l)) - ↑l * eval (t + s) (Lg (l - 1))) / (↑l + 1) = …
    nth_rw 1 [b]; rw [a,d]; simp only [mul_sum]
    --> ⊢ ((2 * ↑l + 1) * (∑ i ∈ range (n + 1), t * (c l i * s ^ i) + ∑ i ∈ range n, s * (c l i * s ^ i)) - ∑ i ∈ range (n + 1), ↑l * (c (l - 1) i * s ^ i)) / (↑l + 1) = …
    rw [show ∑ j∈range n,s*(c l j*s^j)=∑ j∈range (n+1),(if j=0 then 0 else c l (j-1))*s^j by simp [sum_range_succ']; /-> ⊢ ∑ j ∈ range n, s * (c l j * s ^ j) = ∑ x ∈ range n, c l x * s ^ (x + 1) -/ srng]
    --> ⊢ ((2 * ↑l + 1) * (… + ∑ j ∈ range (n + 1), (if j = 0 then 0 else c l (j - 1)) * s ^ j) - …) / (↑l + 1) = …
    simp only [← sum_add_distrib,mul_sum,← sum_sub_distrib,sum_div]; refine sc fun j _ => ?_
    --> j : ℕ;  x✝ : j ∈ range (n + 1)
    --> ⊢ ((2 * ↑l + 1) * (t * (c l j * s ^ j) + …) - ↑l * (c (l - 1) j * s ^ j)) / (↑l + 1) = c (l + 1) j * s ^ j
    rw [hc (l+1),if_neg l.succ_ne_zero,show l+1-2=l-1 by omega]; push_cast; /-> ⊢ … = ((2 * (↑l + 1) - 1) * (t * c l j + if j = 0 then 0 else c l (j - 1)) - (↑l + 1 - 1) * c (l - 1) j) / (↑l + 1) * s ^ j -/ ring
  rw [e _ hl,sum_range_succ',sum_range_succ']; simp only [pow_zero,mul_one,zero_add,pow_one,add_sub_cancel_right]
  --> ⊢ |∑ k ∈ range n, c l (k + 1 + 1) * s ^ (k + 1 + 1)| ≤ ∑ j ∈ range n, |c l (j + 2)| * h ^ (j + 2)
  refine (abs_sum_le_sum_abs _ _).trans (sum_le_sum fun j _ => ?_); rw [abs_mul,abs_pow]; /-> j : ℕ;  x✝ : j ∈ range n  ⊢ |c l (j + 1 + 1)| * |s| ^ (j + 1 + 1) ≤ |c l (j + 2)| * h ^ (j + 2) -/ gcongr
end
def d2 (a b t:ℝ) := a*a+b*b-2*(a*b)*t
lemma am {a x h:ℝ} (k:|x|≤h) : a*x≤|a| *h := (le_abs_self _).trans (by rw [abs_mul]; gcongr)
lemma corner {R S t s h e f a b B K K0 K1 X:ℝ} (hs:|s|≤h) (he:|e|≤a) (hf:|f|≤b) (ht:|t+s|≤1) (hB:0≤B) (hK:K≤K0+K1*s)
    (H:K0+|K1-2*(R*S)*B| *h+B*(d2 R S t+(2*(a*(|R-S*t|+|S| *h)+b*(|S-R*t|+|R| *h))+(a+b)^2))≤X) : K+B*d2 (R+e) (S+f) (t+s)≤X := by
  have u (R S e a:ℝ) (he:|e|≤a) : e*(R-S*t-S*s)≤a*(|R-S*t|+|S| *h) := by
    have := (abs_nonneg _).trans he
    --> this : 0 ≤ a
    refine (le_abs_self _).trans ?_; rw [abs_mul]; gcongr; refine (abs_sub _ _).trans ?_; rw [abs_mul]; /-> ⊢ |R - S * t| + |S| * |s| ≤ |R - S * t| + |S| * h -/ gcongr
  have v : d2 e f (t+s)≤(a+b)^2 := by
    have k := am (a:=-(e*f)) ht; rw [abs_neg,abs_mul] at k
    --> k : -(e * f) * (t + s) ≤ |e| * |f| * 1
    have : (|e|+|f|)^2≤(a+b)^2 := by gcongr
    unfold d2; /-> ⊢ e * e + f * f - 2 * (e * f) * (t + s) ≤ (a + b) ^ 2 -/ linarith [sq_abs e,sq_abs f]
  unfold d2 at *
  --> H : K0 + |K1 - 2 * (R * S) * B| * h + B * (R * R + S * S - 2 * (R * S) * t + …) ≤ X
  --> v : e * e + f * f - 2 * (e * f) * (t + s) ≤ (a + b) ^ 2
  --> ⊢ K + B * ((R + e) * (R + e) + (S + f) * (S + f) - 2 * ((R + e) * (S + f)) * (t + s)) ≤ X
  linear_combination H+hK+am (a:=K1-2*(R*S)*B) hs+B*(2*u R S e a he+2*u S R f b hf+v)
def mixx (t a b:ℝ) := (1-t)*a+t*b
lemma cvx {p B K K' R R' S t e X:ℝ} (h:0≤p) (k:p≤1) (hB:0≤B) (a:K+B*d2 (R+e) S t≤X) (b:K'+B*d2 (R'+e) S t≤X) : mixx p K K'+B*d2 S (mixx p R R'+e) t≤X := by
  rw [← sub_nonneg] at k; unfold d2 mixx at *
  --> k : 0 ≤ 1 - p;  a : K + B * ((R + e) * (R + e) + S * S - 2 * ((R + e) * S) * t) ≤ X
  --> b : K' + B * ((R' + e) * (R' + e) + S * S - 2 * ((R' + e) * S) * t) ≤ X
  --> ⊢ (1 - p) * K + p * K' + B * (S * S + ((1 - p) * R + p * R' + e) * ((1 - p) * R + p * R' + e) - 2 * (S * ((1 - p) * R + p * R' + e)) * t) ≤ X
  linear_combination (1-p)*a+p*b+B*p*(1-p)*sq_nonneg (R-R')
lemma d2e (x y:Space) : ‖x-y‖^2=d2 ‖x‖ ‖y‖ (dot (dir x) (dir y)) := by
  have (x y:Sp) (a b:ℝ) : ‖a•x.1-b•y.1‖^2=d2 a b (dot x y) := by
    have p := dsp x; have q := dsp y
    --> p : dot ↑x ↑x = 1;  q : dot ↑y ↑y = 1
    simp [nsq,d2,dot] at p q ⊢; linear_combination a^2*p+b^2*q
  rw [← this,sdir,sdir]
lemma dot_le (x y:Sp) : |dot x y|≤1 := by simpa [dot,PiLp.inner_apply,Fin.sum_univ_three,mul_comm] using abs_real_inner_le_norm x.1 y.1
end
end
section
open MeasureTheory Finset
noncomputable section
namespace Numerics
lemma ph_eq : ph=Ph := by
  ext s u; unfold ph; split_ifs with h
  --> s u : ℝ;  h : u < 1e-12  ⊢ cp * (1 / √s) * boys 0 (u * (1 / √s) ^ 2) = Ph s u
  · exact (Phb s u).symm
  --> s u : ℝ;  h : ¬u < 1e-12  ⊢ erf √(u / s) / √u = Ph s u
  exact (Phe s (by linarith)).symm
lemma lam : Lam la := FP cf fun j k l => by
  --> ⊢ cf j k l = if j = 0 then if k = l then 1 else 0 else ((2 * ↑j - 1) * ((↑k + 1) / (2 * ↑(k + 1) + 1) * cf (j - 1) (k + 1) l + ↑k / (2 * ↑(k - 1) + 1) * cf (j - 1) (k - 1) l) - (↑j - 1) * cf (j - 2) k l) / ↑j
  have z (j k) (h:j+l<k) : cf j k l=0 := by rw [cf,if_pos h]
  by_cases h:j+l<k
  --> h : j + l < k
  · rw [z _ _ h]; split_ifs; omega; /-> h✝¹ : j = 0;  h✝ : ¬k = l  ⊢ 0 = 0 -/ rfl
    --> h✝ : ¬j = 0
    --> ⊢ 0 = ((2 * ↑j - 1) * ((↑k + 1) / (2 * ↑(k + 1) + 1) * cf (j - 1) (k + 1) l + ↑k / (2 * ↑(k - 1) + 1) * cf (j - 1) (k - 1) l) - (↑j - 1) * cf (j - 2) k l) / ↑j
    rw [z _ _ (by omega),z (j-1) _ (by omega),z (j-2) _ (by omega)]; /-> ⊢ 0 = ((2 * ↑j - 1) * ((↑k + 1) / (2 * ↑(k + 1) + 1) * 0 + ↑k / (2 * ↑(k - 1) + 1) * 0) - (↑j - 1) * 0) / ↑j -/ simp
  --> h : ¬j + l < k
  rw [cf,if_neg h]; /-> ⊢ (if j = 0 then ↑(if k = l then 1 else 0) else …) = if j = 0 then if k = l then 1 else 0 else ((2 * ↑j - 1) * ((↑k + 1) / (2 * ↑(k + 1) + 1) * cf (j - 1) (k + 1) l + ↑k / (2 * ↑(k - 1) + 1) * cf (j - 1) (k - 1) l) - (↑j - 1) * cf (j - 2) k l) / ↑j -/ simp only [Nat.cast_ite,Nat.cast_one,Nat.cast_zero]
def GR (H:Facts) (z) (h:z<2) : Grid := ⟨n,rr z,(H.2.2.1 z h).1,(H.2.2.1 z h).2.1,(H.1 0 one_pos).1,if z=0 then A0 else A1⟩
def AT (H:Facts) (z) (h:z<2) : Atm := ⟨GR H z h,⟨NL,NA+5,NK,la,gg z,AA z,NN z,ta z⟩,NA,gf z,uf z,vf z,of z,ho z,c0 z,V0 z,nf z,ZZ z,NV⟩
lemma Z0 (z) : 0≤ZZ z := Nat.cast_nonneg _
lemma sp (H:Facts) : 0<s0 := (H.1 0 one_pos).2.2.2.2
lemma lt0 (H:Facts) (k) : 0≤lt k := mul_nonneg (by linarith [sp H]) (sub_nonneg.2 (one_le_pow₀ (by norm_num)))
lemma ltm (H:Facts) (k) : lt k≤lt (k+1) := by have := sp H; unfold lt; /-> this : 0 < s0  ⊢ 2 * s0 * (1.3 ^ k - 1) ≤ 2 * s0 * (1.3 ^ (k + 1) - 1) -/ gcongr <;> norm_num
def XT (H:Facts) (z:ℕ) : Xt := ⟨12,6,66,ls,lv,mo,hc z,fun k => by unfold ls; linarith [sp H,lt0 H k,lt0 H (k+1)],fun k => by have := sub_nonneg.2 (ltm H k); unfold lv; positivity,FM mo fun n l => by rw [mo]⟩
lemma bnd (H:Facts) (z) (h:z<2) : Xt.Bnd (GR H z h) NL 5 (gx z) fun x => hq 12 s0 lt (mfz NW wd (qs 0) (qs 1) lt) (GR H z h).A (GR H z h).R x+ER z := by
  have ⟨a,b,c⟩ := H.2.2.2.2.1 z h
  --> a : ∀ l < NL, psd 5 fun a b => ↑(if a = b then 1 else 0) - Gx z l a b;  b : ∀ i < n, dr z i ≤ 2 * dm z
  --> c : ∀ k < 12, 2 / ls k * (rr z n * rr z n) / (66 + 1) ≤ 1 / 2
  simp only [Nat.cast_ite,Nat.cast_one,Nat.cast_zero] at a
  --> a : ∀ l < NL, psd 5 fun a b => (if a = b then 1 else 0) - Gx z l a b
  obtain ⟨F,f⟩ := (XT H z).bnd (GR H z h) (NL:=NL) (n:=5) (d:=dm z) a b c (mfz NW wd (qs 0) (qs 1) lt) (by intro k; unfold mfz; /-> k : ℕ  ⊢ Continuous fun z => ∑ j, -qs 0 ↑j * gs (wd ↑j + (lt k + lt (k + 1)) / 2 / 2) A0 z + ∑ j, -qs 1 ↑j * gs (wd ↑j + (lt k + lt (k + 1)) / 2 / 2) A1 z -/ fun_prop)
  --> F : (L a M : ℕ) → (GR H z h).Ft ((XT H z).g (GR H z h) L a) ⟨L, M⟩
  --> f : ∀ (x : Cf), ∑ L ∈ range NL, ∑ a ∈ range 5, ∑ M ∈ ms L, (∑ i, (F L a M).f (x i) + (F L a M).c) ^ 2 ≤ (XT H z).Q (GR H z h) (dm z) (mfz NW wd (qs 0) (qs 1) lt) x
  refine ⟨F,fun x => (f x).trans_eq (congrArg₂ (·+·) ?_ rfl)⟩
  --> x : Cf
  --> ⊢ (1.01 * ∑ k ∈ range (XT H z).K, (XT H z).w k * bi (GR H z h).R fun t z_1 => (∑ i, gs ((XT H z).s k) (x i) ((GR H z h).A + t • ↑z_1) + mfz NW wd (qs 0) (qs 1) lt k ((GR H z h).A + t • ↑z_1)) ^ 2) = …
  rw [mul_sum]; refine sc fun k _ => ?_
  --> k : ℕ;  x✝ : k ∈ range (XT H z).K
  --> ⊢ 1.01 * ((XT H z).w k * …) = 4 * Real.pi ^ 2 * (lt (k + 1) - lt k) * bi (GR H z h).R fun u z_1 => (∑ i, gs (s0 + (lt k + lt (k + 1)) / 2 / 2) (x i) ((GR H z h).A + u • ↑z_1) + mfz NW wd (qs 0) (qs 1) lt k ((GR H z h).A + u • ↑z_1)) ^ 2
  simp only [XT,lv,ls]; /-> ⊢ 1.01 * (… / 1.01 * bi (GR H z h).R fun t z_1 => (∑ i, gs (s0 + (lt k + lt (k + 1)) / 2 / 2) (x i) ((GR H z h).A + t • ↑z_1) + mfz NW wd (qs 0) (qs 1) lt k ((GR H z h).A + t • ↑z_1)) ^ 2) = 4 * Real.pi ^ 2 * (lt (k + 1) - lt k) * … -/ ring
lemma good (H:Facts) (z) (h:z<2) (w) : (AT H z h).Good (fun x => hq 12 s0 lt (mfz NW wd (qs 0) (qs 1) lt) (GR H z h).A (GR H z h).R x+ER z) w := by
  have ⟨h1,h2,h3,h4,h5,h6,h7,h8,h9,h10,h11,h12,h13,_⟩ := H
  --> h1 : ∀ i < 1, 0 < n ∧ 2 ≤ NL ∧ 0 < NT ∧ 0 < NO ∧ 0 < s0;  h2 : ∀ j < NW, 0 < wd j
  --> h3 : ∀ z < 2, rr z 0 = 0 ∧ (∀ i < n, rr z i < rr z (i + 1)) ∧ ∀ j < ND, pos z j < n
  --> h4 : rr 0 n + rr 1 n < 5.327
  --> h5 : ∀ z < 2, (∀ l < NL, psd 5 fun a b => ↑(if a = b then 1 else 0) - Gx z l a b) ∧ (∀ i < n, dr z i ≤ 2 * dm z) ∧ ∀ k < 12, 2 / ls k * (rr z n * rr z n) / (66 + 1) ≤ 1 / 2
  --> h6 : ∀ z < 2, ∀ l < NL, psd (NK + NK) fun k j => if k < NK then if j < NK then ↑(if k = j then 1 else 0) - NN z l k j - MM z l k j else MM z l k (j - NK) - if k = j - NK then ta z k else 0 else if j < NK then MM z l (k - NK) j - if k - NK = j then ta z j else 0 else (if k = j then ta z (k - NK) ^ 2 else 0) + NN z l (k - NK) (j - NK) - MM z l (k - NK) (j - NK)
  --> h7 : ∀ z < 2, (∀ k < NO + 1, om z ≤ ul z (ro z k) (ro z (k + 1))) ∧ om z ≤ ∑ j ∈ range NW, min (qs z j) 0 * ph (s0 + wd j) (ro z (NO + 1) ^ 2) - ZZ z / ro z (NO + 1)
  --> h8 : mm ≤ om 0 + om 1
  --> h9 : ∀ z < 2, ∀ l < NV, ∀ i < n, 0 ≤ 8e-6 + (2 * pp z (cl l) i - |qq z (cl l) i| * dr z i) * dr z i ^ 2
  --> h10 : ∀ z < 2, ∀ i < n, 0 ≤ ↑NV * (↑NV + 1) / 2 - ZZ z * rr z (i + 1) + min (VV z i) 0 * rr z (i + 1) ^ 2
  --> h11 : ∀ z < 2, ∀ l < NV, ∀ i < n + 1, 0 < PP z l i
  --> h12 : ∀ z < 2, ∀ k < NK, 0 < Tuu z k ∧ Tuv z k ^ 2 < Tuu z k * Tvv z k ∧ 0 ≤ ho z k ∧ ho z k ≤ 1
  --> h13 : ∀ z < 2, ∀ l < NV, psd (2 * MT z l) fun s t => GM z l s t + ∑ j ∈ range (MT z l), GM z l (2 * j) s * GM z l (2 * j + 1) t
  --> ⊢ (AT ⋯ z h).Good (fun x => hq 12 s0 lt (mfz NW wd (qs 0) (qs 1) lt) (GR ⋯ z h).A (GR ⋯ z h).R x + ER z) w
  have n2 := (h1 0 one_pos).2.1
  --> n2 : 2 ≤ NL
  let G := GR H z h; let A := AT H z h
  refine A.good (bnd H z h) rfl (fun L a => by ext i; rw [ite_apply]; rfl) w ⟨lam,fun l hl => ?_⟩ (Nat.le_succ_of_le n2) (two_pos.trans_le n2) (h12 z h) ?_
  --> l : ℕ;  hl : l < A.P.NL  ⊢ PSD (A.P.nk + A.P.nk) (A.P.Bl l)
  · have := h6 z h l hl; simp only [Nat.cast_ite,Nat.cast_one,Nat.cast_zero] at this; /-> this : psd (NK + NK) fun k j => if k < NK then if j < NK then (if k = j then 1 else 0) - NN z l k j - MM z l k j else MM z l k (j - NK) - if k = j - NK then ta z k else 0 else if j < NK then MM z l (k - NK) j - if k - NK = j then ta z j else 0 else (if k = j then ta z (k - NK) ^ 2 else 0) + NN z l (k - NK) (j - NK) - MM z l (k - NK) (j - NK) -/ exact this
  --> ⊢ 0 ≤ (∑ i, ∫ (x : Cf), w.lc A.G A.Z A.V i x) + ∑ l ∈ range A.n, ∑ j ∈ range (A.m l), ((A.G.Ga w.p l) (A.a l j)) (A.b l j)
  refine w.lift G (Z:=ZZ z) (V:=VV z) NV _ _ (fun l hl => G.pq (by positivity) (Z0 z) (h9 z h l hl)) (fun i t c => ?_) A.m A.a A.b fun l hl x => ?_
  --> i : ℕ;  t : ℝ;  c : G.cell i t  ⊢ 0 ≤ ↑NV * (↑NV + 1) / 2 - ZZ z * t + VV z i * t ^ 2
  · have a : t≤rr z (i+1) := c.2.2
    have b := mul_le_mul_of_nonpos_left (pow_le_pow_left₀ (G.cpos c).le a 2) (min_le_right (VV z i) 0)
    --> b : min (VV z i) 0 * rr z (i + 1) ^ 2 ≤ min (VV z i) 0 * t ^ 2
    linear_combination h10 z h i c.1+mul_le_mul_of_nonneg_left a (Z0 z)+b+t^2*min_le_left (VV z i) 0
  --> l : ℕ;  hl : l < NV;  x : Sq
  --> ⊢ 0 ≤ tri G.n G.kk (G.DD (G.pp (↑l * (↑l + 1) / 2 + ε / 8) (ZZ z) (VV z)) (G.qq (↑l * (↑l + 1) / 2 + ε / 8) (ZZ z))) x + ∑ j ∈ range (A.m l), G.rd (A.a l j) x * G.rd (A.b l j) x
  have L := lowrank n (MT z l) (kk z) (fun i => DD z l i+dl z i) (PP z l) (ab z l) (bb z l) (GM z l) (by simp [kk]) (h11 z h l hl) (fun i => by rw [PP]) (fun s i => by rw [bb]) (e:=0.000000000000001) (by norm_num) (fun s t => by
    --> s t : ℕ
    --> ⊢ GM z l s t = ∑ i ∈ range (n + 1), bb z l s i * bb z l t i / PP z l i + if s = t then 1e-15 else 0
    have a (s t) : G1 z l s t=∑ i∈range (n+1),bb z l s i*bb z l t i/PP z l i := sc fun _ _ => mul_one_div _ _
    have b : G1 z l t s=G1 z l s t := sc fun _ _ => by ring
    rw [← a,GM]; congr 1; unfold G2; split_ifs <;> simp only [b]) (h13 z h l hl) x
  --> L : 0 ≤ tri n (kk z) (fun i => DD z l i + dl z i) x + ∑ j ∈ range (MT z l), (∑ i ∈ range (n + 1), ab z l (2 * j) i * x i) * ∑ i ∈ range (n + 1), ab z l (2 * j + 1) i * x i
  have ea (j) : A.a l j=a1 z l j := by ext i; simp only [Atm.a,app,ite_apply]; /-> i : ℕ  ⊢ (if j < A.P.nk then A.v j l i else if j - A.P.nk < A.nu l then A.u (j - A.P.nk) l i else A.f l (j - A.P.nk - A.nu l) i) = a1 z l j i -/ rfl
  have eb (j) : A.b l j=b1 z l j := by ext i; simp only [Atm.b,app,ite_apply]; /-> i : ℕ  ⊢ (if j < A.P.nk then A.yv l j i else if j - A.P.nk < A.nu l then A.yu l (j - A.P.nk) i else A.f l (j - A.P.nk - A.nu l) i) = b1 z l j i -/ rfl
  simp only [ea,eb]
  --> ⊢ 0 ≤ … + ∑ x_1 ∈ range (A.m l), G.rd (a1 z l x_1) x * G.rd (b1 z l x_1) x
  change 0≤tri n (kk z) (DD z l) x+∑ j∈range (mt z l),(∑ i∈range n,wt z i*a1 z l j i*x i)*∑ i∈range n,wt z i*b1 z l j i*x i
  have e (j) (hj:j∈range (MT z l)) : (∑ i∈range (n+1),ab z l (2*j) i*x i)*∑ i∈range (n+1),ab z l (2*j+1) i*x i=(∑ i∈range n,wt z i*a2 z l j i*x i)*∑ i∈range n,wt z i*b2 z l j i*x i := by
    congr 1 <;> rw [sum_range_succ,ab,if_neg (by simp),zero_mul,add_zero] <;> refine sc fun i hi => ?_ <;> simp [ab,mem_range.1 hi,mem_range.1 hj,show (2*j+1)/2=j by omega]
  rw [sc e,MT,sum_range_add,sc (s:=range (mt z l)) (g:=fun j => (∑ i∈range n,wt z i*a1 z l j i*x i)*∑ i∈range n,wt z i*b1 z l j i*x i) fun j h => by simp only [a2,b2,if_pos (mem_range.1 h)],
    sc (s:=range ND) (g:=fun j => -∑ i∈range (n+1),(if i=pos z j then (wt z i*amp z j)^2 else 0)*x i^2) fun j hj => by
      --> L : 0 ≤ … + (∑ x_1 ∈ range (mt z l), (∑ i ∈ range n, wt z i * a1 z l x_1 i * x i) * ∑ i ∈ range n, wt z i * b1 z l x_1 i * x i + ∑ x_1 ∈ range ND, (∑ i ∈ range n, wt z i * a2 z l (mt z l + x_1) i * x i) * ∑ i ∈ range n, wt z i * b2 z l (mt z l + x_1) i * x i)
      --> j : ℕ;  hj : j ∈ range ND
      --> ⊢ (∑ i ∈ range n, wt z i * a2 z l (mt z l + j) i * x i) * ∑ i ∈ range n, wt z i * b2 z l (mt z l + j) i * x i = -∑ i ∈ range (n + 1), (if i = pos z j then (wt z i * amp z j) ^ 2 else 0) * x i ^ 2
      have := (h3 z h).2.2 j (mem_range.1 hj); simp [a2,b2,this,this.le]; ring] at L
  --> L : 0 ≤ … + (∑ x_1 ∈ range (mt z l), (∑ i ∈ range n, wt z i * a1 z l x_1 i * x i) * ∑ i ∈ range n, wt z i * b1 z l x_1 i * x i + ∑ x_1 ∈ range ND, -∑ i ∈ range (n + 1), (if i = pos z x_1 then (wt z i * amp z x_1) ^ 2 else 0) * x i ^ 2)
  rw [sum_neg_distrib,sum_comm] at L
  --> L : 0 ≤ … + (… + -∑ y ∈ range (n + 1), ∑ x_1 ∈ range ND, (if y = pos z x_1 then (wt z y * amp z x_1) ^ 2 else 0) * x y ^ 2)
  simp only [tri,add_mul,sum_add_distrib,dl,← sum_mul] at L ⊢; linarith
lemma lwl (z) {a b t:ℝ} (h:0≤a) (k:a≤t) (l:t≤b) : lw z a b ≤ mf NW s0 wd (qs z) t := by rw [lw,ph_eq]; /-> ⊢ ∑ j ∈ range NW, qs z j * Ph (s0 + wd j) ((if 0 ≤ qs z j then b else a) ^ 2) ≤ mf NW s0 wd (qs z) t -/ exact lol _ _ _ _ h k l
lemma ull (z) {a b t:ℝ} (h:0<a) (k:a≤t) (l:t≤b) : ul z a b ≤ mf NW s0 wd (qs z) t-ZZ z/t := sub_le_sub (lwl z h.le k l) (div_le_div_of_nonneg_left (Z0 z) h k)
lemma vin (H:Facts) (z) (h:z<2) (i t u) (c:(GR H z h).cell i t) (d:|u-5.327|≤t) : V0 z i ≤ mf NW s0 wd (qs z) t+(mf NW s0 wd (qs (1-z)) u-ZZ (1-z)/u)-34*ff z i-mm := by
  let G := GR H z h
  have r0 : 0≤rr 0 n := (GR H 0 two_pos).nn le_rfl
  have r1 : 0≤rr 1 n := (GR H 1 one_lt_two).nn le_rfl
  have r : rr z n<5.327 := by have := H.2.2.2.1; clear_value G; clear c; /-> this : rr 0 n + rr 1 n < 5.327 -/ interval_cases z <;> linarith
  obtain ⟨j,hj,a,b⟩ := cover (rr z) i (G.z.trans_le (abs_nonneg _)) (d.trans c.2.2)
  --> j : ℕ;  hj : j < i + 1;  a : rr z j ≤ |u - 5.327|;  b : |u - 5.327| ≤ rr z (j + 1)
  have o : ot z i≤ob z j := by
    clear c
    induction i with
    --> hj : j < 0 + 1  ⊢ ot z 0 ≤ ob z j
    | zero => rw [ot,show j=0 by omega]; /-> ⊢ (if 0 = 0 then ob z 0 else min (ot z (0 - 1)) (ob z 0)) ≤ ob z 0 -/ simp
    --> ih : j < i + 1 → ot z i ≤ ob z j;  hj : j < i + 1 + 1  ⊢ ot z (i + 1) ≤ ob z j
    | succ i ih => rw [ot,if_neg (by omega)]; by_cases e:j=i+1; simp [e]; /-> e : ¬j = i + 1  ⊢ min (ot z (i + 1 - 1)) (ob z (i + 1)) ≤ ob z j -/ exact min_le_of_left_le (ih (by omega))
  have j1 : rr z (j+1)≤rr z n := G.le (le_trans hj c.1) le_rfl
  have j0 : 0≤rr z j := G.nn (le_trans hj.le c.1)
  refine sub_le_sub_right (sub_le_sub_right (add_le_add (lwl z (G.nn c.1.le) c.2.1.le c.2.2) (o.trans ?_)) _) _
  --> ⊢ ob z j ≤ mf NW s0 wd (qs (1 - z)) u - ZZ (1 - z) / u
  rcases abs_choice (u-5.327) with e|e
  --> e : |u - 5.327| = u - 5.327
  · apply min_le_of_right_le; /-> ⊢ ul (1 - z) (5.327 + rr z j) (5.327 + rr z (j + 1)) ≤ mf NW s0 wd (qs (1 - z)) u - ZZ (1 - z) / u -/ apply ull <;> linarith
  --> e : |u - 5.327| = -(u - 5.327)
  apply min_le_of_left_le; /-> ⊢ ul (1 - z) (5.327 - rr z (j + 1)) (5.327 - rr z j) ≤ mf NW s0 wd (qs (1 - z)) u - ZZ (1 - z) / u -/ apply ull <;> linarith
lemma vout (H:Facts) (z) (h:z<2) (t) (c:rr z n<t) : om z ≤ mf NW s0 wd (qs z) t-ZZ z/t := by
  have ⟨a,b⟩ := H.2.2.2.2.2.2.1 z h
  --> a : ∀ k < NO + 1, om z ≤ ul z (ro z k) (ro z (k + 1))
  --> b : om z ≤ ∑ j ∈ range NW, min (qs z j) 0 * ph (s0 + wd j) (ro z (NO + 1) ^ 2) - ZZ z / ro z (NO + 1)
  let G := GR H z h
  have r : 0<rr z n := (G.z ▸ G.m 0 G.np : 0<G.r 1).trans_le (G.le G.np le_rfl)
  have p (k) : 0<ro z k := by unfold ro; /-> ⊢ 0 < rr z n * 1.00005 ^ k -/ positivity
  rcases le_total t (ro z (NO+1)) with e|e
  --> e : t ≤ ro z (NO + 1)
  · obtain ⟨k,hk,x,y⟩ := cover (ro z) NO (by simpa [ro] using c.le) e
    --> k : ℕ;  hk : k < NO + 1;  x : ro z k ≤ t;  y : t ≤ ro z (k + 1)
    exact (a k hk).trans (ull z (p k) x y)
  --> e : ro z (NO + 1) ≤ t
  refine b.trans (sub_le_sub (sum_le_sum fun j _ => ?_) (div_le_div_of_nonneg_left (Z0 z) (p _) e))
  --> j : ℕ;  x✝ : j ∈ range NW
  --> ⊢ min (qs z j) 0 * ph (s0 + wd j) (ro z (NO + 1) ^ 2) ≤ qs z j * Ph (s0 + wd j) (t ^ 2)
  rw [ph_eq]
  --> ⊢ min (qs z j) 0 * Ph (s0 + wd j) (ro z (NO + 1) ^ 2) ≤ qs z j * Ph (s0 + wd j) (t ^ 2)
  exact (mul_le_mul_of_nonpos_left (Pha _ (pow_le_pow_left₀ (p _).le e 2)) (min_le_right _ _)).trans (mul_le_mul_of_nonneg_right (min_le_left _ _) (Phn _ _))
lemma pair (H:Facts) (z) (h:z<2) (x y i j) (ne:x≠y) (ci:(GR H z h).cell i ‖x-(GR H z h).A‖) (cj:(GR H z h).cell j ‖y-(GR H z h).A‖) : (AT H z h).K x y≤ws (s0+s0) (‖x-y‖^2)+ff z i+ff z j := by
  wlog le:cc z j≤cc z i generalizing x y i j
  --> this : ∀ (x y : Space) (i j : ℕ), x ≠ y → (GR H z h).cell i ‖x - (GR H z h).A‖ → (GR H z h).cell j ‖y - (GR H z h).A‖ → cc z j ≤ cc z i → (AT H z h).K x y ≤ ws (s0 + s0) (‖x - y‖ ^ 2) + ff z i + ff z j
  --> le : ¬cc z j ≤ cc z i
  · rw [show (AT H z h).K x y=(AT H z h).K y x by unfold Atm.K; srng,norm_sub_rev,add_right_comm]
    --> ⊢ (AT H z h).K y x ≤ ws (s0 + s0) (‖y - x‖ ^ 2) + ff z j + ff z i
    exact this y x j i ne.symm cj ci (by omega)
  --> le : cc z j ≤ cc z i
  have ⟨h1,_,_,_,_,_,_,_,_,_,_,_,_,_,h15,h16,h17,_⟩ := H
  --> h1 : ∀ i < 1, 0 < n ∧ 2 ≤ NL ∧ 0 < NT ∧ 0 < NO ∧ 0 < s0;  left✝¹² : ∀ j < NW, 0 < wd j
  --> left✝¹¹ : ∀ z < 2, rr z 0 = 0 ∧ (∀ i < n, rr z i < rr z (i + 1)) ∧ ∀ j < ND, pos z j < n
  --> left✝¹⁰ : rr 0 n + rr 1 n < 5.327
  --> left✝⁹ : ∀ z < 2, (∀ l < NL, psd 5 fun a b => ↑(if a = b then 1 else 0) - Gx z l a b) ∧ (∀ i < n, dr z i ≤ 2 * dm z) ∧ ∀ k < 12, 2 / ls k * (rr z n * rr z n) / (66 + 1) ≤ 1 / 2
  --> left✝⁸ : ∀ z < 2, ∀ l < NL, psd (NK + NK) fun k j => if k < NK then if j < NK then ↑(if k = j then 1 else 0) - NN z l k j - MM z l k j else MM z l k (j - NK) - if k = j - NK then ta z k else 0 else if j < NK then MM z l (k - NK) j - if k - NK = j then ta z j else 0 else (if k = j then ta z (k - NK) ^ 2 else 0) + NN z l (k - NK) (j - NK) - MM z l (k - NK) (j - NK)
  --> left✝⁷ : ∀ z < 2, (∀ k < NO + 1, om z ≤ ul z (ro z k) (ro z (k + 1))) ∧ om z ≤ ∑ j ∈ range NW, min (qs z j) 0 * ph (s0 + wd j) (ro z (NO + 1) ^ 2) - ZZ z / ro z (NO + 1)
  --> left✝⁶ : mm ≤ om 0 + om 1
  --> left✝⁵ : ∀ z < 2, ∀ l < NV, ∀ i < n, 0 ≤ 8e-6 + (2 * pp z (cl l) i - |qq z (cl l) i| * dr z i) * dr z i ^ 2
  --> left✝⁴ : ∀ z < 2, ∀ i < n, 0 ≤ ↑NV * (↑NV + 1) / 2 - ZZ z * rr z (i + 1) + min (VV z i) 0 * rr z (i + 1) ^ 2
  --> left✝³ : ∀ z < 2, ∀ l < NV, ∀ i < n + 1, 0 < PP z l i
  --> left✝² : ∀ z < 2, ∀ k < NK, 0 < Tuu z k ∧ Tuv z k ^ 2 < Tuu z k * Tvv z k ∧ 0 ≤ ho z k ∧ ho z k ≤ 1
  --> left✝¹ : ∀ z < 2, ∀ l < NV, psd (2 * MT z l) fun s t => GM z l s t + ∑ j ∈ range (MT z l), GM z l (2 * j) s * GM z l (2 * j + 1) t
  --> left✝ : -1007.0322 ≤ 35 * mm + 304 / 5.327 - ((de 0 0 0 + de 1 1 0 + de 0 1 (5.327 ^ 2) + de 1 0 (5.327 ^ 2)) / 2 + 35 / 2 * ph (s0 + s0) 0) - CC 0 - CC 1 - (ER 0 + ER 1) / 2
  --> h15 : tn 0 ≤ -1 ∧ 1 ≤ tn NT
  --> h16 : ∀ z < 2, ∀ i < n, cc z i < NC ∧ 0 ≤ th z i ∧ th z i ≤ 1 ∧ rh z i - eta z (cc z i) ≤ rr z i ∧ rr z (i + 1) ≤ rh z i + eta z (cc z i)
  --> h17 : ∀ z < 2, ∀ c < NC, ∀ k < NT, row z c k ≤ 0
  --> right✝ : (∀ k < 18, 0 < Nc k - ∑ j ∈ range k, (∑ q ∈ range B, Sc k q * QQ j q) ^ 2) ∧ ∑ p ∈ range B, ∑ q ∈ range B, (Dt p q * (SS p q * (6 / (sw p + sw q) - 4 * d3 p q / (sw p + sw q) ^ 2) / 2 - SS p q * (19 * ph (pw p q) (n3 (Px p q - 0) (Py p q - 0) (Pz p q - 2.435)) + 16 * ph (pw p q) (n3 (Px p q - 0) (Py p q - 0) (Pz p q - -2.892)))) + SS p q / 2 * Eb p q) + 304 / 5.327 < -996.708 ∧ True
  --> ci : (GR ⋯ z h).cell i ‖x - (GR ⋯ z h).A‖;  cj : (GR ⋯ z h).cell j ‖y - (GR ⋯ z h).A‖
  --> ⊢ (AT ⋯ z h).K x y ≤ ws (s0 + s0) (‖x - y‖ ^ 2) + ff z i + ff z j
  have nt0 := (h1 0 one_pos).2.2.1
  --> nt0 : 0 < NT
  let A := (GR H z h).A
  have de := d2e (x-A) (y-A); rw [sub_sub_sub_cancel_right] at de
  --> de : ‖x - y‖ ^ 2 = d2 ‖x - A‖ ‖y - A‖ (dot ↑(dir (x - A)) ↑(dir (y - A)))
  have tb := dot_le (dir (x-A)) (dir (y-A))
  --> tb : |dot ↑(dir (x - A)) ↑(dir (y - A))| ≤ 1
  have KE : (AT H z h).K x y=∑ L∈range NL,∑ a∈range NA,gf z L a i*gf z L a j*((2*L+1)*(Lg L).eval (dot (dir (x-A)) (dir (y-A)))) := (AT H z h).Kc ci cj
  generalize dot (dir (x-A)) (dir (y-A))=t at de tb KE
  --> t : ℝ;  de : ‖x - y‖ ^ 2 = d2 ‖x - A‖ ‖y - A‖ t;  tb : |t| ≤ 1
  --> KE : (AT H z h).K x y = ∑ L ∈ range NL, ∑ a ∈ range NA, gf z L a i * gf z L a j * ((2 * ↑L + 1) * Polynomial.eval t (Lg L))
  obtain ⟨k,hk,t1,t2⟩ := cover tn (t:=t) (NT-1) (h15.1.trans (abs_le.1 tb).1) (by rw [Nat.sub_add_cancel nt0]; /-> ⊢ t ≤ tn NT -/ exact (abs_le.1 tb).2.trans h15.2)
  --> k : ℕ;  hk : k < NT - 1 + 1;  t1 : tn k ≤ t;  t2 : t ≤ tn (k + 1)
  obtain ⟨s,rfl⟩ : ∃ s,t=tm k+s := ⟨t-tm k,by ring⟩
  have hs : |s|≤tw k := by unfold tm tw at *; rw [abs_le]; /-> de : ‖x - y‖ ^ 2 = d2 ‖x - A‖ ‖y - A‖ ((tn k + tn (k + 1)) / 2 + s);  tb : |(tn k + tn (k + 1)) / 2 + s| ≤ 1;  KE : (AT H z h).K x y = ∑ L ∈ range NL, ∑ a ∈ range NA, gf z L a i * gf z L a j * ((2 * ↑L + 1) * Polynomial.eval ((tn k + tn (k + 1)) / 2 + s) (Lg L));  t1 : tn k ≤ (tn k + tn (k + 1)) / 2 + s;  t2 : (tn k + tn (k + 1)) / 2 + s ≤ tn (k + 1)  ⊢ -((tn (k + 1) - tn k) / 2) ≤ s ∧ s ≤ (tn (k + 1) - tn k) / 2 -/ constructor <;> linarith
  let K c d := ∑ l∈range NL,KL z c d l*(Lg l).eval (tm k+s)
  have hK (c d) : K c d≤K0 z c d k+K1 z c d k*s := by
    simp only [K,K0,K1,sum_mul,← sum_add_distrib]; refine sum_le_sum fun l hl => ?_
    --> l : ℕ;  hl : l ∈ range NL
    --> ⊢ KL z c d l * Polynomial.eval (tm k + s) (Lg l) ≤ KL z c d l * tc k l 0 + KA z c d l * te k l + KL z c d l * tc k l 1 * s
    have := am (a:=KL z c d l) (tay (tm k) (tc k) (fun l j => by rw [tc]; simp only [Nat.cast_ite,Nat.cast_one,Nat.cast_zero]) NL l (by rw [mem_range] at hl; omega) hs)
    --> this : KL z c d l * (Polynomial.eval (tm k + s) (Lg l) - tc k l 0 - tc k l 1 * s) ≤ |KL z c d l| * ∑ j ∈ range NL, |tc k l (j + 2)| * tw k ^ (j + 2)
    unfold te KA; /-> ⊢ … ≤ KL z c d l * tc k l 0 + |KL z c d l| * ∑ j ∈ range NL, |tc k l (j + 2)| * tw k ^ (j + 2) + KL z c d l * tc k l 1 * s -/ linarith
  have E {i t} (c:(GR H z h).cell i t) : |t-rh z i|≤eta z (cc z i) := by
    have ⟨_,_,_,a,b⟩ := h16 z h i c.1
    --> left✝² : cc z i < NC;  left✝¹ : 0 ≤ th z i;  left✝ : th z i ≤ 1;  a : rh z i - eta z (cc z i) ≤ rr z i
    --> b : rr z (i + 1) ≤ rh z i + eta z (cc z i)
    have d : rr z i<t ∧ t≤rr z (i+1) := c.2
    rw [abs_le]; /-> ⊢ -eta z (cc z i) ≤ t - rh z i ∧ t - rh z i ≤ eta z (cc z i) -/ constructor <;> linarith [d.1,d.2]
  have ⟨i1,i2,i3,_⟩ := h16 z h i ci.1; have ⟨_,j2,j3,_⟩ := h16 z h j cj.1
  --> i1 : cc z i < NC;  i2 : 0 ≤ th z i;  i3 : th z i ≤ 1
  --> right✝¹ : rh z i - eta z (cc z i) ≤ rr z i ∧ rr z (i + 1) ≤ rh z i + eta z (cc z i)
  --> left✝ : cc z j < NC;  j2 : 0 ≤ th z j;  j3 : th z j ≤ 1
  --> right✝ : rh z j - eta z (cc z j) ≤ rr z j ∧ rr z (j + 1) ≤ rh z j + eta z (cc z j)
  have mxl (f:Sq) (m) (h:∑ d∈range m,max (f d) 0≤0) (d) (hd:d < m) : f d≤0 := (le_max_left _ _).trans ((single_le_sum (f:=fun d => max (f d) 0) (fun _ _ => le_max_right _ _) (mem_range.2 hd)).trans h)
  have g := h17 z h _ i1 k (by omega)
  --> g : row z (cc z i) k ≤ 0
  simp only [row] at g
  replace g := sub_nonpos.1 (mxl _ _ g (cc z j) (by omega))
  have u : 0<u0 z (cc z i) (cc z j) k := by unfold u0; /-> ⊢ 0 < |ds ((rc z (cc z i) + rc z (cc z i + 1)) / 2) ((rc z (cc z j) + rc z (cc z j + 1)) / 2) (tm k)| + (rc z (cc z i + 1) - rc z (cc z i)) ^ 2 + 1e-8 -/ positivity
  simp only [ph_eq,Nat.add_zero,sub_le_iff_le_add,max_le_iff] at g
  generalize u0 z (cc z i) (cc z j) k=U at u g
  --> U : ℝ;  u : 0 < U
  have b0 := sl0 ss u
  --> b0 : 0 ≤ sl ss U
  have C (c d) (g:cn (rc z c) (rc z d) (tm k) (tw k) (eta z (cc z i)) (eta z (cc z j)) (sl ss U) (K0 z c d k) (K1 z c d k)≤ff z i+ff z j+(ws ss U+sl ss U*U)) := corner hs (E ci) (E cj) tb b0 (hK c d) g
  --> C : ∀ (c d : ℕ), cn (rc z c) (rc z d) (tm k) (tw k) (eta z (cc z i)) (eta z (cc z j)) (sl ss U) (K0 z c d k) (K1 z c d k) ≤ ff z i + ff z j + (ws ss U + sl ss U * U) → K c d + sl ss U * d2 (rc z c + (‖x - (GR ⋯ z h).A‖ - rh z i)) (rc z d + (‖y - (GR ⋯ z h).A‖ - rh z j)) (tm k + s) ≤ ff z i + ff z j + (ws ss U + sl ss U * U)
  have R := cvx j2 j3 b0 (cvx i2 i3 b0 (C _ _ g.1.1) (C _ _ g.1.2)) (cvx i2 i3 b0 (C _ _ g.2.1) (C _ _ g.2.2))
  --> R : mixx (th z j) (mixx (th z i) (K (cc z i) (cc z j)) (K (cc z i + 1) (cc z j))) (mixx (th z i) (K (cc z i) (cc z j + 1)) (K (cc z i + 1) (cc z j + 1))) + sl ss U * d2 (mixx (th z i) (rc z (cc z i)) (rc z (cc z i + 1)) + (‖x - (GR ⋯ z h).A‖ - rh z i)) (mixx (th z j) (rc z (cc z j)) (rc z (cc z j + 1)) + (‖y - (GR ⋯ z h).A‖ - rh z j)) (tm k + s) ≤ ff z i + ff z j + (ws ss U + sl ss U * U)
  have r (i) : mixx (th z i) (rc z (cc z i)) (rc z (cc z i+1))=rh z i := rfl
  rw [r,r,add_sub_cancel,add_sub_cancel,← de] at R
  --> R : … + sl ss U * ‖x - y‖ ^ 2 ≤ …
  have : (AT H z h).K x y=mixx (th z j) (mixx (th z i) (K (cc z i) (cc z j)) (K (cc z i+1) (cc z j))) (mixx (th z i) (K (cc z i) (cc z j+1)) (K (cc z i+1) (cc z j+1))) := by
    rw [KE]; simp only [mixx,K,KL,gf,mx,mul_sum,sum_mul,← sum_add_distrib]; srng
  have W := wst ss (pow_pos (norm_sub_pos_iff.2 ne) 2) u
  --> W : ws ss U - sl ss U * (‖x - y‖ ^ 2 - U) ≤ ws ss (‖x - y‖ ^ 2)
  change _≤ws ss _+_+_; /-> ⊢ (AT ⋯ z h).K x y ≤ ws ss (‖x - y‖ ^ 2) + ff z i + ff z j -/ linarith
lemma lb (H:Facts) (w:Wf) : -1007.0322≤Mo.energy w.f := by
  have ⟨h1,h2,_,h4,_,_,_,h8,_,_,_,_,_,h14,_⟩ := H
  --> h1 : ∀ i < 1, 0 < n ∧ 2 ≤ NL ∧ 0 < NT ∧ 0 < NO ∧ 0 < s0;  h2 : ∀ j < NW, 0 < wd j
  --> left✝⁸ : ∀ z < 2, rr z 0 = 0 ∧ (∀ i < n, rr z i < rr z (i + 1)) ∧ ∀ j < ND, pos z j < n
  --> h4 : rr 0 n + rr 1 n < 5.327
  --> left✝⁷ : ∀ z < 2, (∀ l < NL, psd 5 fun a b => ↑(if a = b then 1 else 0) - Gx z l a b) ∧ (∀ i < n, dr z i ≤ 2 * dm z) ∧ ∀ k < 12, 2 / ls k * (rr z n * rr z n) / (66 + 1) ≤ 1 / 2
  --> left✝⁶ : ∀ z < 2, ∀ l < NL, psd (NK + NK) fun k j => if k < NK then if j < NK then ↑(if k = j then 1 else 0) - NN z l k j - MM z l k j else MM z l k (j - NK) - if k = j - NK then ta z k else 0 else if j < NK then MM z l (k - NK) j - if k - NK = j then ta z j else 0 else (if k = j then ta z (k - NK) ^ 2 else 0) + NN z l (k - NK) (j - NK) - MM z l (k - NK) (j - NK)
  --> left✝⁵ : ∀ z < 2, (∀ k < NO + 1, om z ≤ ul z (ro z k) (ro z (k + 1))) ∧ om z ≤ ∑ j ∈ range NW, min (qs z j) 0 * ph (s0 + wd j) (ro z (NO + 1) ^ 2) - ZZ z / ro z (NO + 1)
  --> h8 : mm ≤ om 0 + om 1
  --> left✝⁴ : ∀ z < 2, ∀ l < NV, ∀ i < n, 0 ≤ 8e-6 + (2 * pp z (cl l) i - |qq z (cl l) i| * dr z i) * dr z i ^ 2
  --> left✝³ : ∀ z < 2, ∀ i < n, 0 ≤ ↑NV * (↑NV + 1) / 2 - ZZ z * rr z (i + 1) + min (VV z i) 0 * rr z (i + 1) ^ 2
  --> left✝² : ∀ z < 2, ∀ l < NV, ∀ i < n + 1, 0 < PP z l i
  --> left✝¹ : ∀ z < 2, ∀ k < NK, 0 < Tuu z k ∧ Tuv z k ^ 2 < Tuu z k * Tvv z k ∧ 0 ≤ ho z k ∧ ho z k ≤ 1
  --> left✝ : ∀ z < 2, ∀ l < NV, psd (2 * MT z l) fun s t => GM z l s t + ∑ j ∈ range (MT z l), GM z l (2 * j) s * GM z l (2 * j + 1) t
  --> h14 : -1007.0322 ≤ 35 * mm + 304 / 5.327 - ((de 0 0 0 + de 1 1 0 + de 0 1 (5.327 ^ 2) + de 1 0 (5.327 ^ 2)) / 2 + 35 / 2 * ph (s0 + s0) 0) - CC 0 - CC 1 - (ER 0 + ER 1) / 2
  have a : ZZ 0=19 := by simp [ZZ]
  have b : ZZ 1=16 := by simp [ZZ]
  simp only [de,ph_eq] at h14
  refine h14.trans (lower w _ _ (lt0 H) (ltm H) (good H 0 two_pos w) (good H 1 one_lt_two w) rfl rfl a b h4 (ff 0) (ff 1) mm (h1 0 one_pos).2.2.2.2 h2 (fun _ => abs_nonneg _) (fun _ => abs_nonneg _) (pair H 0 two_pos) (pair H 1 one_lt_two) ?_ ?_ ?_)
  --> ⊢ ∀ (i : ℕ) (t u : ℝ), (AT H 0 ⋯).G.cell i t → |u - 5.327| ≤ t → (AT H 0 ⋯).V0 i ≤ mf NW s0 wd (qs 0) t + (mf NW s0 wd (qs 1) u - 16 / u) - 34 * ff 0 i - mm
  · rw [← b]; /-> ⊢ ∀ (i : ℕ) (t u : ℝ), (AT H 0 ⋯).G.cell i t → |u - 5.327| ≤ t → (AT H 0 ⋯).V0 i ≤ mf NW s0 wd (qs 0) t + (mf NW s0 wd (qs 1) u - ZZ 1 / u) - 34 * ff 0 i - mm -/ exact vin H 0 two_pos
  --> ⊢ ∀ (i : ℕ) (t u : ℝ), (AT H 1 ⋯).G.cell i t → |u - 5.327| ≤ t → (AT H 1 ⋯).V0 i ≤ mf NW s0 wd (qs 1) t + (mf NW s0 wd (qs 0) u - 19 / u) - 34 * ff 1 i - mm
  · rw [← a]; /-> ⊢ ∀ (i : ℕ) (t u : ℝ), (AT H 1 ⋯).G.cell i t → |u - 5.327| ≤ t → (AT H 1 ⋯).V0 i ≤ mf NW s0 wd (qs 1) t + (mf NW s0 wd (qs 0) u - ZZ 0 / u) - 34 * ff 1 i - mm -/ exact vin H 1 one_lt_two
  --> ⊢ ∀ (t u : ℝ), (AT H 0 ⋯).G.r (AT H 0 ⋯).G.n < t → (AT H 1 ⋯).G.r (AT H 1 ⋯).G.n < u → mm ≤ mf NW s0 wd (qs 0) t - 19 / t + (mf NW s0 wd (qs 1) u - 16 / u)
  rw [← a,← b]; /-> ⊢ ∀ (t u : ℝ), (AT H 0 ⋯).G.r (AT H 0 ⋯).G.n < t → (AT H 1 ⋯).G.r (AT H 1 ⋯).G.n < u → mm ≤ mf NW s0 wd (qs 0) t - ZZ 0 / t + (mf NW s0 wd (qs 1) u - ZZ 1 / u) -/ exact fun t u c d => h8.trans (add_le_add (vout H 0 two_pos t c) (vout H 1 one_lt_two u d))
def BS : Bas := ⟨B,sw,fun p => !₂[bx p,«by» p,bz p],fun _ => Real.exp_pos _⟩
lemma trs (f:ℕ → Sq) (m) : ∑ r∈range m,∑ s∈range (r+1),(if s=r then 1 else 2)*((f r s+f s r)/2)=∑ r∈range m,∑ s∈range m,f r s := by
  induction m with
  --> ⊢ ∑ r ∈ range 0, … = ∑ r ∈ range 0, ∑ s ∈ range 0, f r s
  | zero => simp
  | succ m ih =>
    --> ih : ∑ r ∈ range m, ∑ s ∈ range (r + 1), (if s = r then 1 else 2) * ((f r s + f s r) / 2) = ∑ r ∈ range m, ∑ s ∈ range m, f r s
    --> ⊢ ∑ r ∈ range (m + 1), … = ∑ r ∈ range (m + 1), ∑ s ∈ range (m + 1), f r s
    rw [sum_range_succ,ih,sum_range_succ,sc (f:=fun s => (if s=m then 1 else 2)*_) (g:=fun s => f m s+f s m) fun s h => by rw [if_neg (mem_range.1 h).ne]; /-> s : ℕ;  h : s ∈ range m  ⊢ 2 * ((f m s + f s m) / 2) = f m s + f s m -/ ring]
    --> ⊢ ∑ r ∈ range m, ∑ s ∈ range m, f r s + (∑ x ∈ range m, (f m x + f x m) + (if m = m then 1 else 2) * ((f m m + f m m) / 2)) = …
    simp [sum_range_succ,sum_add_distrib]; /-> ⊢ ∑ r ∈ range m, ∑ s ∈ range m, f r s + (∑ x ∈ range m, f m x + ∑ x ∈ range m, f x m + f m m) = ∑ r ∈ range m, ∑ s ∈ range m, f r s + ∑ x ∈ range m, f m x + (∑ x ∈ range m, f x m + f m m) -/ ring
lemma ubd (H:Facts) : ∃ q,Mo.IsState q ∧ Mo.energy q< -996.708 := by
  have ⟨_,_,_,_,_,_,_,_,_,_,_,_,_,_,_,_,_,h18,h19,_⟩ := H
  --> left✝¹⁶ : ∀ i < 1, 0 < n ∧ 2 ≤ NL ∧ 0 < NT ∧ 0 < NO ∧ 0 < s0;  left✝¹⁵ : ∀ j < NW, 0 < wd j
  --> left✝¹⁴ : ∀ z < 2, rr z 0 = 0 ∧ (∀ i < n, rr z i < rr z (i + 1)) ∧ ∀ j < ND, pos z j < n
  --> left✝¹³ : rr 0 n + rr 1 n < 5.327
  --> left✝¹² : ∀ z < 2, (∀ l < NL, psd 5 fun a b => ↑(if a = b then 1 else 0) - Gx z l a b) ∧ (∀ i < n, dr z i ≤ 2 * dm z) ∧ ∀ k < 12, 2 / ls k * (rr z n * rr z n) / (66 + 1) ≤ 1 / 2
  --> left✝¹¹ : ∀ z < 2, ∀ l < NL, psd (NK + NK) fun k j => if k < NK then if j < NK then ↑(if k = j then 1 else 0) - NN z l k j - MM z l k j else MM z l k (j - NK) - if k = j - NK then ta z k else 0 else if j < NK then MM z l (k - NK) j - if k - NK = j then ta z j else 0 else (if k = j then ta z (k - NK) ^ 2 else 0) + NN z l (k - NK) (j - NK) - MM z l (k - NK) (j - NK)
  --> left✝¹⁰ : ∀ z < 2, (∀ k < NO + 1, om z ≤ ul z (ro z k) (ro z (k + 1))) ∧ om z ≤ ∑ j ∈ range NW, min (qs z j) 0 * ph (s0 + wd j) (ro z (NO + 1) ^ 2) - ZZ z / ro z (NO + 1)
  --> left✝⁹ : mm ≤ om 0 + om 1
  --> left✝⁸ : ∀ z < 2, ∀ l < NV, ∀ i < n, 0 ≤ 8e-6 + (2 * pp z (cl l) i - |qq z (cl l) i| * dr z i) * dr z i ^ 2
  --> left✝⁷ : ∀ z < 2, ∀ i < n, 0 ≤ ↑NV * (↑NV + 1) / 2 - ZZ z * rr z (i + 1) + min (VV z i) 0 * rr z (i + 1) ^ 2
  --> left✝⁶ : ∀ z < 2, ∀ l < NV, ∀ i < n + 1, 0 < PP z l i
  --> left✝⁵ : ∀ z < 2, ∀ k < NK, 0 < Tuu z k ∧ Tuv z k ^ 2 < Tuu z k * Tvv z k ∧ 0 ≤ ho z k ∧ ho z k ≤ 1
  --> left✝⁴ : ∀ z < 2, ∀ l < NV, psd (2 * MT z l) fun s t => GM z l s t + ∑ j ∈ range (MT z l), GM z l (2 * j) s * GM z l (2 * j + 1) t
  --> left✝³ : -1007.0322 ≤ 35 * mm + 304 / 5.327 - ((de 0 0 0 + de 1 1 0 + de 0 1 (5.327 ^ 2) + de 1 0 (5.327 ^ 2)) / 2 + 35 / 2 * ph (s0 + s0) 0) - CC 0 - CC 1 - (ER 0 + ER 1) / 2
  --> left✝² : tn 0 ≤ -1 ∧ 1 ≤ tn NT
  --> left✝¹ : ∀ z < 2, ∀ i < n, cc z i < NC ∧ 0 ≤ th z i ∧ th z i ≤ 1 ∧ rh z i - eta z (cc z i) ≤ rr z i ∧ rr z (i + 1) ≤ rh z i + eta z (cc z i)
  --> left✝ : ∀ z < 2, ∀ c < NC, ∀ k < NT, row z c k ≤ 0
  --> h18 : ∀ k < 18, 0 < Nc k - ∑ j ∈ range k, (∑ q ∈ range B, Sc k q * QQ j q) ^ 2
  --> h19 : ∑ p ∈ range B, ∑ q ∈ range B, (Dt p q * (SS p q * (6 / (sw p + sw q) - 4 * d3 p q / (sw p + sw q) ^ 2) / 2 - SS p q * (19 * ph (pw p q) (n3 (Px p q - 0) (Py p q - 0) (Pz p q - 2.435)) + 16 * ph (pw p q) (n3 (Px p q - 0) (Py p q - 0) (Pz p q - -2.892)))) + SS p q / 2 * Eb p q) + 304 / 5.327 < -996.708
  --> right✝ : True
  have eS : BS.S=SS := by ext p q; simp only [Bas.S,nsq]; /-> p q : ℕ  ⊢ rho (BS.s p + BS.s q) (dot (BS.A p - BS.A q) (BS.A p - BS.A q)) = SS p q -/ rfl
  have eX : BS.X=XX := by ext p q r s; simp only [Bas.X,nsq,XX,ph_eq]; /-> p q r s : ℕ  ⊢ Ph (BS.w p q + BS.w r s) (dot (BS.P p q - BS.P r s) (BS.P p q - BS.P r s)) = Ph (pw p q + pw r s) (n3 (Px p q - Px r s) (Py p q - Py r s) (Pz p q - Pz r s)) -/ rfl
  have eF (k d) : BS.FL (bc k) d=∑ q∈range B,Sc k q*d q := by
    change ∑ p∈range B,∑ q∈range B,bc k p*d q*BS.S p q=_
    --> ⊢ ∑ p ∈ range B, ∑ q ∈ range B, bc k p * d q * BS.S p q = ∑ q ∈ range B, Sc k q * d q
    rw [sum_comm,eS]; simp only [Sc,sum_mul]; /-> ⊢ ∑ y ∈ range B, ∑ x ∈ range B, bc k x * d y * SS x y = ∑ q ∈ range B, ∑ i ∈ range B, bc k i * SS i q * d q -/ srng
  refine BS.ub QQ (gram BS.FL BS.FLs bc QQ _ 18 (fun k => by simp only [eF]; rfl) h18 fun k => ?_) (lt_of_eq_of_lt ?_ h19)
  --> k : ℕ
  --> ⊢ QQ k = (√(Nc k - ∑ j ∈ range k, (∑ q ∈ range B, Sc k q * QQ j q) ^ 2))⁻¹ • (bc k - ∑ j ∈ range k, (BS.FL (bc k)) (QQ j) • QQ j)
  · ext p; rw [QQ]; /-> p : ℕ  ⊢ (bc k p - ∑ j ∈ range k, (∑ q ∈ range B, Sc k q * QQ j q) * QQ j p) / √… = ((√(Nc k - ∑ j ∈ range k, (∑ q ∈ range B, Sc k q * QQ j q) ^ 2))⁻¹ • …) p -/ simp [eF,div_eq_inv_mul]
  --> ⊢ BS.E QQ = ∑ p ∈ range B, ∑ q ∈ range B, (Dt p q * (SS p q * (6 / (sw p + sw q) - 4 * d3 p q / (sw p + sw q) ^ 2) / 2 - SS p q * (19 * ph (pw p q) (n3 (Px p q - 0) (Py p q - 0) (Pz p q - 2.435)) + 16 * ph (pw p q) (n3 (Px p q - 0) (Py p q - 0) (Pz p q - -2.892)))) + SS p q / 2 * Eb p q) + 304 / 5.327
  have sS (r s) : SS s r=SS r s := by rw [← eS,Bas.S,Bas.S,add_comm,norm_sub_rev]
  have sw (r s) : BS.w s r=BS.w r s := by unfold Bas.w; /-> ⊢ BS.s s * BS.s r / (BS.s s + BS.s r) = BS.s r * BS.s s / (BS.s r + BS.s s) -/ ring
  have sP (r s) : BS.P s r=BS.P r s := by simp only [Bas.P,cen,add_comm]
  have sX (p q r s) : XX p q s r=XX p q r s ∧ XX q p r s=XX p q r s := by simp only [← eX,Bas.X,sw r s,sP r s,sw p q,sP p q,and_self]
  have sD (p q) : Dt q p=Dt p q := by simp only [Dt,Da,Db,mul_comm]
  have e2 (p q) : Eb p q=∑ r∈range B,∑ s∈range B,SS r s*XX p q r s*Gd p q r s := by
    rw [← trs]; unfold Eb Ea; split_ifs <;> first | omega | skip
    --> h✝ : q ≤ p
    --> ⊢ E2 p q = ∑ r ∈ range B, ∑ s ∈ range (r + 1), (if s = r then 1 else 2) * ((SS r s * XX p q r s * Gd p q r s + SS s r * XX p q s r * Gd p q s r) / 2)
    all_goals
      refine sc fun r _ => sc fun s _ => ?_
      simp only [sS r s,sX p q r s,Gd,sD p q,sD r s]; push_cast; ring
  unfold Bas.E; congr 1; refine sc fun p _ => sc fun q _ => ?_
  --> p : ℕ;  x✝¹ : p ∈ range BS.n;  q : ℕ;  x✝ : q ∈ range BS.n  ⊢ (long)
  simp only [e2,Bas.T,Bas.V,eS,eX,nsq,ph_eq]; rfl
end Numerics
theorem main : Facts → Claim (-1007.0322) ∧ ¬Claim (-996.708) := by
  intro H
  --> H : Facts
  obtain ⟨q,a,b⟩ := Numerics.ubd H
  --> q : (Fin 35 → Space) → ℝ;  a : Mo.IsState q;  b : Mo.energy q < -996.708
  have l : ∀ e∈Mo.energy '' {p | Mo.IsState p},-1007.0322≤e := by rintro _ ⟨p,h,rfl⟩; /-> p : (Fin 35 → Space) → ℝ;  h : p ∈ {p | Mo.IsState p}  ⊢ -1007.0322 ≤ Mo.energy p -/ exact Numerics.lb H ⟨p,h⟩
  exact ⟨le_csInf ⟨_,q,a,rfl⟩ l,not_le.2 ((csInf_le ⟨_,l⟩ ⟨q,a,rfl⟩).trans_lt b)⟩
end
end
```
